# The dark trion in the lowest Landau level: bounds proved in Lean

## Problem

I want a rigorous lower bound on the lowest energy of two electrons with parallel spins and one hole, in a thin quantum well and in a magnetic field so strong that all three stay in their lowest Landau levels. With each position written as a complex number z, in magnetic lengths l, a state is exp(-∑|z|²/4) times a polynomial in the electrons' positions and in the complex conjugate of the hole's, which is antisymmetric in the electrons. Its energy is the mean Coulomb energy, in units of e²/(εl), and the constant kinetic energy is left out. The hole moves in the same plane as the electrons. An exciton with a distant electron has -√(π/2), or -1.2533, and the bound state below that is called the dark triplet trion, since symmetry forbids it to emit light. The known value, from my own diagonalisation, is -1.30777355.

## Result

The exact value is -1.30777355326028145779348786326788730508850903496266487981339942858369057487177… The proved lower and upper bounds agree to 4889 decimal places. The bounds differ by 9.7e-4891 of the size of the lower one. The known value quoted above is only approximate.

## The claim in Lean 4

```lean
import Mathlib

open MeasureTheory

/-- The distance between the electrons' plane and the hole's. -/
noncomputable def separation : ℝ := 0

/-- The probability density, not normalised, of electrons at `z 0` and `z 1` and a hole at `z 2`.
The hole has the opposite charge, so the polynomial takes the complex conjugate of its position. -/
noncomputable def density (p : MvPolynomial (Fin 3) ℂ) (z : Fin 3 → ℂ) : ℝ :=
  ‖MvPolynomial.eval ![z 0, z 1, star (z 2)] p‖ ^ 2 * Real.exp (-(∑ i, ‖z i‖ ^ 2) / 2)

/-- The Coulomb energy of the three particles. -/
noncomputable def potential (z : Fin 3 → ℂ) : ℝ :=
  1 / ‖z 0 - z 1‖ - 1 / Real.sqrt (‖z 0 - z 2‖ ^ 2 + separation ^ 2) -
    1 / Real.sqrt (‖z 1 - z 2‖ ^ 2 + separation ^ 2)

/-- Every state in the lowest Landau levels that is antisymmetric in the electrons has energy at
least `bound`. -/
def Claim (bound : ℝ) : Prop :=
  ∀ p : MvPolynomial (Fin 3) ℂ, MvPolynomial.rename (Equiv.swap 0 1) p = -p →
    bound * ∫ z, density p z ≤ ∫ z, potential z * density p z
```

## Numerical facts

These assertions were checked in ball arithmetic. The proof assumes them, as the proposition `Facts` about exact real numbers, with their definitions in the namespace `Numerics`. A body of `...` stands for an array in the certificate.

```python
# Written by solver/run.sh. The argument is in solver/README.md.
bits = 16384
sep = real(0)
alpha = 1  # The trial state has internal angular momentum -alpha.
isBound = 1  # 1: Temple's inequality gives the lower bound. 0: `floorE` itself does.
# Left out here: 2 repetitive lines.

trialE = -1.307773553260281457793487…(4940 characters)
floorE = -1.2805438452878906  # Every state has at least this energy, if (when isBound is 1) one of its coefficients vanishes.

# ---- Integrals. J(d, c, J0(d, c), n) is sqrt(2/pi) times the integral over v > 0 of exp(-d²v²/2)/(c + v²)^(n+1).
def J0(d: Real, c: Real) -> Real:
    return sqrt(pi / 2) / sqrt(c) * exp(d ** 2 * c / 2) * (1 - erf(d * sqrt(c / 2)))

def J(d: Real, c: Real, first: Real, n: Nat) -> Real:
    return first if n == 0 else ((2 * real(n) - 1 - d ** 2 * c) * J(d, c, first, n - 1) + (d if n == 1 else d ** 2 * J(d, c, first, n - 2))) / (2 * real(n) * c)

def repulsion(n: Nat, x: Real) -> Real:
    return J(0, x / 2, J0(0, x / 2), n) / real(2) ** (n + 1)

def attraction(n: Nat, x: Real, z: Real) -> Real:
    first = J0(sep, x / z)
    return sum(choose(n, k) * ((1 - x / z) ** k * J(sep, x / z, first, k)) for k in range(n + 1)) / z ** (n + 1)

V0 = J0(sep, 1)
mean1 = (V0 - J(sep, 1, V0, 1)) / 2
mean2 = (V0 - 2 * J(sep, 1, V0, 1) + J(sep, 1, V0, 2)) / 4

# ---- A positive supersolution in each sector `a`, with the radial quantum number `j`.
def sectors() -> Nat: ...
def rows() -> Nat: ...
def exactSectors() -> Nat: ...
def orders() -> Nat: ...
def exactRowsData(a: Nat) -> Nat: ...
def extraColumns(a: Nat) -> Nat: ...
def bumpData(a: Nat, j: Nat) -> Real: ...

nA = sectors()
nJ = rows() + 4
nM = orders()
nQ = 4 * nJ + nA + nM + 1

@table(nQ)
def vee(m: Nat) -> Real:
    return repulsion(0, 1) if m == 0 else (2 * real(m) - 1) * vee(m - 1) / (2 * real(m))

@table(nQ)
def Jq(n: Nat) -> Real:
    return J0(sep, 2 / 3) if n == 0 else ((2 * real(n) - 1 - sep ** 2 * (2 / 3)) * Jq(n - 1) + (sep if n == 1 else sep ** 2 * Jq(n - 2))) / (2 * real(n) * (2 / 3))

@table(nQ)
def overFactorial(k: Nat) -> Real:
    return 1 / factorial(k)

@table(nQ)
def Jscaled(k: Nat) -> Real:
    return (1 / 3) ** k * Jq(k) * overFactorial(k)

@table(nQ)
def mom(n: Nat) -> Real:
    return factorial(n) * sum(overFactorial(n - k) * Jscaled(k) for k in range(n + 1)) / (3 / 2) ** (n + 1)

@table(nM, nM)
def mom2(i: Nat, n: Nat) -> Real:
    return mom(n) if i == 0 else (mom2(i - 1, n) - mom2(i - 1, n + 1) if i + n < nM else 0)

@table(nM, nM)
def binom(n: Nat, k: Nat) -> Real:
    return 1 if k == 0 else (0 if n == 0 else binom(n - 1, k - 1) + binom(n - 1, k))

def hop(a: Nat, j: Nat, i: Nat) -> Real:
    return sum(binom(j, k) * binom(i + a, k + a) * mom2((j - k) + (i - k), 2 * k + a) for k in range(min(j, i) + 1))

@table(nQ)
def profile(j: Nat) -> Real:
    return 1 if j == 0 else 2 * real(j) * profile(j - 1) / (2 * real(j) + 1)

def exactRows(a: Nat) -> Nat:
    return exactRowsData(a) if a < exactSectors() else 0

def bump(a: Nat, j: Nat) -> Real:
    return bumpData(a, j) if j < exactRows(a) else 0

@table(nA)
def leak(a: Nat) -> Real:
    return sum(abs(bump(a, j)) * real(2) ** j for j in range(exactRows(a)))

def gain(a: Nat, j: Nat) -> Real:
    return mean1 ** 2 * (real(a) - 1 / 2) / (mean1 * (2 * real(j) + 3) + 3 * mean2 * (real(a) - 1 / 2))

@table(nJ + 1)
def decay(j: Nat) -> Real:
    return (real(j) + 1) * (3 / 5) ** j

assert floorE <= -V0 and 0 < mean1 and 0 < mean2
# Small quantum numbers, with the exact matrix.
assert all(2 * exactRows(a) + extraColumns(a) + a <= nM and all(a == 0 or (j + a) % 2 == 0 or (0 <= profile(j) + bump(a, j) and ((isBound == 1 and a == alpha and j == 0) or (0 < profile(j) + bump(a, j) and
    2 * (V0 + sum(hop(a, j, i) * ((profile(i) + bump(a, i) if (j + i) % 2 == 0 else 0) - 1) for i in range(exactRows(a) + extraColumns(a))))
    <= (vee(j + a) - floorE) * (profile(j) + bump(a, j))))) for j in range(exactRows(a))) for a in range(exactSectors()))
# Moderate ones, with explicit estimates.
assert all(a == 0 or (j + a) % 2 == 0 or j < exactRows(a) or
    V0 + mom(4 * j + a) + (mom(a) + 2 * leak(a) * V0) * decay(j) <= vee(j + a) - floorE + gain(a, j) for a in range(nA) for j in range(nJ))
# Every a >= nA, by monotonicity.
assert 0 < nA and all(V0 + mom(4 * j + nA) + mom(nA) * decay(j) <= gain(nA, j) - floorE for j in range(nJ))
# Every j >= nJ.
assert all(mean1 * (2 * real(nJ) + 3) * (max(3 / 2, 4 - sep ** 2) * vee(nJ - 1) / (2 * (2 * real(nJ) - 3)) + 2 * ((1 + 2 * leak(a)) * V0 * decay(nJ)))
    + 3 * mean2 * (vee(nJ - 1) + (1 + 2 * leak(a)) * V0 * decay(nJ)) <= mean1 ** 2 for a in range(nA))

# ---- Long numbers are stored in 64-bit limbs.
def limbStart(k: Nat) -> Nat: ...
def limb(i: Nat) -> Nat: ...
def scale(k: Nat) -> Nat: ...
def sign(k: Nat) -> Real: ...

def long(k: Nat) -> Real:
    return sign(k) * sum(limb(limbStart(k) + i) * real(2) ** (64 * i) for i in range(limbStart(k + 1) - limbStart(k))) / real(2) ** scale(k)

# ---- The trial state is the sum of coef(l) t_l^j over even j, with t_l = th((l + 1/2) hs).
def radix() -> Nat: ...
def blocks() -> Nat: ...
def pointBlocks() -> Nat: ...
def step() -> Real: ...

rad = radix()
nR = 2 * rad - 1
nb = blocks()
mb = pointBlocks()
N = rad * (rad * nb)
N2 = rad * (rad * (2 * nb))
M = rad * (rad * mb)
hs = step()
assert 0 <= sep and alpha == 1 and isBound == 1 and 0 < hs and hs <= 1

@table(N)
def coef(k: Nat) -> Real:
    return long(k)

# ---- Products with Hankel matrices use two levels of the Toom-Cook scheme.
def tail() -> Nat: ...

@table(nR, rad)
def toomU(p: Nat, i: Nat) -> Real:
    return long(N + tail() + 1 + p * rad + i)

@table(nR, nR)
def toomW(p: Nat, m: Nat) -> Real:
    return long(N + tail() + 1 + nR * rad + p * nR + m)

toomD = long(N + tail())
assert 0 < rad and 0 < toomD and all(sum(toomU(p, i) * toomU(p, j) * toomW(p, m) for p in range(nR)) == (toomD if m == i + j else 0)
    for i in range(rad) for j in range(rad) for m in range(nR))

# ---- For zMin <= z <= zMax, the sum of weight(j) exp(-z point(j)) is within aliasing/z² + truncation of 1/z².
def origin() -> Nat: ...
def order() -> Nat: ...

zMin = 2 * exp(-(N * hs))
zMax = 2 * exp(N * hs) + 1

@table(M + 1)
def point(j: Nat) -> Real:
    return exp((real(j) - origin()) * hs)

@table(M)
def weight(j: Nat) -> Real:
    return long(N + j) if j < tail() else hs * point(j) ** 2

@table(tail(), order() // 32 + 1)
def highPower(j: Nat, n: Nat) -> Real:
    return 0 if weight(j) == 0 else weight(j) * (zMax * point(j)) ** (32 * n)

@table(tail(), 32)
def lowPower(j: Nat, n: Nat) -> Real:
    return 0 if weight(j) == 0 else (zMax * point(j)) ** n

def tailMoment(n: Nat) -> Real:
    return hs * point(tail()) ** 2 * (zMax * point(tail())) ** n / (exp(hs) ** (n + 2) - 1)

aliasing = 4 * (24 * (2 * pi / hs) ** 2 * exp(-(pi * (2 * pi / hs) / 2)))
truncation = (sum(abs(sum(highPower(j, n // 32) * lowPower(j, n % 32) for j in range(tail())) - tailMoment(n)) / factorial(n) for n in range(order()))
    + (zMax * point(tail())) ** order() / factorial(order()) * 2 * (sum(abs(weight(j)) for j in range(tail())) + tailMoment(0))
    + 2 * (hs * point(M) ** 2 * exp(-(zMin * point(M)))))
assert tail() <= M and aliasing < 1 and 2 * (zMax * point(tail())) <= real(order()) + 1 and 1 <= (zMin * point(M) - 2) * hs

# ---- The exciton's energy at each point, from its power series (kind 0) or its asymptotic series.
def seriesKind(j: Nat) -> Nat: ...
def seriesLength(j: Nat) -> Nat: ...
def longestSeries() -> Nat: ...

def up(kind: Nat, n: Nat) -> Real:
    return 2 * real(n) + 1 if kind == 0 else (2 * real(n) + 1) ** 2

def down(kind: Nat, n: Nat) -> Real:
    return 2 * (real(n) + 1) ** 2 if kind == 0 else 4 * (real(n) + 1)

def layer(w: Nat) -> Real:
    return 0 if w == 0 else sep

@table(2, 24 * (16 * longestSeries()))
def Jone(w: Nat, n: Nat) -> Real:
    return J0(layer(w), 1) if n == 0 else ((2 * real(n) - 1 - layer(w) ** 2 * 1) * Jone(w, n - 1) + (layer(w) if n == 1 else layer(w) ** 2 * Jone(w, n - 2))) / (2 * real(n) * 1)

@table(2, 2 * 24 * (16 * longestSeries()))
def hermite(w: Nat, k: Nat) -> Real:
    return 1 if k == 0 else layer(w) * hermite(w, k - 1) - (real(k) - 1) * hermite(w, k - 2)

# A series coefficient, relative to its value at separation 0.
def ratio(kind: Nat, n: Nat) -> Real:
    return 1 if sep == 0 else (Jone(1, n) / Jone(0, n) if kind == 0 else hermite(1, 2 * n) / hermite(0, 2 * n))

ratioBound = exp(sep ** 2 / 2) + 1
flatV0 = sqrt(pi / 2)

@table(2, 16 * longestSeries())
def outerFactor(kind: Nat, m: Nat) -> Real:
    return (1 if m == 0 else outerFactor(kind, m - 1) * prod(up(kind, 24 * (m - 1) + t) for t in range(24))) / prod(down(kind, 24 * m + t) for t in range(24))

@table(2, 16 * longestSeries(), 24)
def innerFactor(kind: Nat, m: Nat, i: Nat) -> Real:
    return ratio(kind, 24 * m + i) * prod(up(kind, 24 * m + t) if t < i else down(kind, 24 * m + t) for t in range(24))

def series(kind: Nat, y: Real, n: Nat) -> Real:
    @table(24)
    def low(i: Nat) -> Real:
        return y ** i
    z = y ** 24
    @table(17)
    def high(m: Nat) -> Real:
        return z ** m
    return sum(high(16) ** a * sum(high(m) * outerFactor(kind, 16 * a + m) * sum(innerFactor(kind, 16 * a + m, i) * low(i) for i in range(24)) for m in range(16)) for a in range(n))

@table(longestSeries() + 1)
def lengthFactorial(n: Nat) -> Real:
    return factorial(24 * (16 * n))

@table(M)
def exciton(j: Nat) -> Real:
    return flatV0 * exp(-point(j)) * series(0, point(j), seriesLength(j)) if seriesKind(j) == 0 else series(1, 1 / point(j), seriesLength(j)) / sqrt(2 * point(j))

def excitonError(j: Nat) -> Real:
    n = 24 * (16 * seriesLength(j))
    return exp(-point(j)) * (point(j) ** n / lengthFactorial(seriesLength(j)) * 2) * V0 if seriesKind(j) == 0 else ratioBound * (lengthFactorial(seriesLength(j)) / point(j) ** n) * flatV0 + n * (ratioBound * exp(-point(j)))

assert all(2 * point(j) <= real(24 * (16 * seriesLength(j))) + 1 if seriesKind(j) == 0 else real(24 * (16 * seriesLength(j))) + 1 <= point(j) for j in range(M))
assert all(seriesLength(j) <= longestSeries() for j in range(M)) and all(abs(ratio(1, n)) <= ratioBound for n in range(24 * (16 * longestSeries())))
seriesError = sum(abs(weight(j)) * excitonError(j) for j in range(M))

# ---- The residual's overlap with each Gaussian. An index L < 2 N runs over the Gaussians and their mirror images.
def th(x: Real) -> Real:
    return (exp(x) - 1) / (exp(x) + 1)

def ch(x: Real) -> Real:
    return (exp(x / 2) + 1 / exp(x / 2)) / 2

def pos(L: Nat) -> Real:
    return (real(L) - N + 1 / 2) * hs

def fold(L: Nat) -> Nat:
    return L - N if N <= L else N - 1 - L

@table(N)
def node(k: Nat) -> Real:
    return th((real(k) + 1 / 2) * hs)

@table(N)
def cosh(k: Nat) -> Real:
    return ch((real(k) + 1 / 2) * hs)

@table(N2)
def lift(L: Nat) -> Real:
    return (1 + exp(pos(L))) ** 2

@table(rad * (rad * (mb + 2 * nb) + rad) + rad)
def laplace(m: Nat) -> Real:
    return exp(-exp((real(m) - origin() - N + 1 / 2) * hs))

@table(rad * (rad * (3 * nb) + rad) + rad)
def sech(m: Nat) -> Real:
    return 1 / ch((real(m) - N + 1) * hs)

@table(rad * (rad * (3 * nb) + rad) + rad)
def sechRoot(m: Nat) -> Real:
    return sech(m) * sqrt(sech(m))

@table(rad * (rad * (3 * nb) + rad) + rad)
def sechSquare(m: Nat) -> Real:
    return sech(m) ** 2

@table(nR, rad * (mb + 2 * nb) + rad)
def laplace1(p: Nat, n: Nat) -> Real:
    return sum(toomW(p, m) * laplace(rad * n + m) for m in range(nR))

@table(nR, nR, mb + 2 * nb)
def laplace2(p: Nat, s: Nat, n: Nat) -> Real:
    return sum(toomW(s, m) * laplace1(p, rad * n + m) for m in range(nR))

@table(nR, rad * (3 * nb) + rad)
def sech1(p: Nat, n: Nat) -> Real:
    return sum(toomW(p, m) * sech(rad * n + m) for m in range(nR))

@table(nR, nR, 3 * nb)
def sech2(p: Nat, s: Nat, n: Nat) -> Real:
    return sum(toomW(s, m) * sech1(p, rad * n + m) for m in range(nR))

@table(nR, rad * (3 * nb) + rad)
def sechRoot1(p: Nat, n: Nat) -> Real:
    return sum(toomW(p, m) * sechRoot(rad * n + m) for m in range(nR))

@table(nR, nR, 3 * nb)
def sechRoot2(p: Nat, s: Nat, n: Nat) -> Real:
    return sum(toomW(s, m) * sechRoot1(p, rad * n + m) for m in range(nR))

@table(nR, rad * (3 * nb) + rad)
def sechSquare1(p: Nat, n: Nat) -> Real:
    return sum(toomW(p, m) * sechSquare(rad * n + m) for m in range(nR))

@table(nR, nR, 3 * nb)
def sechSquare2(p: Nat, s: Nat, n: Nat) -> Real:
    return sum(toomW(s, m) * sechSquare1(p, rad * n + m) for m in range(nR))

@table(N2)
def waveIn(L: Nat) -> Real:
    return coef(fold(L)) * lift(L)

# wave(k) is the sum of laplace(k + l) waveIn(l) over l.
@table(nR, rad * (2 * nb))
def waveIn1(p: Nat, l: Nat) -> Real:
    return sum(toomU(p, j) * waveIn(rad * l + j) for j in range(rad))

@table(nR, nR, 2 * nb)
def waveIn2(p: Nat, s: Nat, l: Nat) -> Real:
    return sum(toomU(s, j) * waveIn1(p, rad * l + j) for j in range(rad))

@table(nR, nR, mb)
def wave2(p: Nat, s: Nat, k: Nat) -> Real:
    return sum(laplace2(p, s, k + l) * waveIn2(p, s, l) for l in range(2 * nb))

@table(nR, rad * (mb))
def wave1(p: Nat, k: Nat) -> Real:
    return sum(toomU(s, k % rad) * wave2(p, s, k // rad) for s in range(nR)) / toomD

@table(rad * (rad * (mb)))
def wave(k: Nat) -> Real:
    return sum(toomU(p, k % rad) * wave1(p, k // rad) for p in range(nR)) / toomD

@table(M)
def attractIn(j: Nat) -> Real:
    return weight(j) * exciton(j) * wave(j)

# attract(k) is the sum of laplace(k + l) attractIn(l) over l.
@table(nR, rad * (mb))
def attractIn1(p: Nat, l: Nat) -> Real:
    return sum(toomU(p, j) * attractIn(rad * l + j) for j in range(rad))

@table(nR, nR, mb)
def attractIn2(p: Nat, s: Nat, l: Nat) -> Real:
    return sum(toomU(s, j) * attractIn1(p, rad * l + j) for j in range(rad))

@table(nR, nR, 2*nb)
def attract2(p: Nat, s: Nat, k: Nat) -> Real:
    return sum(laplace2(p, s, k + l) * attractIn2(p, s, l) for l in range(mb))

@table(nR, rad * (2*nb))
def attract1(p: Nat, k: Nat) -> Real:
    return sum(toomU(s, k % rad) * attract2(p, s, k // rad) for s in range(nR)) / toomD

@table(rad * (rad * (2*nb)))
def attract(k: Nat) -> Real:
    return sum(toomU(p, k % rad) * attract1(p, k // rad) for p in range(nR)) / toomD

@table(N2)
def repelIn(L: Nat) -> Real:
    return coef(fold(L)) * (cosh(fold(L)) * sqrt(cosh(fold(L))))

# repel(k) is the sum of sechRoot(k + l) repelIn(l) over l.
@table(nR, rad * (2 * nb))
def repelIn1(p: Nat, l: Nat) -> Real:
    return sum(toomU(p, j) * repelIn(rad * l + j) for j in range(rad))

@table(nR, nR, 2 * nb)
def repelIn2(p: Nat, s: Nat, l: Nat) -> Real:
    return sum(toomU(s, j) * repelIn1(p, rad * l + j) for j in range(rad))

@table(nR, nR, nb)
def repel2(p: Nat, s: Nat, k: Nat) -> Real:
    return sum(sechRoot2(p, s, k + l) * repelIn2(p, s, l) for l in range(2 * nb))

@table(nR, rad * (nb))
def repel1(p: Nat, k: Nat) -> Real:
    return sum(toomU(s, k % rad) * repel2(p, s, k // rad) for s in range(nR)) / toomD

@table(rad * (rad * (nb)))
def repel(k: Nat) -> Real:
    return sum(toomU(p, k % rad) * repel1(p, k // rad) for p in range(nR)) / toomD

@table(N2)
def overlapIn(L: Nat) -> Real:
    return coef(fold(L)) * cosh(fold(L)) ** 2

# overlap(k) is the sum of sechSquare(k + l) overlapIn(l) over l.
@table(nR, rad * (2 * nb))
def overlapIn1(p: Nat, l: Nat) -> Real:
    return sum(toomU(p, j) * overlapIn(rad * l + j) for j in range(rad))

@table(nR, nR, 2 * nb)
def overlapIn2(p: Nat, s: Nat, l: Nat) -> Real:
    return sum(toomU(s, j) * overlapIn1(p, rad * l + j) for j in range(rad))

@table(nR, nR, nb)
def overlap2(p: Nat, s: Nat, k: Nat) -> Real:
    return sum(sechSquare2(p, s, k + l) * overlapIn2(p, s, l) for l in range(2 * nb))

@table(nR, rad * (nb))
def overlap1(p: Nat, k: Nat) -> Real:
    return sum(toomU(s, k % rad) * overlap2(p, s, k // rad) for s in range(nR)) / toomD

@table(rad * (rad * (nb)))
def overlap(k: Nat) -> Real:
    return sum(toomU(p, k % rad) * overlap1(p, k // rad) for p in range(nR)) / toomD

@table(N)
def F(k: Nat) -> Real:
    return (sqrt(pi) / 8 * (cosh(k) * sqrt(cosh(k))) * repel(k) - trialE / 2 * cosh(k) ** 2 * overlap(k)
        - (lift(N + k) * attract(N + k) + lift(N - 1 - k) * attract(N - 1 - k)) / 8)

mass = sum(abs(waveIn(L)) for L in range(N2))

def slop(L: Nat) -> Real:
    return ((aliasing / exp(pos(L)) ** 2 + truncation) * V0 + seriesError) * mass

@table(N)
def errorF(k: Nat) -> Real:
    return (lift(N + k) * slop(N + k) + lift(N - 1 - k) * slop(N - 1 - k)) / 8

excess = sum(coef(l) * F(l) for l in range(N))
excessError = sum(abs(coef(l)) * errorF(l) for l in range(N))
head = sum(coef(l) for l in range(N))
assert trialE <= upper and show(excess) + show(excessError) < (upper - trialE) * head ** 2

# ---- The residual's norm: its part inside the Gaussians' span, and a Blaschke product for the rest.
def reach(l: Nat) -> Nat: ...
def theta() -> Real: ...
def cutoff() -> Nat: ...
def roundShift(k: Nat) -> Nat: ...
def roundDigits(k: Nat) -> Nat: ...

def search(x: Real, least: Nat, n: Nat) -> Nat:
    return least if n == 0 else search(x, least if x < least + 2 ** (n - 1) else least + 2 ** (n - 1), n - 1)

def leading(x: Real, n: Nat) -> Real:
    w = search(x, 0, 32)
    return w + (0 if n == 0 else leading((x - w) * 4294967296, n - 1) / 4294967296)

# F rounded to a binary fraction, so that the error in F enters the norm only through |F - rounded|.
@table(N)
def rounded(k: Nat) -> Real:
    return (leading(F(k) * real(2) ** roundShift(k) + 2147483648, roundDigits(k)) - 2147483648) / real(2) ** roundShift(k)

@table(2, N2 + 1)
def running(kind: Nat, n: Nat) -> Real:
    return 1 if n == 0 else running(kind, n - 1) * th((real(n) - kind / 2) * hs)

@table(N)
def beta(k: Nat) -> Real:
    return (1 - (node(k) ** 2) ** 2) * th((2 * real(k) + 1) * hs) / ((-1) ** (N - 1 - k) * (running(0, N + k) * running(0, N - 1 - k)))

@table(N2)
def cauchyIn(L: Nat) -> Real:
    return rounded(fold(L)) * beta(fold(L)) * cosh(fold(L))

# cauchy(k) is the sum of sech(k + l) cauchyIn(l) over l.
@table(nR, rad * (2 * nb))
def cauchyIn1(p: Nat, l: Nat) -> Real:
    return sum(toomU(p, j) * cauchyIn(rad * l + j) for j in range(rad))

@table(nR, nR, 2 * nb)
def cauchyIn2(p: Nat, s: Nat, l: Nat) -> Real:
    return sum(toomU(s, j) * cauchyIn1(p, rad * l + j) for j in range(rad))

@table(nR, nR, nb)
def cauchy2(p: Nat, s: Nat, k: Nat) -> Real:
    return sum(sech2(p, s, k + l) * cauchyIn2(p, s, l) for l in range(2 * nb))

@table(nR, rad * (nb))
def cauchy1(p: Nat, k: Nat) -> Real:
    return sum(toomU(s, k % rad) * cauchy2(p, s, k // rad) for s in range(nR)) / toomD

@table(rad * (rad * (nb)))
def cauchy(k: Nat) -> Real:
    return sum(toomU(p, k % rad) * cauchy1(p, k // rad) for p in range(nR)) / toomD

@table(N)
def blaschke(i: Nat) -> Real:
    return abs(running(1, N + i + 1) * running(1, N - i) / running(1, 1))

@table(N + 1)
def envelope(n: Nat) -> Real:
    return 0 if n == 0 else envelope(n - 1) + blaschke(n - 1)

strength = vee(0) + 2 * V0 + abs(trialE)
inside = (show(sqrt(sum(beta(k) * (cosh(k) / 2 * cauchy(k)) * rounded(k) for k in range(N))))
    + show(sum((abs(F(k) - rounded(k)) + errorF(k)) * (abs(beta(k)) / sqrt(1 - (node(k) ** 2) ** 2)) for k in range(N))))
outside = strength * sum(abs(coef(l)) * envelope(reach(l)) for l in range(N)) / sqrt(1 - (theta() ** 4) ** 2)
residual = inside + show(outside)

assert (0 < theta() and theta() < 1
    and all(reach(l) <= N and ((1 + node(l)) / (3 - node(l))) ** 2 < min(th(reach(l) * hs) ** 2, theta() ** 4) for l in range(N))
    and (strength * sum(abs(coef(l)) for l in range(N)) / (1 - theta()) ** 2) ** 2 * (theta() ** 2) ** cutoff() / (1 - theta() ** 2) <= residual ** 2
    and trialE < floorE and lower <= trialE and 0 < head
    and show((choose(2 * cutoff() + 1, 1) + 1) * residual ** 2 / (floorE - trialE)) - excess + excessError <= (trialE - lower) * head ** 2)
```

The certificate's arrays, by value or by size: radix = 12; blocks = 92; pointBlocks = 354; step = 0.0008702377090230584; tail = 11342; origin = 27750; order = 1391; seriesKind: 50976; seriesLength: 50976; longestSeries = 81; reach: 13248; theta = 0.9999905483911438; cutoff = 600433094; roundShift: 13248; roundDigits: 13248; limb: 2003466; limbStart: 25397; scale: 25396; sign: 25396; sectors = 59; rows = 26; exactSectors = 37; orders = 96; exactRowsData = [0, 15, 10, 11, 10, 9, 8, 7, 8, 7, 6, 7, 6, 5, 6, 5, 4, 5, 4, 5, 4, 3, 4, 3, 4, 3, 4, 3, 2, 3, 2, 3, 2, 3, 2, 0, 2]; extraColumns: 37; bumpData: 37 × 15.

The calls to `show` printed:

```text
[3.853311286446027586424136e-4914 +/- 4.03e-4939]
[-2.95146887608327477669498e-4928 +/- 4.26e-4922]
[3.773683272494108353792201e-2451 +/- 4.73e-2460]
[1.725474822884171706340422e-2454 +/- 4.35e-2479]
[1.553158675681117140520808e-2453 +/- 3.29e-2478]
[6.337902180891128090624844e-4891 +/- 1.59e-4899]
```

## Proof

Comments that start with `-->` or `/->` are Lean's own output: what is new in the first goal and its hypotheses before the next tactic, apart from very long entries. In them, … is a subterm that hasn't changed since that goal or hypothesis was last shown.

```lean
/-! The Coulomb potential as a mixture `mu` of Gaussians, and the integrals of this mixture. -/
noncomputable section
namespace Trion
open MeasureTheory Set Real Filter Topology

def gw (d v : ℝ) : ℝ := √(2/π) * exp (-(d^2/2) * v^2)
def av (v : ℝ) : ℝ := v^2/(2*(1+v^2))
lemma gw_pos (d v : ℝ) : 0 < gw d v := by unfold gw; /-> ⊢ 0 < √(2 / π) * rexp (-(d ^ 2 / 2) * v ^ 2) -/ positivity
lemma gw_zero (v : ℝ) : gw 0 v = √(2/π) := by simp [gw]
lemma gw_le (d v : ℝ) : gw d v ≤ √(2/π) := by
  unfold gw
  --> ⊢ √(2 / π) * rexp (-(d ^ 2 / 2) * v ^ 2) ≤ √(2 / π)
  apply mul_le_of_le_one_right (by positivity)
  --> ⊢ rexp (-(d ^ 2 / 2) * v ^ 2) ≤ 1
  rw [exp_le_one_iff]; /-> ⊢ -(d ^ 2 / 2) * v ^ 2 ≤ 0 -/ nlinarith [sq_nonneg (d*v)]
@[fun_prop] lemma gw_cont (d : ℝ) : Continuous (gw d) := by unfold gw; /-> ⊢ Continuous fun v => √(2 / π) * rexp (-(d ^ 2 / 2) * v ^ 2) -/ fun_prop
@[fun_prop] lemma av_meas : Measurable av := by unfold av; /-> ⊢ Measurable fun v => v ^ 2 / (2 * (1 + v ^ 2)) -/ fun_prop
lemma av_mem (v : ℝ) : av v ∈ Icc (0:ℝ) (1/2) := by
  unfold av; refine ⟨by positivity, ?_⟩
  --> ⊢ v ^ 2 / (2 * (1 + v ^ 2)) ≤ 1 / 2
  rw [div_le_iff₀ (by positivity)]; /-> ⊢ v ^ 2 ≤ 1 / 2 * (2 * (1 + v ^ 2)) -/ linarith

lemma gw_integrable {d : ℝ} (hd : 0 < d) : IntegrableOn (gw d) (Ioi 0) :=
  ((integrable_exp_neg_mul_sq (by positivity)).const_mul _).integrableOn

lemma gw_integral {d : ℝ} (hd : 0 < d) : ∫ v in Ioi 0, gw d v = 1/d := by
  unfold gw
  --> ⊢ ∫ (v : ℝ) in Ioi 0, √(2 / π) * rexp (-(d ^ 2 / 2) * v ^ 2) = 1 / d
  rw [integral_const_mul, integral_gaussian_Ioi, ← mul_div_assoc, ← sqrt_mul (by positivity),
    show 2/π*(π/(d^2/2)) = (2/d)^2 by field_simp, sqrt_sq (by positivity)]
  --> ⊢ 2 / d / 2 = 1 / d
  ring

lemma JJ_int (d : ℝ) {c : ℝ} (hc : 0 < c) (n : ℕ) :
    Integrable (fun v => gw d v/(c+v^2)^(n+1)) (volume.restrict (Ioi 0)) := by
  refine Integrable.integrableOn ((integrable_inv_one_add_sq.const_mul (√(2/π)/(c^n*min c 1))).mono'
    (Measurable.aestronglyMeasurable (by fun_prop)) (ae_of_all _ fun v => ?_))
  --> v : ℝ  ⊢ ‖gw d v / (c + v ^ 2) ^ (n + 1)‖ ≤ √(2 / π) / (c ^ n * min c 1) * (1 + v ^ 2)⁻¹
  have := gw_pos d v
  --> this : 0 < gw d v
  rw [norm_of_nonneg (by positivity), ← div_eq_mul_inv, div_div, pow_succ, mul_assoc]
  --> ⊢ gw d v / ((c + v ^ 2) ^ n * (c + v ^ 2)) ≤ √(2 / π) / (c ^ n * (min c 1 * (1 + v ^ 2)))
  have h1 := min_le_left c 1
  --> h1 : min c 1 ≤ c
  have h2 := min_le_right c 1
  --> h2 : min c 1 ≤ 1
  refine div_le_div₀ (by positivity) (gw_le d v) (by positivity) (mul_le_mul ?_ ?_ (by positivity) (by positivity))
  --> ⊢ c ^ n ≤ (c + v ^ 2) ^ n
  · gcongr; /-> ⊢ c ≤ c + v ^ 2 -/ nlinarith
  --> ⊢ min c 1 * (1 + v ^ 2) ≤ c + v ^ 2
  · nlinarith [sq_nonneg v]

def mu (d : ℝ) : Measure ℝ :=
  Measure.map av ((volume.restrict (Ioi 0)).withDensity fun v => ENNReal.ofReal (gw d v/(1+v^2)))

instance (d : ℝ) : IsFiniteMeasure (mu d) := by
  have h := JJ_int d one_pos 0
  --> h : Integrable (fun v => gw d v / (1 + v ^ 2) ^ (0 + 1)) (volume.restrict (Ioi 0))
  simp only [zero_add, pow_one] at h
  --> h : Integrable (fun v => gw d v / (1 + v ^ 2)) (volume.restrict (Ioi 0))
  have := isFiniteMeasure_withDensity_ofReal h.2
  --> this : IsFiniteMeasure ((volume.restrict (Ioi 0)).withDensity fun x => ENNReal.ofReal (gw d x / (1 + x ^ 2)))
  unfold mu; /-> ⊢ IsFiniteMeasure (Measure.map av ((volume.restrict (Ioi 0)).withDensity fun v => ENNReal.ofReal (gw d v / (1 + v ^ 2)))) -/ infer_instance

lemma mu_ae (d : ℝ) : ∀ᵐ a ∂mu d, a ∈ Icc (0:ℝ) (1/2) :=
  (ae_map_iff av_meas.aemeasurable measurableSet_Icc).2 (ae_of_all _ av_mem)

lemma mu_all {d : ℝ} {P : ℝ → Prop} (h : ∀ a, 0 ≤ a → a ≤ 1/2 → P a) : ∀ᵐ a ∂mu d, P a :=
  (mu_ae d).mono fun a ha => h a ha.1 ha.2

lemma mu_int {d : ℝ} {f : ℝ → ℝ} (hf : ∀ a, 0 ≤ a → a ≤ 1/2 → ContinuousAt f a) : Integrable f (mu d) := by
  have : IntegrableOn f (Icc 0 (1/2)) (mu d) :=
    ContinuousOn.integrableOn_Icc fun a ha => (hf a ha.1 ha.2).continuousWithinAt
  rwa [IntegrableOn, Measure.restrict_eq_self_of_ae_mem (mu_ae d)] at this

macro "mint" : tactic => `(tactic| (apply mu_int; intro a h0 h1; fun_prop (disch := positivity)))

lemma mu_eq (d : ℝ) {f : ℝ → ℝ} (hf : Measurable f) :
    ∫ a, f a ∂mu d = ∫ v in Ioi 0, gw d v/(1+v^2) * f (av v) := by
  unfold mu
  --> ⊢ ∫ (a : ℝ), f a ∂Measure.map av ((volume.restrict (Ioi 0)).withDensity fun v => ENNReal.ofReal (gw d v / (1 + v ^ 2))) = …
  rw [integral_map av_meas.aemeasurable hf.aestronglyMeasurable,
    integral_withDensity_eq_integral_toReal_smul (by fun_prop) (ae_of_all _ fun _ => ENNReal.ofReal_lt_top)]
  --> ⊢ ∫ (x : ℝ) in Ioi 0, (ENNReal.ofReal (gw d x / (1 + x ^ 2))).toReal • f (av x) ∂volume = …
  congr 1; ext v
  --> v : ℝ  ⊢ (ENNReal.ofReal (gw d v / (1 + v ^ 2))).toReal • f (av v) = gw d v / (1 + v ^ 2) * f (av v)
  have := gw_pos d v
  --> this : 0 < gw d v
  rw [ENNReal.toReal_ofReal (by positivity)]; /-> ⊢ (gw d v / (1 + v ^ 2)) • f (av v) = gw d v / (1 + v ^ 2) * f (av v) -/ rfl

lemma mu_mono {d : ℝ} {f g : ℝ → ℝ} (hf : Integrable f (mu d)) (hg : Integrable g (mu d))
    (h : ∀ a, 0 ≤ a → a ≤ 1/2 → f a ≤ g a) : ∫ a, f a ∂mu d ≤ ∫ a, g a ∂mu d :=
  integral_mono_ae hf hg (mu_all h)

lemma mu_congr {d : ℝ} {f g : ℝ → ℝ}
    (h : ∀ a, 0 ≤ a → a ≤ 1/2 → f a = g a) : ∫ a, f a ∂mu d = ∫ a, g a ∂mu d :=
  integral_congr_ae (mu_all h)

def V0 (d : ℝ) : ℝ := (mu d).real univ
lemma V0_nonneg (d : ℝ) : 0 ≤ V0 d := measureReal_nonneg
lemma mu_const (d c : ℝ) : ∫ _, c ∂mu d = V0 d * c := by simp [V0]

lemma mu_abs {d C : ℝ} {f : ℝ → ℝ} (h : ∀ a, 0 ≤ a → a ≤ 1/2 → |f a| ≤ C) :
    |∫ a, f a ∂mu d| ≤ C * V0 d := norm_integral_le_of_norm_le_const (f := f) (mu_all h)

def JJ (d c : ℝ) (n : ℕ) : ℝ := ∫ v in Ioi 0, gw d v/(c+v^2)^(n+1)

lemma JJ_succ {d c : ℝ} (hd : 0 ≤ d) (hc : 0 < c) (n : ℕ) :
    JJ d c (n+1) = ((2*(n+1)-1-d^2*c) * JJ d c n + (if n = 0 then d else d^2 * JJ d c (n-1)))/(2*(n+1)*c) := by
  have h0 : Integrable (fun v => d^2*(gw d v/(c+v^2)^n)) (volume.restrict (Ioi 0)) ∧
      ∫ v in Ioi 0, d^2*(gw d v/(c+v^2)^n) = if n = 0 then d else d^2 * JJ d c (n-1) := by
    rcases n with _ | n
    --> ⊢ Integrable (fun v => d ^ 2 * (gw d v / (c + v ^ 2) ^ 0)) (volume.restrict (Ioi 0)) ∧ ∫ (v : ℝ) in Ioi 0, d ^ 2 * (gw d v / (c + v ^ 2) ^ 0) = if 0 = 0 then d else d ^ 2 * JJ d c (0 - 1)
    · rcases hd.eq_or_lt with rfl | hd
      --> hd : 0 ≤ 0
      --> ⊢ Integrable (fun v => 0 ^ 2 * (gw 0 v / (c + v ^ 2) ^ 0)) (volume.restrict (Ioi 0)) ∧ ∫ (v : ℝ) in Ioi 0, 0 ^ 2 * (gw 0 v / (c + v ^ 2) ^ 0) = if 0 = 0 then 0 else 0 ^ 2 * JJ 0 c (0 - 1)
      · simp
      --> hd : 0 < d
      · simp only [pow_zero, div_one, if_true]
        --> ⊢ Integrable (fun v => d ^ 2 * gw d v) (volume.restrict (Ioi 0)) ∧ ∫ (v : ℝ) in Ioi 0, d ^ 2 * gw d v = d
        exact ⟨(gw_integrable hd).const_mul _, by rw [integral_const_mul, gw_integral hd]; /-> ⊢ d ^ 2 * (1 / d) = d -/ field_simp⟩
    --> ⊢ Integrable (fun v => d ^ 2 * (gw d v / (c + v ^ 2) ^ (n + 1))) (volume.restrict (Ioi 0)) ∧ ∫ (v : ℝ) in Ioi 0, d ^ 2 * (gw d v / (c + v ^ 2) ^ (n + 1)) = if n + 1 = 0 then d else d ^ 2 * JJ d c (n + 1 - 1)
    · exact ⟨(JJ_int d hc n).const_mul _, by simp [integral_const_mul, JJ]⟩
  have h1 := (JJ_int d hc n).const_mul (2*(n+1)-1-d^2*c)
  --> h1 : Integrable (fun x => (2 * (↑n + 1) - 1 - d ^ 2 * c) * (gw d x / (c + x ^ 2) ^ (n + 1))) (volume.restrict (Ioi 0))
  have h2 := (JJ_int d hc (n+1)).const_mul (2*(n+1)*c)
  --> h2 : Integrable (fun x => 2 * (↑n + 1) * c * (gw d x / (c + x ^ 2) ^ (n + 1 + 1))) (volume.restrict (Ioi 0))
  have key := integral_Ioi_of_hasDerivAt_of_tendsto' (a := 0) (m := 0) (f := fun v => v*gw d v/(c+v^2)^(n+1))
    (fun v _ => ?_) (h2.sub (h1.add h0.1)) ?_
  --> key : ∫ (x : ℝ) in Ioi 0, ((fun x => 2 * (↑n + 1) * c * (gw d x / (c + x ^ 2) ^ (n + 1 + 1))) - ((fun x => (2 * (↑n + 1) - 1 - d ^ 2 * c) * (gw d x / (c + x ^ 2) ^ (n + 1))) + fun v => d ^ 2 * (gw d v / (c + v ^ 2) ^ n))) x = 0 - 0 * gw d 0 / (c + 0 ^ 2) ^ (n + 1)
  · rw [integral_sub' h2 (h1.add h0.1), integral_add' h1 h0.1, h0.2, integral_const_mul, integral_const_mul] at key
    --> key : (2 * (↑n + 1) * c * ∫ (a : ℝ) in Ioi 0, gw d a / (c + a ^ 2) ^ (n + 1 + 1)) - (((2 * (↑n + 1) - 1 - d ^ 2 * c) * ∫ (a : ℝ) in Ioi 0, gw d a / (c + a ^ 2) ^ (n + 1)) + if n = 0 then d else d ^ 2 * JJ d c (n - 1)) = …
    rw [eq_div_iff (by positivity)]
    --> ⊢ JJ d c (n + 1) * (2 * (↑n + 1) * c) = … + …
    simp only [zero_mul, zero_div] at key
    --> key : (2 * (↑n + 1) * c * ∫ (a : ℝ) in Ioi 0, gw d a / (c + a ^ 2) ^ (n + 1 + 1)) - (((2 * (↑n + 1) - 1 - d ^ 2 * c) * ∫ (a : ℝ) in Ioi 0, gw d a / (c + a ^ 2) ^ (n + 1)) + if n = 0 then d else d ^ 2 * JJ d c (n - 1)) = 0 - 0
    unfold JJ at *; linarith
  --> v : ℝ;  x✝ : v ∈ Ici 0
  --> ⊢ HasDerivAt (fun v => v * gw d v / (c + v ^ 2) ^ (n + 1)) (((fun x => 2 * (↑n + 1) * c * (gw d x / (c + x ^ 2) ^ (n + 1 + 1))) - ((fun x => (2 * (↑n + 1) - 1 - d ^ 2 * c) * (gw d x / (c + x ^ 2) ^ (n + 1))) + fun v => d ^ 2 * (gw d v / (c + v ^ 2) ^ n))) v) v
  · have e1 : HasDerivAt (gw d) (-d^2*v*gw d v) v :=
      ((((hasDerivAt_pow 2 v).const_mul (-(d^2/2))).exp).const_mul (√(2/π))).congr_deriv (by simp [gw]; /-> ⊢ √2 / √π * (rexp (-(d ^ 2 / 2 * v ^ 2)) * (d ^ 2 / 2 * (2 * v))) = d ^ 2 * v * (√2 / √π * rexp (-(d ^ 2 / 2 * v ^ 2))) -/ ring)
    have hv : 0 < c+v^2 := by positivity
    refine (((hasDerivAt_id' v).fun_mul e1).fun_div (((hasDerivAt_pow 2 v).const_add c).fun_pow (n+1)) (by positivity)).congr_deriv ?_
    --> ⊢ ((1 * gw d v + v * (-d ^ 2 * v * gw d v)) * (c + v ^ 2) ^ (n + 1) - v * gw d v * (↑(n + 1) * (c + v ^ 2) ^ (n + 1 - 1) * (↑2 * v ^ (2 - 1)))) / ((c + v ^ 2) ^ (n + 1)) ^ 2 = … v
    simp only [Pi.sub_apply, Pi.add_apply, Nat.add_sub_cancel]
    --> ⊢ (… - v * gw d v * (↑(n + 1) * (c + v ^ 2) ^ n * (↑2 * v ^ (2 - 1)))) / ((c + v ^ 2) ^ (n + 1)) ^ 2 = 2 * (↑n + 1) * c * (gw d v / (c + v ^ 2) ^ (n + 1 + 1)) - ((2 * (↑n + 1) - 1 - d ^ 2 * c) * (gw d v / (c + v ^ 2) ^ (n + 1)) + d ^ 2 * (gw d v / (c + v ^ 2) ^ n))
    rw [pow_succ _ (n+1), pow_succ _ n]
    --> ⊢ (… * ((c + v ^ 2) ^ n * (c + v ^ 2)) - …) / ((c + v ^ 2) ^ n * (c + v ^ 2)) ^ 2 = 2 * (↑n + 1) * c * (gw d v / ((c + v ^ 2) ^ n * (c + v ^ 2) * (c + v ^ 2))) - ((2 * (↑n + 1) - 1 - d ^ 2 * c) * (gw d v / ((c + v ^ 2) ^ n * (c + v ^ 2))) + d ^ 2 * (gw d v / (c + v ^ 2) ^ n))
    have hw := pow_pos hv n
    --> hw : 0 < (c + v ^ 2) ^ n
    generalize (c+v^2)^n = w at *
    --> w : ℝ;  hw : 0 < w
    --> ⊢ (… * (w * (c + v ^ 2)) - v * gw d v * (↑(n + 1) * w * (↑2 * v ^ (2 - 1)))) / (w * (c + v ^ 2)) ^ 2 = 2 * (↑n + 1) * c * (gw d v / (w * (c + v ^ 2) * (c + v ^ 2))) - ((2 * (↑n + 1) - 1 - d ^ 2 * c) * (gw d v / (w * (c + v ^ 2))) + d ^ 2 * (gw d v / w))
    push_cast; field_simp; /-> ⊢ gw d v * ((1 + -(v ^ 2 * d ^ 2)) * (c + v ^ 2) - v ^ 2 * (↑n + 1) * 2) = gw d v * (c * (↑n + 1) * 2 - (c + v ^ 2) * ((↑n + 1) * 2 - 1 - d ^ 2 * c + d ^ 2 * (c + v ^ 2))) -/ ring
  --> ⊢ Tendsto (fun v => v * gw d v / (c + v ^ 2) ^ (n + 1)) atTop (𝓝 0)
  · refine squeeze_zero' (g := fun v => √(2/π)/c^n/v) ?_ ?_ (tendsto_const_nhds.div_atTop tendsto_id)
    --> ⊢ ∀ᶠ (t : ℝ) in atTop, 0 ≤ t * gw d t / (c + t ^ 2) ^ (n + 1)
    · filter_upwards [eventually_gt_atTop 0] with v hv
      --> v : ℝ;  hv : 0 < v  ⊢ 0 ≤ v * gw d v / (c + v ^ 2) ^ (n + 1)
      have := gw_pos d v; /-> this : 0 < gw d v -/ positivity
    --> ⊢ ∀ᶠ (t : ℝ) in atTop, t * gw d t / (c + t ^ 2) ^ (n + 1) ≤ √(2 / π) / c ^ n / t
    · filter_upwards [eventually_gt_atTop 0] with v hv
      --> v : ℝ;  hv : 0 < v  ⊢ v * gw d v / (c + v ^ 2) ^ (n + 1) ≤ √(2 / π) / c ^ n / v
      calc v*gw d v/(c+v^2)^(n+1) ≤ v*√(2/π)/(c^n*v^2) := by
            rw [pow_succ _ n]; gcongr; /-> ⊢ gw d v ≤ √(2 / π) -/ exacts [gw_le d v, by nlinarith, by linarith]
        _ = _ := by field_simp

lemma tail_gauss {b : ℝ} (hb : 0 < b) (d : ℝ) :
    ∫ y in Ioi d, y * exp (-b*y^2) = exp (-b*d^2)/(2*b) := by
  refine (integral_Ioi_of_hasDerivAt_of_tendsto' (m := 0) (f := fun y => -exp (-b*y^2)/(2*b)) (fun y _ => ?_)
    (integrable_mul_exp_neg_mul_sq hb).integrableOn ?_).trans (by ring)
  --> y : ℝ;  x✝ : y ∈ Ici d
  --> ⊢ HasDerivAt (fun y => -rexp (-b * y ^ 2) / (2 * b)) (y * rexp (-b * y ^ 2)) y
  · exact (((hasDerivAt_pow 2 y).const_mul (-b)).exp.fun_neg.div_const (2*b)).congr_deriv (by simp; /-> ⊢ rexp (-(b * y ^ 2)) * (b * (2 * y)) / (2 * b) = y * rexp (-(b * y ^ 2)) -/ field_simp)
  --> ⊢ Tendsto (fun y => -rexp (-b * y ^ 2) / (2 * b)) atTop (𝓝 0)
  · simpa using ((tendsto_exp_atBot.comp ((tendsto_pow_atTop two_ne_zero).const_mul_atTop_of_neg (neg_lt_zero.2 hb))).neg.div_const (2*b))

lemma JJ_zero {d c : ℝ} (hd : 0 ≤ d) (hc : 0 < c) :
    JJ d c 0 = √(π/2)/√c * exp (d^2*c/2) * (1 - 2/√π * ∫ t in (0:ℝ)..d*√(c/2), exp (-t^2)) := by
  let f : ℝ → ℝ → ℝ := fun v y => √(2/π)*exp (d^2*c/2) * (y * exp (-((c+v^2)/2)*y^2))
  have h1 : ∀ v, ∫ y in Ioi d, f v y = gw d v/(c+v^2)^(0+1) := fun v => by
    --> v : ℝ  ⊢ ∫ (y : ℝ) in Ioi d, f v y = gw d v / (c + v ^ 2) ^ (0 + 1)
    simp only [f]
    --> ⊢ ∫ (y : ℝ) in Ioi d, √(2 / π) * rexp (d ^ 2 * c / 2) * (y * rexp (-((c + v ^ 2) / 2) * y ^ 2)) = gw d v / (c + v ^ 2) ^ (0 + 1)
    rw [integral_const_mul, tail_gauss (by positivity), ← mul_div_assoc, mul_assoc, ← exp_add, gw]
    --> ⊢ √(2 / π) * rexp (d ^ 2 * c / 2 + -((c + v ^ 2) / 2) * d ^ 2) / (2 * ((c + v ^ 2) / 2)) = √(2 / π) * rexp (-(d ^ 2 / 2) * v ^ 2) / (c + v ^ 2) ^ (0 + 1)
    congr 1 <;> ring_nf
  have hi : Integrable (Function.uncurry f) ((volume.restrict (Ioi 0)).prod (volume.restrict (Ioi d))) := by
    rw [integrable_prod_iff (Continuous.aestronglyMeasurable (by fun_prop))]
    --> ⊢ (∀ᵐ (x : ℝ) ∂volume.restrict (Ioi 0), Integrable (fun y => Function.uncurry f (x, y)) (volume.restrict (Ioi d))) ∧ Integrable (fun x => ∫ (y : ℝ) in Ioi d, ‖Function.uncurry f (x, y)‖) (volume.restrict (Ioi 0))
    refine ⟨ae_of_all _ fun v => ((integrable_mul_exp_neg_mul_sq (b := (c+v^2)/2) (by positivity)).const_mul _).integrableOn,
      (JJ_int d hc 0).congr (ae_of_all _ fun v => ?_)⟩
    --> v : ℝ
    --> ⊢ (fun v => gw d v / (c + v ^ 2) ^ (0 + 1)) v = (fun x => ∫ (y : ℝ) in Ioi d, ‖Function.uncurry f (x, y)‖) v
    simp only [← h1]
    --> ⊢ ∫ (y : ℝ) in Ioi d, f v y = ∫ (y : ℝ) in Ioi d, ‖Function.uncurry f (v, y)‖
    refine setIntegral_congr_fun measurableSet_Ioi fun y hy => (norm_of_nonneg ?_).symm
    --> y : ℝ;  hy : y ∈ Ioi d  ⊢ 0 ≤ f v y
    have : 0 < y := hd.trans_lt hy
    simp only [f]; /-> ⊢ 0 ≤ √(2 / π) * rexp (d ^ 2 * c / 2) * (y * rexp (-((c + v ^ 2) / 2) * y ^ 2)) -/ positivity
  have hs : 0 < √(c/2) := by positivity
  have h2 : ∀ y ∈ Ioi d, ∫ v in Ioi 0, f v y = exp (d^2*c/2) * exp (-(y*√(c/2))^2) := fun y hy => by
    --> y : ℝ;  hy : y ∈ Ioi d
    --> ⊢ ∫ (v : ℝ) in Ioi 0, f v y = rexp (d ^ 2 * c / 2) * rexp (-(y * √(c / 2)) ^ 2)
    have hy : 0 < y := hd.trans_lt hy
    have : ∀ v, f v y = exp (d^2*c/2) * exp (-(y*√(c/2))^2) * y * gw y v := fun v => by
      --> v : ℝ  ⊢ f v y = rexp (d ^ 2 * c / 2) * rexp (-(y * √(c / 2)) ^ 2) * y * gw y v
      simp only [f, gw]
      --> ⊢ √(2 / π) * rexp (d ^ 2 * c / 2) * (y * rexp (-((c + v ^ 2) / 2) * y ^ 2)) = … * (√(2 / π) * rexp (-(y ^ 2 / 2) * v ^ 2))
      rw [mul_pow, sq_sqrt (by positivity), show -((c+v^2)/2)*y^2 = -(y^2*(c/2)) + -(y^2/2)*v^2 by ring, exp_add]; /-> ⊢ √(2 / π) * rexp (d ^ 2 * c / 2) * (y * (rexp (-(y ^ 2 * (c / 2))) * rexp (-(y ^ 2 / 2) * v ^ 2))) = rexp (d ^ 2 * c / 2) * rexp (-(y ^ 2 * (c / 2))) * y * … -/ ring
    simp only [this]; rw [integral_const_mul, gw_integral hy]; /-> ⊢ … * y * (1 / y) = rexp (d ^ 2 * c / 2) * rexp (-(y * √(c / 2)) ^ 2) -/ field_simp
  have hg : Integrable (fun t : ℝ => exp (-t^2)) := by simpa using integrable_exp_neg_mul_sq one_pos
  have h3 := intervalIntegral.integral_interval_add_Ioi (a := 0) (b := d*√(c/2)) hg.integrableOn hg.integrableOn
  --> h3 : (∫ (x : ℝ) in 0..d * √(c / 2), rexp (-x ^ 2)) + ∫ (x : ℝ) in Ioi (d * √(c / 2)), rexp (-x ^ 2) ∂volume = ∫ (x : ℝ) in Ioi 0, rexp (-x ^ 2) ∂volume
  have h4 : ∫ t in Ioi (0:ℝ), exp (-t^2) = √π/2 := by simpa using integral_gaussian_Ioi 1
  unfold JJ
  --> ⊢ ∫ (v : ℝ) in Ioi 0, gw d v / (c + v ^ 2) ^ (0 + 1) = …
  simp only [← h1]
  --> ⊢ ∫ (v : ℝ) in Ioi 0, ∫ (y : ℝ) in Ioi d, f v y = …
  rw [integral_integral_swap hi, setIntegral_congr_fun measurableSet_Ioi h2, integral_const_mul,
    integral_comp_mul_right_Ioi (fun t => exp (-t^2)) d hs, eq_sub_of_add_eq' h3, h4]
  --> ⊢ rexp (d ^ 2 * c / 2) * (√(c / 2))⁻¹ • (√π / 2 - ∫ (x : ℝ) in 0..d * √(c / 2), rexp (-x ^ 2)) = …
  generalize ∫ t in (0:ℝ)..d*√(c/2), exp (-t^2) = I
  --> I : ℝ
  --> ⊢ rexp (d ^ 2 * c / 2) * (√(c / 2))⁻¹ • (√π / 2 - I) = √(π / 2) / √c * rexp (d ^ 2 * c / 2) * (1 - 2 / √π * I)
  rw [sqrt_div hc.le, sqrt_div pi_pos.le, smul_eq_mul]
  --> ⊢ rexp (d ^ 2 * c / 2) * ((√c / √2)⁻¹ * (√π / 2 - I)) = √π / √2 / √c * rexp (d ^ 2 * c / 2) * (1 - 2 / √π * I)
  field_simp
  --> ⊢ √2 ^ 2 * (√π - 2 * I) = 2 * (√π - 2 * I)
  simp

lemma V0_eq (d : ℝ) : V0 d = JJ d 1 0 := by
  have := mu_eq d (f := fun _ => 1) measurable_const
  --> this : ∫ (a : ℝ), 1 ∂mu d = ∫ (v : ℝ) in Ioi 0, gw d v / (1 + v ^ 2) * 1
  rw [mu_const] at this; /-> this : V0 d * 1 = ∫ (v : ℝ) in Ioi 0, gw d v / (1 + v ^ 2) * 1 -/ simpa [JJ] using this

lemma mean1_eq (d : ℝ) : ∫ a, a ∂mu d = (JJ d 1 0 - JJ d 1 1)/2 := by
  unfold JJ
  --> ⊢ ∫ (a : ℝ), a ∂mu d = ((∫ (v : ℝ) in Ioi 0, gw d v / (1 + v ^ 2) ^ (0 + 1)) - ∫ (v : ℝ) in Ioi 0, gw d v / (1 + v ^ 2) ^ (1 + 1)) / 2
  rw [mu_eq d (by fun_prop), ← integral_sub (JJ_int d one_pos _) (JJ_int d one_pos _), ← integral_div]
  --> ⊢ ∫ (v : ℝ) in Ioi 0, gw d v / (1 + v ^ 2) * av v = ∫ (a : ℝ) in Ioi 0, (gw d a / (1 + a ^ 2) ^ (0 + 1) - gw d a / (1 + a ^ 2) ^ (1 + 1)) / 2
  congr 1; ext v; unfold av; field_simp; /-> v : ℝ  ⊢ gw d v * v ^ 2 * (1 + v ^ 2) ^ (0 + 1) * (1 + v ^ 2) ^ (1 + 1) = gw d v * (1 + v ^ 2) ^ 2 * ((1 + v ^ 2) ^ (1 + 1) - (1 + v ^ 2) ^ (0 + 1)) -/ ring

lemma mean2_eq (d : ℝ) : ∫ a, a^2 ∂mu d = (JJ d 1 0 - 2*JJ d 1 1 + JJ d 1 2)/4 := by
  unfold JJ
  --> ⊢ ∫ (a : ℝ), a ^ 2 ∂mu d = (((∫ (v : ℝ) in Ioi 0, gw d v / (1 + v ^ 2) ^ (0 + 1)) - 2 * ∫ (v : ℝ) in Ioi 0, gw d v / (1 + v ^ 2) ^ (1 + 1)) + ∫ (v : ℝ) in Ioi 0, gw d v / (1 + v ^ 2) ^ (2 + 1)) / 4
  have h := JJ_int d one_pos
  --> h : ∀ (n : ℕ), Integrable (fun v => gw d v / (1 + v ^ 2) ^ (n + 1)) (volume.restrict (Ioi 0))
  rw [mu_eq d (by fun_prop), ← integral_const_mul, ← integral_sub (h _) ((h _).const_mul _),
    ← integral_add (by exact (h _).sub ((h _).const_mul _)) (h _), ← integral_div]
  --> ⊢ ∫ (v : ℝ) in Ioi 0, gw d v / (1 + v ^ 2) * av v ^ 2 = ∫ (a : ℝ) in Ioi 0, (gw d a / (1 + a ^ 2) ^ (0 + 1) - 2 * (gw d a / (1 + a ^ 2) ^ (1 + 1)) + gw d a / (1 + a ^ 2) ^ (2 + 1)) / 4
  congr 1; ext v; unfold av; field_simp; /-> v : ℝ  ⊢ gw d v * v ^ 4 * (1 + v ^ 2) ^ (0 + 1) * (1 + v ^ 2) ^ (1 + 1) * (1 + v ^ 2) ^ (2 + 1) * 4 = gw d v * (1 + v ^ 2) ^ 3 * 2 ^ 2 * (((1 + v ^ 2) ^ (1 + 1) - 2 * (1 + v ^ 2) ^ (0 + 1)) * (1 + v ^ 2) ^ (2 + 1) + (1 + v ^ 2) ^ (0 + 1) * (1 + v ^ 2) ^ (1 + 1)) -/ ring

/-- The attraction between two Gaussians. -/
lemma attraction_eq (d : ℝ) {x z : ℝ} (hx : 0 < x) (hz : 0 < z) (n : ℕ) :
    ∫ a, (1/(x+2*(z-x)*a))^(n+1) ∂mu d =
      (∑ k ∈ Finset.range (n+1), (n.choose k : ℝ) * ((1-x/z)^k * JJ d (x/z) k))/z^(n+1) := by
  have hc : 0 < x/z := by positivity
  unfold JJ
  --> ⊢ … = (∑ k ∈ Finset.range (n + 1), ↑(n.choose k) * ((1 - x / z) ^ k * ∫ (v : ℝ) in Ioi 0, gw d v / (x / z + v ^ 2) ^ (k + 1))) / z ^ (n + 1)
  simp only [← integral_const_mul]
  --> ⊢ … = (∑ x_1 ∈ Finset.range (n + 1), ∫ (a : ℝ) in Ioi 0, ↑(n.choose x_1) * ((1 - x / z) ^ x_1 * (gw d a / (x / z + a ^ 2) ^ (x_1 + 1)))) / z ^ (n + 1)
  rw [mu_eq d (by fun_prop), ← integral_finsetSum _ fun k _ => ((JJ_int d hc k).const_mul _).const_mul _, ← integral_div]
  --> ⊢ ∫ (v : ℝ) in Ioi 0, gw d v / (1 + v ^ 2) * (1 / (x + 2 * (z - x) * av v)) ^ (n + 1) = ∫ (a : ℝ) in Ioi 0, (∑ i ∈ Finset.range (n + 1), ↑(n.choose i) * ((1 - x / z) ^ i * (gw d a / (x / z + a ^ 2) ^ (i + 1)))) / z ^ (n + 1)
  congr 1; ext v
  --> v : ℝ
  --> ⊢ … = (∑ i ∈ Finset.range (n + 1), ↑(n.choose i) * ((1 - x / z) ^ i * (gw d v / (x / z + v ^ 2) ^ (i + 1)))) / z ^ (n + 1)
  have h1 : x+2*(z-x)*av v = (x+z*v^2)/(1+v^2) := by unfold av; field_simp; /-> ⊢ x * (1 + v ^ 2) + (z - x) * v ^ 2 = x + z * v ^ 2 -/ ring
  have h2 : 1/(x+2*(z-x)*av v) = ((1-x/z)/(x/z+v^2)+1)/z := by rw [h1]; field_simp; /-> ⊢ z * (1 + v ^ 2) = z - x + (x + z * v ^ 2) -/ ring
  have h3 : gw d v/(1+v^2) * (1/(x+2*(z-x)*av v)) = gw d v/(x/z+v^2)/z := by rw [h1]; /-> ⊢ gw d v / (1 + v ^ 2) * (1 / ((x + z * v ^ 2) / (1 + v ^ 2))) = gw d v / (x / z + v ^ 2) / z -/ field_simp
  rw [pow_succ' _ n, ← mul_assoc, h3, h2, div_pow, add_pow]
  --> ⊢ gw d v / (x / z + v ^ 2) / z * ((∑ m ∈ Finset.range (n + 1), ((1 - x / z) / (x / z + v ^ 2)) ^ m * 1 ^ (n - m) * ↑(n.choose m)) / z ^ n) = …
  simp only [Finset.sum_div, Finset.mul_sum]
  --> ⊢ ∑ i ∈ Finset.range (n + 1), gw d v / (x / z + v ^ 2) / z * (((1 - x / z) / (x / z + v ^ 2)) ^ i * 1 ^ (n - i) * ↑(n.choose i) / z ^ n) = ∑ i ∈ Finset.range (n + 1), … / z ^ (n + 1)
  refine Finset.sum_congr rfl fun k _ => ?_
  --> k : ℕ;  x✝ : k ∈ Finset.range (n + 1)
  --> ⊢ gw d v / (x / z + v ^ 2) / z * (((1 - x / z) / (x / z + v ^ 2)) ^ k * 1 ^ (n - k) * ↑(n.choose k) / z ^ n) = ↑(n.choose k) * ((1 - x / z) ^ k * (gw d v / (x / z + v ^ 2) ^ (k + 1))) / z ^ (n + 1)
  generalize x/z+v^2 = w
  --> w : ℝ
  --> ⊢ gw d v / w / z * (((1 - x / z) / w) ^ k * 1 ^ (n - k) * ↑(n.choose k) / z ^ n) = ↑(n.choose k) * ((1 - x / z) ^ k * (gw d v / w ^ (k + 1))) / z ^ (n + 1)
  generalize 1-x/z = u
  --> u : ℝ
  --> ⊢ gw d v / w / z * ((u / w) ^ k * 1 ^ (n - k) * ↑(n.choose k) / z ^ n) = ↑(n.choose k) * (u ^ k * (gw d v / w ^ (k + 1))) / z ^ (n + 1)
  ring

def tau (a : ℝ) : ℝ := (1-2*a)/(1+2*a)
/-- Haldane's pseudopotential. -/
def Vee (m : ℕ) : ℝ := ∫ a, tau a^m/(1+2*a) ∂mu 0

lemma tau_av (v : ℝ) : tau (av v) = 1/(1+2*v^2) := by unfold tau av; field_simp; /-> ⊢ (1 + v ^ 2 - v ^ 2) * (1 + 2 * v ^ 2) = 1 + v ^ 2 + v ^ 2 -/ ring
lemma av_two (v : ℝ) : 1+2*av v = (1+2*v^2)/(1+v^2) := by unfold av; field_simp; /-> ⊢ 1 + v ^ 2 + v ^ 2 = 1 + 2 * v ^ 2 -/ ring
lemma tau_mem {a : ℝ} (h0 : 0 ≤ a) (h1 : a ≤ 1/2) : 0 ≤ tau a ∧ tau a ≤ 1 :=
  ⟨div_nonneg (by linarith) (by linarith), (div_le_one (by linarith)).2 (by linarith)⟩

lemma repulsion_eq {x : ℝ} (hx : 0 < x) (n : ℕ) :
    ∫ a, tau a^n/(1+2*a) * (1/(1-tau a*(1-x))^(n+1)) ∂mu 0 = JJ 0 (x/2) n/2^(n+1) := by
  rw [mu_eq 0 (by unfold tau; fun_prop), JJ, ← integral_div]
  --> ⊢ ∫ (v : ℝ) in Ioi 0, gw 0 v / (1 + v ^ 2) * (tau (av v) ^ n / (1 + 2 * av v) * (1 / (1 - tau (av v) * (1 - x)) ^ (n + 1))) = ∫ (a : ℝ) in Ioi 0, gw 0 a / (x / 2 + a ^ 2) ^ (n + 1) / 2 ^ (n + 1)
  congr 1; ext v
  --> v : ℝ  ⊢ … = gw 0 v / (x / 2 + v ^ 2) ^ (n + 1) / 2 ^ (n + 1)
  have : 1-1/(1+2*v^2)*(1-x) = 2*(x/2+v^2)/(1+2*v^2) := by field_simp; /-> ⊢ 1 + 2 * v ^ 2 - (1 - x) = x + 2 * v ^ 2 -/ ring
  rw [tau_av, av_two, this]
  --> ⊢ gw 0 v / (1 + v ^ 2) * ((1 / (1 + 2 * v ^ 2)) ^ n / ((1 + 2 * v ^ 2) / (1 + v ^ 2)) * (1 / (2 * (x / 2 + v ^ 2) / (1 + 2 * v ^ 2)) ^ (n + 1))) = …
  have h : 0 < x/2+v^2 := by positivity
  generalize x/2+v^2 = w at *
  --> w : ℝ;  this : 1 - 1 / (1 + 2 * v ^ 2) * (1 - x) = 2 * w / (1 + 2 * v ^ 2);  h : 0 < w
  --> ⊢ gw 0 v / (1 + v ^ 2) * (… * (1 / (2 * w / (1 + 2 * v ^ 2)) ^ (n + 1))) = gw 0 v / w ^ (n + 1) / 2 ^ (n + 1)
  have h' : 0 < 1+2*v^2 := by positivity
  generalize 1+2*v^2 = u at *
  --> u : ℝ;  this : 1 - 1 / u * (1 - x) = 2 * w / u;  h' : 0 < u
  --> ⊢ gw 0 v / (1 + v ^ 2) * ((1 / u) ^ n / (u / (1 + v ^ 2)) * (1 / (2 * w / u) ^ (n + 1))) = gw 0 v / w ^ (n + 1) / 2 ^ (n + 1)
  simp only [div_pow, mul_pow]; field_simp; /-> ⊢ gw 0 v * 1 ^ n * u ^ (n + 1) = gw 0 v * u ^ n * u -/ ring

lemma Vee_eq (m : ℕ) : Vee m = JJ 0 (1/2) m/2^(m+1) := by
  simpa [Vee] using repulsion_eq one_pos m

lemma Vee_succ (m : ℕ) : Vee (m+1) = (2*(m+1)-1)*Vee m/(2*(m+1)) := by
  rw [Vee_eq, Vee_eq, JJ_succ le_rfl (by norm_num)]
  --> ⊢ ((2 * (↑m + 1) - 1 - 0 ^ 2 * (1 / 2)) * JJ 0 (1 / 2) m + if m = 0 then 0 else 0 ^ 2 * JJ 0 (1 / 2) (m - 1)) / (2 * (↑m + 1) * (1 / 2)) / 2 ^ (m + 1 + 1) = (2 * (↑m + 1) - 1) * (JJ 0 (1 / 2) m / 2 ^ (m + 1)) / (2 * (↑m + 1))
  simp; field_simp; /-> ⊢ 2 * (2 * (↑m + 1) - 1) * JJ 0 (1 / 2) m * 2 ^ (m + 1) = (2 * (↑m + 1) - 1) * JJ 0 (1 / 2) m * 2 ^ (m + 1 + 1) -/ ring

lemma Vee_nonneg (m : ℕ) : 0 ≤ Vee m :=
  integral_nonneg_of_ae (mu_all fun a h0 h1 => by have := (tau_mem h0 h1).1; simp only [Pi.zero_apply]; /-> this : 0 ≤ tau a  ⊢ 0 ≤ tau a ^ m / (1 + 2 * a) -/ positivity)

lemma Vee_anti : Antitone Vee := antitone_nat_of_succ_le fun m => by
  --> ⊢ Vee (m + 1) ≤ Vee m
  rw [Vee_succ, div_le_iff₀ (by positivity)]; /-> ⊢ (2 * (↑m + 1) - 1) * Vee m ≤ Vee m * (2 * (↑m + 1)) -/ nlinarith [Vee_nonneg m]

lemma Vee_v (m : ℕ) : Integrable (fun v => gw 0 v * (1/(1+2*v^2))^(m+1)) (volume.restrict (Ioi 0)) ∧
    Vee m = ∫ v in Ioi 0, gw 0 v * (1/(1+2*v^2))^(m+1) := by
  have : ∀ v, gw 0 v * (1/(1+2*v^2))^(m+1) = gw 0 v/(1/2+v^2)^(m+1)/2^(m+1) := fun v => by
    --> v : ℝ  ⊢ gw 0 v * (1 / (1 + 2 * v ^ 2)) ^ (m + 1) = gw 0 v / (1 / 2 + v ^ 2) ^ (m + 1) / 2 ^ (m + 1)
    rw [div_div, ← mul_pow, one_div_pow, mul_one_div]; congr 2; /-> ⊢ 1 + 2 * v ^ 2 = (1 / 2 + v ^ 2) * 2 -/ ring
  simp only [this]
  --> ⊢ Integrable (fun v => gw 0 v / (1 / 2 + v ^ 2) ^ (m + 1) / 2 ^ (m + 1)) (volume.restrict (Ioi 0)) ∧ Vee m = ∫ (v : ℝ) in Ioi 0, gw 0 v / (1 / 2 + v ^ 2) ^ (m + 1) / 2 ^ (m + 1)
  exact ⟨(JJ_int 0 (by norm_num) m).div_const _, by rw [Vee_eq, JJ, integral_div]⟩

end Trion
end

/-! Gaussian integrals over three complex positions, and integration by parts. -/
noncomputable section
namespace Trion
open MeasureTheory Set Filter Topology MvPolynomial ComplexConjugate

abbrev C3 := Fin 3 → ℂ
abbrev Pol := MvPolynomial (Fin 3) ℂ

lemma lin_change (A : Matrix (Fin 3) (Fin 3) ℂ) (hA : A.det ≠ 0) (f : Fin 3 → ℂ → ℝ) (hf : ∀ i, Integrable (f i)) :
    Integrable (fun z : C3 => ∏ i, f i (A.mulVec z i)) ∧
    ∫ z : C3, ∏ i, f i (A.mulVec z i) = (∏ i, ∫ x, f i x) / Complex.normSq A.det := by
  let L : C3 →ₗ[ℝ] C3 := (Matrix.toLin' A).restrictScalars ℝ
  have hd : LinearMap.det L = Complex.normSq A.det := by
    simp [L, LinearMap.det_restrictScalars, Algebra.norm_complex_eq]
  have hm := Measure.map_linearMap_addHaar_eq_smul_addHaar (volume : Measure C3) (f := L) (by simpa [hd] using hA)
  --> hm : Measure.map (⇑L) volume = ENNReal.ofReal |(LinearMap.det L)⁻¹| • volume
  have hi : Integrable (fun z : C3 => ∏ i, f i (z i)) (Measure.map L volume) := by
    rw [hm]; /-> ⊢ Integrable (fun z => ∏ i, f i (z i)) (ENNReal.ofReal |(LinearMap.det L)⁻¹| • volume) -/ exact (Integrable.fintype_prod hf).smul_measure ENNReal.ofReal_ne_top
  have hL : Measurable L := L.continuous_of_finiteDimensional.measurable
  refine ⟨hi.comp_measurable hL, (integral_map hL.aemeasurable hi.1).symm.trans ?_⟩
  --> ⊢ ∫ (y : C3), ∏ i, f i (y i) ∂Measure.map (⇑L) volume = (∏ i, ∫ (x : ℂ), f i x) / Complex.normSq A.det
  rw [hm, integral_smul_measure, integral_fintype_prod_volume_eq_prod, hd, ENNReal.toReal_ofReal (abs_nonneg _),
    abs_of_nonneg (inv_nonneg.2 (Complex.normSq_nonneg _)), smul_eq_mul, inv_mul_eq_div]

lemma gauss1 {b : ℝ} (hb : 0 < b) : ∫ x : ℂ, Real.exp (-b*‖x‖^2) = Real.pi/b := by
  rw [GaussianFourier.integral_rexp_neg_mul_sq_norm hb]; simp

lemma gauss1_int {b : ℝ} (hb : 0 < b) : Integrable fun x : ℂ => Real.exp (-b*‖x‖^2) :=
  Integrable.of_integral_ne_zero (by rw [gauss1 hb]; positivity)

lemma coulomb1_int {b : ℝ} (hb : 0 < b) : Integrable fun x : ℂ => Real.exp (-b*‖x‖^2)/‖x‖ := by
  rw [integrable_fun_norm_addHaar (volume : Measure ℂ) (f := fun r => Real.exp (-b*r^2)/r)]
  --> ⊢ IntegrableOn (fun y => y ^ (Module.finrank ℝ ℂ - 1) • (Real.exp (-b * y ^ 2) / y)) (Ioi 0) volume
  refine (integrable_exp_neg_mul_sq hb).integrableOn.congr_fun (fun r (hr : 0 < r) => ?_) measurableSet_Ioi
  --> r : ℝ;  hr : 0 < r
  --> ⊢ (fun x => Real.exp (-b * x ^ 2)) r = r ^ (Module.finrank ℝ ℂ - 1) • (Real.exp (-b * r ^ 2) / r)
  simp; /-> ⊢ Real.exp (-(b * r ^ 2)) = r * (Real.exp (-(b * r ^ 2)) / r) -/ field_simp

def cR (z : C3) : ℂ := (z 0 + z 1)/2
def cX (z : C3) : ℂ := (z 0 - z 1)/2
/-- The vector between two of the particles. -/
def ell (θ η : ℝ) (z : C3) : ℂ := θ*cX z + η*(cR z - z 2)
def nsq (z : C3) : ℝ := ‖z 0‖^2 + ‖z 1‖^2 + ‖z 2‖^2
def QQ (l θ η : ℝ) (z : C3) : ℝ := ‖cR z‖^2/2 + ‖cX z‖^2 + ‖cR z - z 2‖^2/2 + l*‖ell θ η z‖^2
@[fun_prop] lemma cR_cont : Continuous cR := by unfold cR; /-> ⊢ Continuous fun z => (z 0 + z 1) / 2 -/ fun_prop
@[fun_prop] lemma cX_cont : Continuous cX := by unfold cX; /-> ⊢ Continuous fun z => (z 0 - z 1) / 2 -/ fun_prop
@[fun_prop] lemma ell_cont (θ η : ℝ) : Continuous (ell θ η) := by unfold ell; /-> ⊢ Continuous fun z => ↑θ * cX z + ↑η * (cR z - z 2) -/ fun_prop
@[fun_prop] lemma nsq_cont : Continuous nsq := by unfold nsq; /-> ⊢ Continuous fun z => ‖z 0‖ ^ 2 + ‖z 1‖ ^ 2 + ‖z 2‖ ^ 2 -/ fun_prop
@[fun_prop] lemma QQ_cont (l θ η : ℝ) : Continuous (QQ l θ η) := by unfold QQ; /-> ⊢ Continuous fun z => ‖cR z‖ ^ 2 / 2 + ‖cX z‖ ^ 2 + ‖cR z - z 2‖ ^ 2 / 2 + l * ‖ell θ η z‖ ^ 2 -/ fun_prop

lemma nrm (x : ℂ) : ‖x‖^2 = x.re^2 + x.im^2 := by rw [Complex.sq_norm, Complex.normSq_apply]; ring

lemma QQ_ge {l : ℝ} (hl : 0 ≤ l) (θ η : ℝ) (z : C3) : 1/10*nsq z ≤ QQ l θ η z := by
  have : 0 ≤ l*‖ell θ η z‖^2 := by positivity
  have h : 1/10*nsq z ≤ ‖cR z‖^2/2 + ‖cX z‖^2 + ‖cR z - z 2‖^2/2 := by
    simp only [nsq, nrm, cR, cX]; simp
    --> ⊢ 10⁻¹ * ((z 0).re ^ 2 + (z 0).im ^ 2 + ((z 1).re ^ 2 + (z 1).im ^ 2) + ((z 2).re ^ 2 + (z 2).im ^ 2)) ≤ ((((z 0).re + (z 1).re) / 2) ^ 2 + (((z 0).im + (z 1).im) / 2) ^ 2) / 2 + ((((z 0).re - (z 1).re) / 2) ^ 2 + (((z 0).im - (z 1).im) / 2) ^ 2) + ((((z 0).re + (z 1).re) / 2 - (z 2).re) ^ 2 + (((z 0).im + (z 1).im) / 2 - (z 2).im) ^ 2) / 2
    have k : ∀ a b c : ℝ, 1/10*(a^2+b^2+c^2) ≤ ((a+b)/2)^2/2 + ((a-b)/2)^2 + ((a+b)/2-c)^2/2 := fun a b c => by
      --> a b c : ℝ
      --> ⊢ 1 / 10 * (a ^ 2 + b ^ 2 + c ^ 2) ≤ ((a + b) / 2) ^ 2 / 2 + ((a - b) / 2) ^ 2 + ((a + b) / 2 - c) ^ 2 / 2
      nlinarith [sq_nonneg (a-b), sq_nonneg (a+b), sq_nonneg (5*(a+b)-8*c)]
    linarith [k (z 0).re (z 1).re (z 2).re, k (z 0).im (z 1).im (z 2).im]
  unfold QQ; /-> ⊢ 1 / 10 * nsq z ≤ ‖cR z‖ ^ 2 / 2 + ‖cX z‖ ^ 2 + ‖cR z - z 2‖ ^ 2 / 2 + l * ‖ell θ η z‖ ^ 2 -/ linarith

lemma gauss_norm {l : ℝ} (hl : 0 ≤ l) (θ η : ℝ) :
    ∫ z, Real.exp (-QQ l θ η z) = 16*Real.pi^3/(1+l*θ^2+2*l*η^2) := by
  obtain ⟨s, hs⟩ : ∃ s, s = l*θ*η/(1+l*θ^2) := ⟨_, rfl⟩
  let b : Fin 3 → ℝ := ![1/2, 1+l*θ^2, (1+l*θ^2+2*l*η^2)/(2*(1+l*θ^2))]
  have hb : ∀ i, 0 < b i := fun i => by fin_cases i <;> simp [b] <;> positivity
  let A : Matrix (Fin 3) (Fin 3) ℂ := !![1/2, 1/2, 0; (1+s)/2, (s-1)/2, -s; 1/2, 1/2, -1]
  have hA : A.det = 1/2 := by simp [A, Matrix.det_fin_three]; /-> ⊢ -(2⁻¹ * ((↑s - 1) / 2)) + 2⁻¹ * ↑s * 2⁻¹ + 2⁻¹ * ((1 + ↑s) / 2) + -(2⁻¹ * ↑s * 2⁻¹) = 2⁻¹ -/ ring
  have h := (lin_change A (by rw [hA]; norm_num) (fun i x => Real.exp (-b i*‖x‖^2)) fun i => gauss1_int (hb i)).2
  --> h : ∫ (z : C3), ∏ i, Real.exp (-b i * ‖A.mulVec z i‖ ^ 2) = (∏ i, ∫ (x : ℂ), Real.exp (-b i * ‖x‖ ^ 2)) / Complex.normSq A.det
  simp only [gauss1 (hb _), hA, ← Real.exp_sum] at h
  --> h : ∫ (z : C3), Real.exp (∑ x, -b x * ‖A.mulVec z x‖ ^ 2) = (∏ x, Real.pi / b x) / Complex.normSq (1 / 2)
  convert h using 1
  --> ⊢ ∫ (z : C3), Real.exp (-QQ l θ η z) = ∫ (z : C3), Real.exp (∑ x, -b x * ‖A.mulVec z x‖ ^ 2)
  · congr 1; ext z; congr 1
    --> z : C3  ⊢ -QQ l θ η z = ∑ x, -b x * ‖A.mulVec z x‖ ^ 2
    simp only [QQ, nrm, Fin.sum_univ_three, Matrix.mulVec, dotProduct]
    simp [A, b, ell, cR, cX]
    subst hs; field_simp; ring
  --> ⊢ 16 * Real.pi ^ 3 / (1 + l * θ ^ 2 + 2 * l * η ^ 2) = (∏ x, Real.pi / b x) / Complex.normSq (1 / 2)
  · simp [Fin.prod_univ_three, b]; field_simp; /-> ⊢ 16 = 2 ^ 4 -/ ring

lemma ell_ae {θ : ℝ} (hθ : θ ≠ 0) (η : ℝ) : ∀ᵐ z : C3, ell θ η z ≠ 0 := by
  let L : C3 →ₗ[ℝ] ℂ := ⟨⟨ell θ η, fun x y => by simp [ell, cR, cX]; ring⟩, fun c x => by simp [ell, cR, cX]; /-> c : ℝ;  x : C3  ⊢ ↑θ * ((↑c * x 0 - ↑c * x 1) / 2) + ↑η * ((↑c * x 0 + ↑c * x 1) / 2 - ↑c * x 2) = ↑c * (↑θ * ((x 0 - x 1) / 2)) + ↑c * (↑η * ((x 0 + x 1) / 2 - x 2)) -/ ring⟩
  refine measure_eq_zero_iff_ae_notMem.1 (Measure.addHaar_submodule volume (LinearMap.ker L) fun h => hθ ?_)
  --> h : L.ker = ⊤  ⊢ θ = 0
  have : ![1,-1,0] ∈ LinearMap.ker L := h ▸ trivial
  simpa [L, ell, cR, cX] using this

def Cb (d θ η : ℝ) (z : C3) : ℝ := 1/√(‖ell θ η z‖^2+d^2)

/-- A weight that is integrable against every Gaussian. -/
def Tame (V : C3 → ℝ) : Prop := ∀ ε > 0, Integrable fun z => V z * Real.exp (-ε*nsq z)

lemma tame_const (c : ℝ) : Tame fun _ => c := fun ε hε => by
  --> ⊢ Integrable (fun z => (fun x => c) z * Real.exp (-ε * nsq z)) volume
  refine Integrable.const_mul ((Integrable.fintype_prod (ι := Fin 3) fun _ => gauss1_int hε).congr (ae_of_all _ fun z => ?_)) c
  --> z : Fin 3 → ℂ  ⊢ (fun x => ∏ i, Real.exp (-ε * ‖x i‖ ^ 2)) z = Real.exp (-ε * nsq z)
  simp only [← Real.exp_sum, Fin.sum_univ_three, nsq]; congr 1; /-> ⊢ -ε * ‖z 0‖ ^ 2 + -ε * ‖z 1‖ ^ 2 + -ε * ‖z 2‖ ^ 2 = -ε * (‖z 0‖ ^ 2 + ‖z 1‖ ^ 2 + ‖z 2‖ ^ 2) -/ ring

lemma Tame.sub {V W : C3 → ℝ} (hV : Tame V) (hW : Tame W) : Tame fun z => V z - W z := fun ε hε => by
  --> ⊢ Integrable (fun z => (fun z => V z - W z) z * Real.exp (-ε * nsq z)) volume
  simp only [sub_mul]; /-> ⊢ Integrable (fun z => V z * Real.exp (-ε * nsq z) - W z * Real.exp (-ε * nsq z)) volume -/ exact (hV ε hε).sub (hW ε hε)

lemma tame_Cb (d : ℝ) {θ : ℝ} (hθ : θ ≠ 0) (η : ℝ) : Tame (Cb d θ η) := fun ε hε => by
  --> ⊢ Integrable (fun z => Cb d θ η z * Real.exp (-ε * nsq z)) volume
  obtain ⟨M, hM⟩ : ∃ M, M = ((θ+η)/2)^2+((η-θ)/2)^2+η^2 := ⟨_, rfl⟩
  have hM0 : 0 ≤ M := by rw [hM]; /-> ⊢ 0 ≤ ((θ + η) / 2) ^ 2 + ((η - θ) / 2) ^ 2 + η ^ 2 -/ positivity
  have hb : 0 < ε/(M+1) := by positivity
  let A : Matrix (Fin 3) (Fin 3) ℂ := !![(θ+η)/2, (η-θ)/2, -η; 1/2, 1/2, 0; 0, 0, 1]
  have hA : A.det = θ/2 := by simp [A, Matrix.det_fin_three]; /-> ⊢ (↑θ + ↑η) / 2 * 2⁻¹ - (↑η - ↑θ) / 2 * 2⁻¹ = ↑θ / 2 -/ ring
  have hAz : ∀ z, A.mulVec z = ![ell θ η z, cR z, z 2] := fun z => by
    --> z : Fin 3 → ℂ  ⊢ A.mulVec z = ![ell θ η z, cR z, z 2]
    ext i; /-> i : Fin 3  ⊢ A.mulVec z i = ![ell θ η z, cR z, z 2] i -/ fin_cases i <;> simp [A, Matrix.mulVec, dotProduct, Fin.sum_univ_three, ell, cR, cX] <;> ring
  let g := fun x : ℂ => Real.exp (-(ε/(M+1))*‖x‖^2)
  have h := (lin_change A (by simpa [hA] using hθ) ![fun x => g x/‖x‖, g, g] fun i => by
    --> i : Fin 3  ⊢ Integrable (![fun x => g x / ‖x‖, g, g] i) volume
    fin_cases i; exacts [coulomb1_int hb, gauss1_int hb, gauss1_int hb]).1
  --> h : Integrable (fun z => ∏ i, ![fun x => g x / ‖x‖, g, g] i (A.mulVec z i)) volume
  refine h.mono' (Measurable.aestronglyMeasurable (by unfold Cb; fun_prop)) ((ell_ae hθ η).mono fun z hz => ?_)
  --> z : C3;  hz : ell θ η z ≠ 0
  --> ⊢ ‖Cb d θ η z * Real.exp (-ε * nsq z)‖ ≤ ∏ i, ![fun x => g x / ‖x‖, g, g] i (A.mulVec z i)
  have hz := norm_pos_iff.2 hz
  --> hz : 0 < ‖ell θ η z‖
  have h1 : ‖ell θ η z‖^2 + ‖cR z‖^2 + ‖z 2‖^2 ≤ (M+1)*nsq z := by
    have k : ∀ a b c : ℝ, (θ*((a-b)/2)+η*((a+b)/2-c))^2 + ((a+b)/2)^2+c^2 ≤ (M+1)*(a^2+b^2+c^2) := fun a b c => by
      --> a b c : ℝ
      --> ⊢ (θ * ((a - b) / 2) + η * ((a + b) / 2 - c)) ^ 2 + ((a + b) / 2) ^ 2 + c ^ 2 ≤ (M + 1) * (a ^ 2 + b ^ 2 + c ^ 2)
      rw [hM]
      --> ⊢ … ≤ (((θ + η) / 2) ^ 2 + ((η - θ) / 2) ^ 2 + η ^ 2 + 1) * (a ^ 2 + b ^ 2 + c ^ 2)
      linarith [sq_nonneg ((θ+η)/2*b-(η-θ)/2*a), sq_nonneg ((θ+η)/2*c+η*a), sq_nonneg ((η-θ)/2*c+η*b), sq_nonneg (a-b), sq_nonneg (a+b)]
    simp only [nsq, nrm]; simp [ell, cR, cX]
    --> ⊢ (θ * (((z 0).re - (z 1).re) / 2) + η * (((z 0).re + (z 1).re) / 2 - (z 2).re)) ^ 2 + (θ * (((z 0).im - (z 1).im) / 2) + η * (((z 0).im + (z 1).im) / 2 - (z 2).im)) ^ 2 + ((((z 0).re + (z 1).re) / 2) ^ 2 + (((z 0).im + (z 1).im) / 2) ^ 2) + ((z 2).re ^ 2 + (z 2).im ^ 2) ≤ (M + 1) * ((z 0).re ^ 2 + (z 0).im ^ 2 + ((z 1).re ^ 2 + (z 1).im ^ 2) + ((z 2).re ^ 2 + (z 2).im ^ 2))
    linarith [k (z 0).re (z 1).re (z 2).re, k (z 0).im (z 1).im (z 2).im]
  rw [Real.norm_of_nonneg (by unfold Cb; positivity), hAz, Fin.prod_univ_three]
  --> ⊢ Cb d θ η z * Real.exp (-ε * nsq z) ≤ ![fun x => g x / ‖x‖, g, g] 0 (![ell θ η z, cR z, z 2] 0) * ![fun x => g x / ‖x‖, g, g] 1 (![ell θ η z, cR z, z 2] 1) * ![fun x => g x / ‖x‖, g, g] 2 (![ell θ η z, cR z, z 2] 2)
  calc _ ≤ 1/‖ell θ η z‖ * (g (ell θ η z) * g (cR z) * g (z 2)) := by
        simp only [g, ← Real.exp_add, Cb]
        --> ⊢ 1 / √(‖ell θ η z‖ ^ 2 + d ^ 2) * Real.exp (-ε * nsq z) ≤ 1 / ‖ell θ η z‖ * Real.exp (-(ε / (M + 1)) * ‖ell θ η z‖ ^ 2 + -(ε / (M + 1)) * ‖cR z‖ ^ 2 + -(ε / (M + 1)) * ‖z 2‖ ^ 2)
        refine mul_le_mul (one_div_le_one_div_of_le hz (Real.le_sqrt_of_sq_le (by nlinarith))) (Real.exp_le_exp.2 ?_) (by positivity) (by positivity)
        --> ⊢ -ε * nsq z ≤ -(ε / (M + 1)) * ‖ell θ η z‖ ^ 2 + -(ε / (M + 1)) * ‖cR z‖ ^ 2 + -(ε / (M + 1)) * ‖z 2‖ ^ 2
        have := mul_le_mul_of_nonneg_left h1 hb.le
        --> this : ε / (M + 1) * (‖ell θ η z‖ ^ 2 + ‖cR z‖ ^ 2 + ‖z 2‖ ^ 2) ≤ ε / (M + 1) * ((M + 1) * nsq z)
        rw [← mul_assoc, div_mul_cancel₀ _ (by positivity)] at this; /-> this : ε / (M + 1) * (‖ell θ η z‖ ^ 2 + ‖cR z‖ ^ 2 + ‖z 2‖ ^ 2) ≤ ε * nsq z -/ linarith
    _ = _ := by simp; /-> ⊢ ‖ell θ η z‖⁻¹ * (g (ell θ η z) * g (cR z) * g (z 2)) = g (ell θ η z) / ‖ell θ η z‖ * g (cR z) * g (z 2) -/ ring

lemma Tame.int {V : C3 → ℝ} (hV : Tame V) {f : C3 → ℂ} (hf : f.HasTemperateGrowth) {Q : C3 → ℝ} (hQ : Continuous Q)
    {ε : ℝ} (hε : 0 < ε) (h : ∀ z, ε*nsq z ≤ Q z) : Integrable fun z => f z * (V z * Real.exp (-Q z) : ℝ) := by
  obtain ⟨k, C, hC⟩ := hf.2 0
  --> k : ℕ;  C : ℝ;  hC : ∀ (x : C3), ‖iteratedFDeriv ℝ 0 f x‖ ≤ C * (1 + ‖x‖) ^ k
  simp only [norm_iteratedFDeriv_zero] at hC
  --> hC : ∀ (x : C3), ‖f x‖ ≤ C * (1 + ‖x‖) ^ k
  have hC0 : 0 ≤ C := by simpa using (norm_nonneg _).trans (hC 0)
  have hc := hf.1.continuous
  --> hc : Continuous f
  have := Integrable.bdd_mul (c := C*Real.exp (k^2/ε)) (f := fun z => f z * (Real.exp (ε/2*nsq z - Q z) : ℝ)) (hV (ε/2) (by positivity)).ofReal
    (Continuous.aestronglyMeasurable (by fun_prop)) (ae_of_all _ fun z => ?_)
  --> this : Integrable (fun x => f x * ↑(Real.exp (ε / 2 * nsq x - Q x)) * ↑(V x * Real.exp (-(ε / 2) * nsq x))) volume
  · refine this.congr (ae_of_all _ fun z => ?_)
    --> z : C3
    --> ⊢ (fun x => f x * ↑(Real.exp (ε / 2 * nsq x - Q x)) * ↑(V x * Real.exp (-(ε / 2) * nsq x))) z = … z
    have : Real.exp (-Q z) = Real.exp (ε/2*nsq z - Q z) * Real.exp (-(ε/2)*nsq z) := by rw [← Real.exp_add]; congr 1; /-> ⊢ -Q z = ε / 2 * nsq z - Q z + -(ε / 2) * nsq z -/ ring
    simp only [this]; simp; /-> ⊢ f z * Complex.exp (↑ε / 2 * ↑(nsq z) - ↑(Q z)) * (↑(V z) * Complex.exp (-(↑ε / 2 * ↑(nsq z)))) = f z * (↑(V z) * (Complex.exp (↑ε / 2 * ↑(nsq z) - ↑(Q z)) * Complex.exp (-(↑ε / 2 * ↑(nsq z))))) -/ ring
  --> z : C3  ⊢ ‖f z * ↑(Real.exp (ε / 2 * nsq z - Q z))‖ ≤ C * Real.exp (↑k ^ 2 / ε)
  · have h1 : ‖z‖^2 ≤ nsq z := by
      rw [← Real.le_sqrt (norm_nonneg _) (by unfold nsq; positivity), pi_norm_le_iff_of_nonneg (Real.sqrt_nonneg _)]
      --> ⊢ ∀ (i : Fin 3), ‖z i‖ ≤ √(nsq z)
      intro i; apply Real.le_sqrt_of_sq_le
      --> i : Fin 3  ⊢ ‖z i‖ ^ 2 ≤ nsq z
      fin_cases i <;> simp [nsq] <;> nlinarith [sq_nonneg ‖z 0‖, sq_nonneg ‖z 1‖, sq_nonneg ‖z 2‖]
    have h2 : ‖f z‖ ≤ C * Real.exp (k*‖z‖) := (hC z).trans (by
      --> ⊢ C * (1 + ‖z‖) ^ k ≤ C * Real.exp (↑k * ‖z‖)
      rw [Real.exp_nat_mul]; gcongr; /-> ⊢ 1 + ‖z‖ ≤ Real.exp ‖z‖ -/ linarith [Real.add_one_le_exp ‖z‖])
    rw [norm_mul, Complex.norm_real, Real.norm_of_nonneg (Real.exp_pos _).le]
    --> ⊢ ‖f z‖ * Real.exp (ε / 2 * nsq z - Q z) ≤ C * Real.exp (↑k ^ 2 / ε)
    refine (mul_le_mul_of_nonneg_right h2 (Real.exp_pos _).le).trans ?_
    --> ⊢ C * Real.exp (↑k * ‖z‖) * Real.exp (ε / 2 * nsq z - Q z) ≤ C * Real.exp (↑k ^ 2 / ε)
    rw [mul_assoc, ← Real.exp_add]; gcongr
    --> ⊢ ↑k * ‖z‖ + (ε / 2 * nsq z - Q z) ≤ ↑k ^ 2 / ε
    have : k*‖z‖ - ε/2*‖z‖^2 ≤ k^2/ε := by rw [le_div_iff₀ hε]; /-> ⊢ (↑k * ‖z‖ - ε / 2 * ‖z‖ ^ 2) * ε ≤ ↑k ^ 2 -/ nlinarith [sq_nonneg (k-ε*‖z‖), sq_nonneg (k:ℝ)]
    nlinarith [h z]

def pt (z : C3) : C3 := ![cR z, cX z, conj (z 2)/2]
def ev (p : Pol) (z : C3) : ℂ := eval (pt z) p

lemma pt_line (z e : C3) (t : ℝ) (i : Fin 3) : pt (z + t • e) i = pt z i + t * pt e i := by
  fin_cases i <;> simp [pt, cR, cX] <;> ring

lemma ev_temp (p : Pol) : (ev p).HasTemperateGrowth := by
  unfold ev
  --> ⊢ Function.HasTemperateGrowth fun z => (eval (pt z)) p
  induction p using MvPolynomial.induction_on with
  --> a : ℂ  ⊢ Function.HasTemperateGrowth fun z => (eval (pt z)) (C a)
  | C a => simp only [eval_C]; /-> ⊢ Function.HasTemperateGrowth fun z => a -/ fun_prop
  --> p q : MvPolynomial (Fin 3) ℂ;  hp : Function.HasTemperateGrowth fun z => (eval (pt z)) p
  --> hq : Function.HasTemperateGrowth fun z => (eval (pt z)) q
  --> ⊢ Function.HasTemperateGrowth fun z => (eval (pt z)) (p + q)
  | add p q hp hq => simp only [map_add]; /-> ⊢ Function.HasTemperateGrowth fun z => (eval (pt z)) p + (eval (pt z)) q -/ exact hp.add hq
  | mul_X p i hp =>
    --> p : MvPolynomial (Fin 3) ℂ;  i : Fin 3;  hp : Function.HasTemperateGrowth fun z => (eval (pt z)) p
    --> ⊢ Function.HasTemperateGrowth fun z => (eval (pt z)) (p * X i)
    simp only [map_mul, eval_X]
    --> ⊢ Function.HasTemperateGrowth fun z => (eval (pt z)) p * pt z i
    let L : C3 →ₗ[ℝ] ℂ := ⟨⟨fun z => pt z i, fun x y => by simpa using pt_line x y 1 i⟩, fun c x => by
      --> c : ℝ;  x : C3
      --> ⊢ { toFun := fun z => pt z i, map_add' := ⋯ }.toFun (c • x) = (RingHom.id ℝ) c • { toFun := fun z => pt z i, map_add' := ⋯ }.toFun x
      fin_cases i <;> simp [pt, cR, cX] <;> ring⟩
    exact hp.mul L.toContinuousLinearMap.hasTemperateGrowth

@[fun_prop] lemma ev_cont (p : Pol) : Continuous (ev p) := (ev_temp p).1.continuous

lemma ev2_temp (p q : Pol) : (fun z => conj (ev p z) * ev q z).HasTemperateGrowth :=
  (Complex.conjCLE.hasTemperateGrowth.comp (ev_temp p)).mul (ev_temp q)

def den (l θ η : ℝ) (p q : Pol) (z : C3) : ℂ := conj (ev p z) * ev q z * (Real.exp (-QQ l θ η z) : ℝ)
def BB (l θ η : ℝ) (p q : Pol) : ℂ := ∫ z, den l θ η p q z

lemma den_int {l : ℝ} (hl : 0 ≤ l) (θ η : ℝ) (p q : Pol) : Integrable (den l θ η p q) := by
  have := (tame_const 1).int (ev2_temp p q) (QQ_cont l θ η) (by norm_num) (QQ_ge hl θ η)
  --> this : Integrable (fun z => (starRingEnd ℂ) (ev p z) * ev q z * ↑(1 * Real.exp (-QQ l θ η z))) volume
  simp only [one_mul] at this; /-> this : Integrable (fun z => (starRingEnd ℂ) (ev p z) * ev q z * ↑(Real.exp (-QQ l θ η z))) volume -/ exact this

def dd (e : C3) (p : Pol) : Pol := ∑ i, pt e i • pderiv i p

lemma ev_deriv (p : Pol) (z e : C3) : HasDerivAt (fun t : ℝ => ev p (z + t • e)) (ev (dd e p) z) 0 := by
  unfold ev dd
  --> ⊢ HasDerivAt (fun t => (eval (pt (z + t • e))) p) ((eval (pt z)) (∑ i, pt e i • (pderiv i) p)) 0
  induction p using MvPolynomial.induction_on with
  --> a : ℂ
  --> ⊢ HasDerivAt (fun t => (eval (pt (z + t • e))) (C a)) ((eval (pt z)) (∑ i, pt e i • (pderiv i) (C a))) 0
  | C a => simpa using hasDerivAt_const (0:ℝ) a
  --> p q : MvPolynomial (Fin 3) ℂ
  --> hp : HasDerivAt (fun t => (eval (pt (z + t • e))) p) ((eval (pt z)) (∑ i, pt e i • (pderiv i) p)) 0
  --> hq : HasDerivAt (fun t => (eval (pt (z + t • e))) q) ((eval (pt z)) (∑ i, pt e i • (pderiv i) q)) 0
  --> ⊢ HasDerivAt (fun t => (eval (pt (z + t • e))) (p + q)) ((eval (pt z)) (∑ i, pt e i • (pderiv i) (p + q))) 0
  | add p q hp hq => simp only [map_add, smul_add, Finset.sum_add_distrib]; /-> ⊢ HasDerivAt (fun t => (eval (pt (z + t • e))) p + (eval (pt (z + t • e))) q) ((eval (pt z)) (∑ x, pt e x • (pderiv x) p) + (eval (pt z)) (∑ x, pt e x • (pderiv x) q)) 0 -/ exact hp.fun_add hq
  | mul_X p i hp =>
    --> p : MvPolynomial (Fin 3) ℂ;  i : Fin 3
    --> hp : HasDerivAt (fun t => (eval (pt (z + t • e))) p) ((eval (pt z)) (∑ i, pt e i • (pderiv i) p)) 0
    --> ⊢ HasDerivAt (fun t => (eval (pt (z + t • e))) (p * X i)) ((eval (pt z)) (∑ i_1, pt e i_1 • (pderiv i_1) (p * X i))) 0
    simp only [map_mul, eval_X, pt_line z e _ i]
    --> ⊢ HasDerivAt (fun t => (eval (pt (z + t • e))) p * (pt z i + ↑t * pt e i)) … 0
    refine (hp.fun_mul (((hasDerivAt_id' (0:ℝ)).ofReal_comp.mul_const (pt e i)).const_add (pt z i))).congr_deriv ?_
    --> ⊢ (eval (pt z)) (∑ i, pt e i • (pderiv i) p) * (pt z i + ↑0 * pt e i) + (eval (pt (z + 0 • e))) p * (↑1 * pt e i) = (eval (pt z)) …
    fin_cases i <;> simp [Fin.sum_univ_three, smul_eval] <;> ring

lemma sq_deriv (x y : ℂ) : HasDerivAt (fun t : ℝ => ‖x + t*y‖^2) (2*(x*conj y).re) 0 := by
  refine ((((hasDerivAt_id' (0:ℝ)).ofReal_comp.mul_const y).const_add x).norm_sq).congr_deriv ?_
  --> ⊢ 2 * inner ℝ (x + ↑0 * y) (↑1 * y) = 2 * (x * (starRingEnd ℂ) y).re
  simp; /-> ⊢ y.re * x.re + y.im * x.im = x.re * y.re + x.im * y.im -/ ring

/-- Integration by parts in the direction `e`; `g` is the derivative of the exponent. -/
lemma ibp {l : ℝ} (hl : 0 ≤ l) (θ η : ℝ) (p q : Pol) (e : C3) (g : Pol)
    (hg : g = conj (cR e/2 + (cR e - e 2)/2 + l*η*ell θ η e) • X 0 + conj (cX e + l*θ*ell θ η e) • X 1
      + (-(cR e - e 2) - 2*l*η*ell θ η e) • X 2) :
    BB l θ η (dd e p) q + BB l θ η p (dd e q) = BB l θ η (g*p) q + BB l θ η p (g*q) := by
  have hi := den_int hl θ η
  --> hi : ∀ (p q : Pol), Integrable (den l θ η p q) volume
  have h1 := (hi (dd e p) q).add (hi p (dd e q))
  --> h1 : Integrable (den l θ η (dd e p) q + den l θ η p (dd e q)) volume
  have h2 := (hi (g*p) q).add (hi p (g*q))
  --> h2 : Integrable (den l θ η (g * p) q + den l θ η p (g * q)) volume
  have key := integral_bilinear_hasLineDerivAt_right_eq_neg_left_of_integrable (μ := volume) (B := ContinuousLinearMap.mul ℝ ℂ)
    (f := fun _ => 1) (f' := fun _ => 0) (g := den l θ η p q) (v := e)
    (g' := den l θ η (dd e p) q + den l θ η p (dd e q) - (den l θ η (g*p) q + den l θ η p (g*q)))
    (by simp) (by simp only [ContinuousLinearMap.mul_apply', one_mul]; exact h1.sub h2) (by simpa using hi p q)
    (fun z _ => hasDerivAt_const (0:ℝ) (1:ℂ)) (fun z _ => ?_)
  --> key : ∫ (x : C3), ((ContinuousLinearMap.mul ℝ ℂ) 1) ((den l θ η (dd e p) q + den l θ η p (dd e q) - (den l θ η (g * p) q + den l θ η p (g * q))) x) = -∫ (x : C3), ((ContinuousLinearMap.mul ℝ ℂ) 0) (den l θ η p q x)
  · simp only [ContinuousLinearMap.mul_apply', one_mul, zero_mul, integral_zero, neg_zero] at key
    --> key : ∫ (x : C3), (den l θ η (dd e p) q + den l θ η p (dd e q) - (den l θ η (g * p) q + den l θ η p (g * q))) x = 0
    rw [integral_sub' h1 h2, integral_add' (hi _ _) (hi _ _), integral_add' (hi _ _) (hi _ _)] at key
    --> key : ((∫ (a : C3), den l θ η (dd e p) q a) + ∫ (a : C3), den l θ η p (dd e q) a) - ((∫ (a : C3), den l θ η (g * p) q a) + ∫ (a : C3), den l θ η p (g * q) a) = 0
    exact sub_eq_zero.1 key
  --> z : C3;  x✝ : z ∈ tsupport fun x => 1
  --> ⊢ HasLineDerivAt ℝ (den l θ η p q) ((den l θ η (dd e p) q + den l θ η p (dd e q) - (den l θ η (g * p) q + den l θ η p (g * q))) z) z e
  · have hQ := ((((sq_deriv (cR z) (cR e)).div_const 2).fun_add (sq_deriv (cX z) (cX e))).fun_add
      ((sq_deriv (cR z - z 2) (cR e - e 2)).div_const 2)).fun_add ((sq_deriv (ell θ η z) (ell θ η e)).const_mul l)
    --> hQ : HasDerivAt (fun i => ‖cR z + ↑i * cR e‖ ^ 2 / 2 + ‖cX z + ↑i * cX e‖ ^ 2 + ‖cR z - z 2 + ↑i * (cR e - e 2)‖ ^ 2 / 2 + l * ‖ell θ η z + ↑i * ell θ η e‖ ^ 2) (2 * (cR z * (starRingEnd ℂ) (cR e)).re / 2 + 2 * (cX z * (starRingEnd ℂ) (cX e)).re + 2 * ((cR z - z 2) * (starRingEnd ℂ) (cR e - e 2)).re / 2 + l * (2 * (ell θ η z * (starRingEnd ℂ) (ell θ η e)).re)) 0
    have hQ' := hQ.congr_of_eventuallyEq (f₁ := fun t : ℝ => QQ l θ η (z + t • e)) (Eventually.of_forall fun t => by
      --> t : ℝ
      --> ⊢ (fun t => QQ l θ η (z + t • e)) t = (fun i => ‖cR z + ↑i * cR e‖ ^ 2 / 2 + ‖cX z + ↑i * cX e‖ ^ 2 + ‖cR z - z 2 + ↑i * (cR e - e 2)‖ ^ 2 / 2 + l * ‖ell θ η z + ↑i * ell θ η e‖ ^ 2) t
      simp only [QQ, ell, cR, cX, Pi.add_apply, Pi.smul_apply, Complex.real_smul]; ring_nf)
    --> hQ' : HasDerivAt (fun t => QQ l θ η (z + t • e)) (2 * (cR z * (starRingEnd ℂ) (cR e)).re / 2 + 2 * (cX z * (starRingEnd ℂ) (cX e)).re + 2 * ((cR z - z 2) * (starRingEnd ℂ) (cR e - e 2)).re / 2 + l * (2 * (ell θ η z * (starRingEnd ℂ) (ell θ η e)).re)) 0
    refine (((ev_deriv p z e).star.fun_mul (ev_deriv q z e)).fun_mul hQ'.fun_neg.exp.ofReal_comp).congr_deriv ?_
    --> ⊢ (star (ev (dd e p) z) * ev q (z + 0 • e) + star (ev p (z + 0 • e)) * ev (dd e q) z) * ↑(Real.exp (-QQ l θ η (z + 0 • e))) + star (ev p (z + 0 • e)) * ev q (z + 0 • e) * ↑(Real.exp (-QQ l θ η (z + 0 • e)) * -(2 * (cR z * (starRingEnd ℂ) (cR e)).re / 2 + 2 * (cX z * (starRingEnd ℂ) (cX e)).re + 2 * ((cR z - z 2) * (starRingEnd ℂ) (cR e - e 2)).re / 2 + l * (2 * (ell θ η z * (starRingEnd ℂ) (ell θ η e)).re))) = … z
    simp only [Pi.add_apply, Pi.sub_apply, den, zero_smul, add_zero]
    generalize Real.exp (-QQ l θ η z) = w
    --> w : ℝ
    --> ⊢ (star (ev (dd e p) z) * ev q z + star (ev p z) * ev (dd e q) z) * ↑w + star (ev p z) * ev q z * ↑(w * …) = (starRingEnd ℂ) (ev (dd e p) z) * ev q z * ↑w + (starRingEnd ℂ) (ev p z) * ev (dd e q) z * ↑w - ((starRingEnd ℂ) (ev (g * p) z) * ev q z * ↑w + (starRingEnd ℂ) (ev p z) * ev (g * q) z * ↑w)
    push_cast
    --> ⊢ … + star (ev p z) * ev q z * (↑w * -(2 * ↑(cR z * (starRingEnd ℂ) (cR e)).re / 2 + 2 * ↑(cX z * (starRingEnd ℂ) (cX e)).re + 2 * ↑… / 2 + ↑l * (2 * ↑…))) = …
    simp only [Complex.re_eq_add_conj, hg, ev, map_mul, map_add, smul_eval, eval_X]
    generalize eval (pt z) p = a; generalize eval (pt z) q = b
    --> a b : ℂ  ⊢ (long)
    generalize eval (pt z) (dd e p) = a'; generalize eval (pt z) (dd e q) = b'
    --> a' b' : ℂ  ⊢ (long)
    generalize ell θ η e = le
    --> le : ℂ  ⊢ (long)
    simp [pt, ell, map_ofNat]; ring

lemma BB_conj (l θ η : ℝ) (p q : Pol) : BB l θ η p q = conj (BB l θ η q p) := by
  unfold BB; rw [← integral_conj]; congr 1; ext z
  --> z : C3  ⊢ den l θ η p q z = (starRingEnd ℂ) (den l θ η q p z)
  simp only [den, map_mul, Complex.conj_conj, Complex.conj_ofReal]; /-> ⊢ (starRingEnd ℂ) (ev p z) * ev q z * ↑(Real.exp (-QQ l θ η z)) = ev q z * (starRingEnd ℂ) (ev p z) * ↑(Real.exp (-QQ l θ η z)) -/ ring
lemma BB_add_r {l : ℝ} (hl : 0 ≤ l) (θ η : ℝ) (p q r : Pol) : BB l θ η p (q+r) = BB l θ η p q + BB l θ η p r := by
  unfold BB; rw [← integral_add (den_int hl _ _ _ _) (den_int hl _ _ _ _)]; congr 1; ext z
  --> z : C3  ⊢ den l θ η p (q + r) z = den l θ η p q z + den l θ η p r z
  simp only [den, ev, map_add]; /-> ⊢ (starRingEnd ℂ) ((eval (pt z)) p) * ((eval (pt z)) q + (eval (pt z)) r) * ↑(Real.exp (-QQ l θ η z)) = (starRingEnd ℂ) ((eval (pt z)) p) * (eval (pt z)) q * ↑(Real.exp (-QQ l θ η z)) + (starRingEnd ℂ) ((eval (pt z)) p) * (eval (pt z)) r * ↑(Real.exp (-QQ l θ η z)) -/ ring
lemma BB_smul_r (l θ η : ℝ) (c : ℂ) (p q : Pol) : BB l θ η p (c • q) = c * BB l θ η p q := by
  unfold BB; rw [← integral_const_mul]; congr 1; ext z
  --> z : C3  ⊢ den l θ η p (c • q) z = c * den l θ η p q z
  simp only [den, ev, smul_eval]; /-> ⊢ (starRingEnd ℂ) ((eval (pt z)) p) * (c * (eval (pt z)) q) * ↑(Real.exp (-QQ l θ η z)) = c * ((starRingEnd ℂ) ((eval (pt z)) p) * (eval (pt z)) q * ↑(Real.exp (-QQ l θ η z))) -/ ring
lemma BB_add_l {l : ℝ} (hl : 0 ≤ l) (θ η : ℝ) (p q r : Pol) : BB l θ η (q+r) p = BB l θ η q p + BB l θ η r p := by
  rw [BB_conj, BB_add_r hl, map_add, ← BB_conj, ← BB_conj]
lemma BB_smul_l (l θ η : ℝ) (c : ℂ) (p q : Pol) : BB l θ η (c • p) q = conj c * BB l θ η p q := by
  rw [BB_conj, BB_smul_r, map_mul, ← BB_conj]
@[simp] lemma BB_zero_r (l θ η : ℝ) (p : Pol) : BB l θ η p 0 = 0 := by simp [BB, den, ev]
@[simp] lemma BB_zero_l (l θ η : ℝ) (p : Pol) : BB l θ η 0 p = 0 := by simp [BB, den, ev]

lemma wick {l : ℝ} (hl : 0 ≤ l) (θ η : ℝ) (p q : Pol) (r x w : ℝ) :
    r*BB l θ η p (pderiv 0 q) + x*BB l θ η p (pderiv 1 q) + w/2*BB l θ η (pderiv 2 p) q =
    (r/2+(r-w)/2+l*η*(θ*x+η*(r-w)))*BB l θ η (X 0*p) q + (x+l*θ*(θ*x+η*(r-w)))*BB l θ η (X 1*p) q
      - ((r-w)+2*l*η*(θ*x+η*(r-w)))*BB l θ η p (X 2*q) := by
  have h := fun u : ℂ => ibp hl θ η p q ![u*(r+x), u*(r-x), u*w] _ rfl
  simp only [dd, Fin.sum_univ_three, add_mul _ _ p, add_mul _ _ q, smul_mul_assoc, BB_add_r hl, BB_add_l hl, BB_smul_r, BB_smul_l] at h
  generalize BB l θ η = B at *
  --> B : Pol → Pol → ℂ
  --> ⊢ ↑r * B p ((pderiv 0) q) + ↑x * B p ((pderiv 1) q) + ↑w / 2 * B ((pderiv 2) p) q = … * B (X 0 * p) q + … * B (X 1 * p) q - … * B p (X 2 * q)
  have h1 := h 1
  have h2 := h Complex.I
  simp [pt, ell, cR, cX, map_ofNat] at h1 h2
  apply mul_left_cancel₀ Complex.I_ne_zero
  --> ⊢ Complex.I * (… + ↑w / 2 * B ((pderiv 2) p) q) = Complex.I * (… - …)
  linear_combination (Complex.I/2)*h1 + (1/2)*h2

lemma BB_one {l : ℝ} (hl : 0 ≤ l) (θ η : ℝ) : BB l θ η 1 1 = (16*Real.pi^3/(1+l*θ^2+2*l*η^2) : ℝ) := by
  rw [← gauss_norm hl, ← integral_complex_ofReal]; /-> ⊢ BB l θ η 1 1 = ∫ (x : C3), ↑(Real.exp (-QQ l θ η x)) -/ simp [BB, den, ev]

end Trion
end

/-! The matrix of the Hamiltonian in a sector of internal angular momentum, and Barta's inequality. -/
noncomputable section
namespace Trion
open MeasureTheory Finset Filter Topology

def ww (α j : ℕ) : ℝ := (j+α).choose α
def TT (α j i : ℕ) (a : ℝ) : ℝ :=
  ∑ k ∈ range (j+1), (j.choose k : ℝ) * (i+α).choose (k+α) * ((a/(1+a))^((j-k)+(i-k)) * (1/(1+a))^(2*k+α+1))
def KK (d : ℝ) (α j i : ℕ) : ℝ := ∫ a, TT α j i a ∂mu d
def AA (t a : ℝ) : ℝ := 1/(1+a*(1-t))
def phi (t a : ℝ) : ℝ := (t+a*(1-t))/(1+a*(1-t))

lemma ww_one (α j : ℕ) : 1 ≤ ww α j := by
  unfold ww; /-> ⊢ 1 ≤ ↑((j + α).choose α) -/ exact_mod_cast Nat.choose_pos (by omega)
lemma ww_pos (α j : ℕ) : 0 < ww α j := one_pos.trans_le (ww_one α j)
lemma TT_nonneg (α j i : ℕ) {a : ℝ} (h : 0 ≤ a) : 0 ≤ TT α j i a := by unfold TT; /-> ⊢ 0 ≤ ∑ k ∈ range (j + 1), ↑(j.choose k) * ↑((i + α).choose (k + α)) * ((a / (1 + a)) ^ (j - k + (i - k)) * (1 / (1 + a)) ^ (2 * k + α + 1)) -/ positivity
lemma TT_int (d : ℝ) (α j i : ℕ) : Integrable (TT α j i) (mu d) := integrable_finsetSum _ fun k _ => by mint
lemma KK_nonneg (d : ℝ) (α j i : ℕ) : 0 ≤ KK d α j i := integral_nonneg_of_ae (mu_all fun _ h _ => TT_nonneg α j i h)

lemma TT_min (α j i : ℕ) (a : ℝ) : TT α j i a =
    ∑ k ∈ range (min j i+1), (j.choose k : ℝ) * (i+α).choose (k+α) * ((a/(1+a))^((j-k)+(i-k)) * (1/(1+a))^(2*k+α+1)) := by
  refine (sum_subset (range_subset_range.2 (by omega)) fun k h1 h2 => ?_).symm
  --> k : ℕ;  h1 : k ∈ range (j + 1);  h2 : k ∉ range (min j i + 1)
  --> ⊢ ↑(j.choose k) * ↑((i + α).choose (k + α)) * ((a / (1 + a)) ^ (j - k + (i - k)) * (1 / (1 + a)) ^ (2 * k + α + 1)) = 0
  simp only [mem_range] at h1 h2
  --> h1 : k < j + 1;  h2 : ¬k < min j i + 1
  rw [Nat.choose_eq_zero_of_lt (show i+α < k+α by omega)]; /-> ⊢ ↑(j.choose k) * ↑0 * ((a / (1 + a)) ^ (j - k + (i - k)) * (1 / (1 + a)) ^ (2 * k + α + 1)) = 0 -/ simp

lemma TT_symm (α j i : ℕ) (a : ℝ) : ww α j * TT α j i a = ww α i * TT α i j a := by
  have h : ∀ j k : ℕ, ww α j * j.choose k = (j+α).choose (k+α) * ww α k := fun j k => by
    --> k : ℕ  ⊢ ww α j * ↑(j.choose k) = ↑((j + α).choose (k + α)) * ww α k
    have := Nat.choose_mul (n := j+α) (k := k+α) (s := α) (by omega)
    --> this : (j + α).choose (k + α) * (k + α).choose α = (j + α).choose α * (j + α - α).choose (k + α - α)
    simp only [Nat.add_sub_cancel] at this
    --> this : (j + α).choose (k + α) * (k + α).choose α = (j + α).choose α * j.choose k
    unfold ww; /-> ⊢ ↑((j + α).choose α) * ↑(j.choose k) = ↑((j + α).choose (k + α)) * ↑((k + α).choose α) -/ exact_mod_cast this.symm
  rw [TT_min, TT_min, min_comm, mul_sum, mul_sum]
  --> ⊢ ∑ i_1 ∈ range (min i j + 1), ww α j * (↑(j.choose i_1) * ↑((i + α).choose (i_1 + α)) * ((a / (1 + a)) ^ (j - i_1 + (i - i_1)) * (1 / (1 + a)) ^ (2 * i_1 + α + 1))) = ∑ i_1 ∈ range (min i j + 1), ww α i * (↑(i.choose i_1) * ↑((j + α).choose (i_1 + α)) * ((a / (1 + a)) ^ (i - i_1 + (j - i_1)) * (1 / (1 + a)) ^ (2 * i_1 + α + 1)))
  refine sum_congr rfl fun k _ => ?_
  --> k : ℕ;  x✝ : k ∈ range (min i j + 1)
  --> ⊢ ww α j * (↑(j.choose k) * ↑((i + α).choose (k + α)) * ((a / (1 + a)) ^ (j - k + (i - k)) * (1 / (1 + a)) ^ (2 * k + α + 1))) = ww α i * (↑(i.choose k) * ↑((j + α).choose (k + α)) * ((a / (1 + a)) ^ (i - k + (j - k)) * (1 / (1 + a)) ^ (2 * k + α + 1)))
  simp only [← mul_assoc, h]; /-> ⊢ ↑((j + α).choose (k + α)) * ww α k * ↑((i + α).choose (k + α)) * (a / (1 + a)) ^ (j - k + (i - k)) * (1 / (1 + a)) ^ (2 * k + α + 1) = ↑((i + α).choose (k + α)) * ww α k * ↑((j + α).choose (k + α)) * (a / (1 + a)) ^ (i - k + (j - k)) * (1 / (1 + a)) ^ (2 * k + α + 1) -/ ring

lemma KK_symm (d : ℝ) (α j i : ℕ) : ww α j * KK d α j i = ww α i * KK d α i j := by
  simp only [KK, ← integral_const_mul, TT_symm α j i]

lemma TT_sum (α j : ℕ) {t a : ℝ} (ht : |t| ≤ 1) (ha : 0 ≤ a) :
    HasSum (fun i => TT α j i a * t^i) (AA t a^(α+1) * phi t a^j) := by
  have h1 : 0 ≤ 1-t := by linarith [le_abs_self t]
  have hp : ‖a/(1+a)*t‖ < 1 := by
    rw [norm_mul, Real.norm_of_nonneg (by positivity)]
    --> ⊢ a / (1 + a) * ‖t‖ < 1
    exact (mul_le_of_le_one_right (by positivity) ht).trans_lt ((div_lt_one (by positivity)).2 (by linarith))
  have hA : AA t a = 1/(1+a) * (1/(1-a/(1+a)*t)) := by
    rw [one_div_mul_one_div, AA]; congr 1; field_simp; /-> ⊢ 1 + a * (1 - t) = 1 + a - a * t -/ ring
  have hφ : phi t a = 1/(1+a)*AA t a*t + a/(1+a) := by unfold phi AA; field_simp; /-> ⊢ (t + a * (1 - t)) * (1 + a) = t + a * (1 + a * (1 - t)) -/ ring
  rw [hφ, add_pow, mul_sum, hA]
  --> ⊢ HasSum (fun i => TT α j i a * t ^ i) (∑ i ∈ range (j + 1), (1 / (1 + a) * (1 / (1 - a / (1 + a) * t))) ^ (α + 1) * ((1 / (1 + a) * (1 / (1 + a) * (1 / (1 - a / (1 + a) * t))) * t) ^ i * (a / (1 + a)) ^ (j - i) * ↑(j.choose i)))
  simp only [TT, sum_mul]
  --> ⊢ HasSum (fun i => ∑ i_1 ∈ range (j + 1), ↑(j.choose i_1) * ↑((i + α).choose (i_1 + α)) * ((a / (1 + a)) ^ (j - i_1 + (i - i_1)) * (1 / (1 + a)) ^ (2 * i_1 + α + 1)) * t ^ i) …
  generalize a/(1+a) = p at *; generalize 1/(1+a) = q at *
  --> p : ℝ;  hp : ‖p * t‖ < 1;  q : ℝ;  hA : AA t a = q * (1 / (1 - p * t))
  --> hφ : phi t a = q * AA t a * t + p
  --> ⊢ HasSum (fun i => ∑ i_1 ∈ range (j + 1), … * (p ^ (j - i_1 + (i - i_1)) * q ^ (2 * i_1 + α + 1)) * t ^ i) (∑ i ∈ range (j + 1), (q * (1 / (1 - p * t))) ^ (α + 1) * ((q * (q * (1 / (1 - p * t))) * t) ^ i * p ^ (j - i) * ↑(j.choose i)))
  refine hasSum_sum fun k _ => ?_
  --> k : ℕ;  x✝ : k ∈ range (j + 1)
  --> ⊢ HasSum (fun i => ↑(j.choose k) * ↑((i + α).choose (k + α)) * (p ^ (j - k + (i - k)) * q ^ (2 * k + α + 1)) * t ^ i) ((q * (1 / (1 - p * t))) ^ (α + 1) * ((q * (q * (1 / (1 - p * t))) * t) ^ k * p ^ (j - k) * ↑(j.choose k)))
  rw [← hasSum_nat_add_iff' k, sum_eq_zero fun i hi => by
    --> i : ℕ;  hi : i ∈ range k
    --> ⊢ ↑(j.choose k) * ↑((i + α).choose (k + α)) * (p ^ (j - k + (i - k)) * q ^ (2 * k + α + 1)) * t ^ i = 0
    rw [Nat.choose_eq_zero_of_lt (show i+α < k+α by simpa using hi)]; /-> ⊢ ↑(j.choose k) * ↑0 * (p ^ (j - k + (i - k)) * q ^ (2 * k + α + 1)) * t ^ i = 0 -/ simp]
  --> ⊢ HasSum (fun n => ↑(j.choose k) * ↑((n + k + α).choose (k + α)) * (p ^ (j - k + (n + k - k)) * q ^ (2 * k + α + 1)) * t ^ (n + k)) ((q * (1 / (1 - p * t))) ^ (α + 1) * … - 0)
  have := (hasSum_choose_mul_geometric_of_norm_lt_one (k+α) hp).mul_left (j.choose k * p^(j-k) * q^(2*k+α+1) * t^k)
  --> this : HasSum (fun i => ↑(j.choose k) * p ^ (j - k) * q ^ (2 * k + α + 1) * t ^ k * (↑((i + (k + α)).choose (k + α)) * (p * t) ^ i)) (↑(j.choose k) * p ^ (j - k) * q ^ (2 * k + α + 1) * t ^ k * (1 / (1 - p * t) ^ (k + α + 1)))
  rw [← one_div_pow] at this
  --> this : HasSum … (… * (1 / (1 - p * t)) ^ (k + α + 1))
  generalize 1/(1-p*t) = w at *
  --> w : ℝ;  hA : AA t a = q * w;  this : HasSum … (… * w ^ (k + α + 1))
  --> ⊢ HasSum … ((q * w) ^ (α + 1) * ((q * (q * w) * t) ^ k * p ^ (j - k) * ↑(j.choose k)) - 0)
  convert this using 1
  --> ⊢ Real.instAddCommGroup.toAddCommMonoid = CommRing.toNonUnitalCommRing.toNonUnitalNonAssocCommRing.toNonUnitalNonAssocSemiring.toAddCommMonoid
  · rfl
  --> ⊢ … = fun i => ↑(j.choose k) * p ^ (j - k) * q ^ (2 * k + α + 1) * t ^ k * (↑((i + (k + α)).choose (k + α)) * (p * t) ^ i)
  · ext i; rw [Nat.add_sub_cancel, add_assoc i]; /-> i : ℕ  ⊢ ↑(j.choose k) * ↑((i + (k + α)).choose (k + α)) * (p ^ (j - k + i) * q ^ (2 * k + α + 1)) * t ^ (i + k) = … -/ ring
  --> ⊢ … - 0 = ↑(j.choose k) * p ^ (j - k) * q ^ (2 * k + α + 1) * t ^ k * w ^ (k + α + 1)
  · ring

lemma KK_sum (d : ℝ) (α j : ℕ) {t : ℝ} (ht : |t| ≤ 1) :
    HasSum (fun i => KK d α j i * t^i) (∫ a, AA t a^(α+1) * phi t a^j ∂mu d) := by
  have h1 : ∀ a, 0 ≤ a → HasSum (fun i => TT α j i a) 1 := fun a ha => by
    --> a : ℝ;  ha : 0 ≤ a  ⊢ HasSum (fun i => TT α j i a) 1
    simpa [AA, phi] using TT_sum α j (t := 1) (by simp) ha
  simp only [KK, ← integral_mul_const]
  --> ⊢ HasSum (fun i => ∫ (a : ℝ), TT α j i a * t ^ i ∂mu d) (∫ (a : ℝ), AA t a ^ (α + 1) * phi t a ^ j ∂mu d)
  refine hasSum_integral_of_dominated_convergence (TT α j) (fun i => ((TT_int d α j i).mul_const _).1)
    (fun i => mu_all fun a ha _ => ?_) (mu_all fun a ha _ => (h1 a ha).summable)
    ((integrable_const 1).congr (mu_all fun a ha _ => (h1 a ha).tsum_eq.symm)) (mu_all fun a ha _ => TT_sum α j ht ha)
  --> i : ℕ;  a : ℝ;  ha : 0 ≤ a;  x✝ : a ≤ 1 / 2  ⊢ ‖TT α j i a * t ^ i‖ ≤ TT α j i a
  rw [norm_mul, Real.norm_of_nonneg (TT_nonneg _ _ _ ha), norm_pow]
  --> ⊢ TT α j i a * ‖t‖ ^ i ≤ TT α j i a
  exact mul_le_of_le_one_right (TT_nonneg _ _ _ ha) (pow_le_one₀ (norm_nonneg _) ht)

lemma KK_total (d : ℝ) (α j : ℕ) : HasSum (KK d α j) (V0 d) := by
  simpa [AA, phi, V0] using KK_sum d α j (t := 1) (by simp)
lemma KK_partial (d : ℝ) (α j n : ℕ) : ∑ i ∈ range n, KK d α j i ≤ V0 d :=
  sum_le_hasSum _ (fun _ _ => KK_nonneg _ _ _ _) (KK_total d α j)

/-- The form of `H - E`; the electrons' relative angular momentum is `j + β`. -/
def Qf (d : ℝ) (α β : ℕ) (E : ℝ) (n : ℕ) (x y : ℕ → ℝ) : ℝ :=
  ∑ j ∈ range n, ww α j * x j * ((Vee (j+β) - E) * y j - 2 * ∑ i ∈ range n, KK d α j i * y i)

def SC (d E : ℝ) : Prop :=
  ∀ α β n x, (β = 0 ∨ β = α) → (∀ j, (j+β)%2 = 0 → x j = 0) → 0 ≤ Qf d α β E n x x

def HH (d : ℝ) (α β : ℕ) (E : ℝ) (j i : ℕ) : ℝ := ww α j * ((if j = i then Vee (j+β) - E else 0) - 2*KK d α j i)

lemma Qf_eq (d : ℝ) (α β : ℕ) (E : ℝ) (n : ℕ) (x y : ℕ → ℝ) :
    Qf d α β E n x y = ∑ j ∈ range n, ∑ i ∈ range n, x j * y i * HH d α β E j i := by
  refine sum_congr rfl fun j hj => ?_
  --> j : ℕ;  hj : j ∈ range n
  --> ⊢ ww α j * x j * ((Vee (j + β) - E) * y j - 2 * ∑ i ∈ range n, KK d α j i * y i) = …
  simp only [HH, mul_sub _ (ite _ _ _), mul_sub _ (_ * ite _ _ _), sum_sub_distrib]
  --> ⊢ … = ∑ x_1 ∈ range n, x j * y x_1 * (ww α j * if j = x_1 then Vee (j + β) - E else 0) - ∑ x_1 ∈ range n, x j * y x_1 * (ww α j * (2 * KK d α j x_1))
  rw [mul_sub]; congr 1
  --> ⊢ ww α j * x j * ((Vee (j + β) - E) * y j) = …
  · simp [mem_range.1 hj]; /-> ⊢ ww α j * x j * ((Vee (j + β) - E) * y j) = x j * y j * (ww α j * (Vee (j + β) - E)) -/ ring
  --> ⊢ ww α j * x j * (2 * ∑ i ∈ range n, KK d α j i * y i) = …
  · simp only [mul_sum]; /-> ⊢ ∑ i ∈ range n, ww α j * x j * (2 * (KK d α j i * y i)) = … -/ exact sum_congr rfl fun i _ => by ring

lemma HH_symm (d : ℝ) (α β : ℕ) (E : ℝ) (j i : ℕ) : HH d α β E j i = HH d α β E i j := by
  by_cases h : j = i
  --> h : j = i
  · rw [h]
  --> h : ¬j = i
  · simp only [HH, if_neg h, if_neg (Ne.symm h)]; /-> ⊢ ww α j * (0 - 2 * KK d α j i) = ww α i * (0 - 2 * KK d α i j) -/ linarith [KK_symm d α j i]

lemma Qf_shift (d : ℝ) (α β : ℕ) (E E' : ℝ) (n : ℕ) (x : ℕ → ℝ) :
    Qf d α β E n x x = Qf d α β E' n x x + (E'-E) * ∑ j ∈ range n, ww α j * x j^2 := by
  unfold Qf; rw [mul_sum, ← sum_add_distrib]; /-> ⊢ ∑ j ∈ range n, ww α j * x j * ((Vee (j + β) - E) * x j - 2 * ∑ i ∈ range n, KK d α j i * x i) = ∑ x_1 ∈ range n, (ww α x_1 * x x_1 * ((Vee (x_1 + β) - E') * x x_1 - 2 * ∑ i ∈ range n, KK d α x_1 i * x i) + (E' - E) * (ww α x_1 * x x_1 ^ 2)) -/ exact sum_congr rfl fun j _ => by ring

lemma Qf_mono {d E E' : ℝ} {α β n : ℕ} {x : ℕ → ℝ} (h : E ≤ E') (h' : 0 ≤ Qf d α β E' n x x) : 0 ≤ Qf d α β E n x x := by
  rw [Qf_shift d α β E E']
  --> ⊢ 0 ≤ Qf d α β E' n x x + (E' - E) * ∑ j ∈ range n, ww α j * x j ^ 2
  exact add_nonneg h' (mul_nonneg (by linarith) (sum_nonneg fun j _ => by have := ww_pos α j; /-> j : ℕ;  x✝ : j ∈ range n;  this : 0 < ww α j  ⊢ 0 ≤ ww α j * x j ^ 2 -/ positivity))

def PS (d : ℝ) (α : ℕ) (u : ℕ → ℝ) (j n : ℕ) : ℝ := 2 * ∑ i ∈ range n, KK d α j i * if (j+i)%2 = 0 then u i else 0

lemma barta {d E : ℝ} {α β : ℕ} (n : ℕ) {x : ℕ → ℝ} (u : ℕ → ℝ) (hx : ∀ j, (j+β)%2 = 0 → x j = 0)
    (hu : ∀ j, (j+β)%2 ≠ 0 → 0 ≤ u j) (h : ∀ j, x j ≠ 0 → 0 < u j ∧ PS d α u j n ≤ (Vee (j+β) - E) * u j) :
    0 ≤ Qf d α β E n x x := by
  let b : ℕ → ℕ → ℝ := fun j i => x j^2/u j * if (j+i)%2 = 0 then u i else 0
  have hb : ∀ j i, 0 ≤ b j i := fun j i => by
    --> j i : ℕ  ⊢ 0 ≤ b j i
    by_cases hj : x j = 0
    --> hj : x j = 0
    · simp [b, hj]
    --> hj : ¬x j = 0
    have := (h j hj).1
    --> this : 0 < u j
    have hp := mt (hx j) hj
    --> hp : ¬(j + β) % 2 = 0
    refine mul_nonneg (by positivity) ?_
    --> ⊢ 0 ≤ if (j + i) % 2 = 0 then u i else 0
    split_ifs; /-> h✝ : (j + i) % 2 = 0  ⊢ 0 ≤ u i -/ exacts [hu i (by omega), le_rfl]
  have h1 : ∀ j i, 2*(x j*x i) ≤ b j i + b i j := fun j i => by
    --> j i : ℕ  ⊢ 2 * (x j * x i) ≤ b j i + b i j
    by_cases h0 : x j * x i = 0
    --> h0 : x j * x i = 0
    · linarith [hb j i, hb i j]
    --> h0 : ¬x j * x i = 0
    obtain ⟨hj, hi⟩ := mul_ne_zero_iff.1 h0
    --> hj : x j ≠ 0;  hi : x i ≠ 0
    have := (h j hj).1; have := (h i hi).1; have := mt (hx j) hj; have := mt (hx i) hi
    --> this✝² : 0 < u j;  this✝¹ : 0 < u i;  this✝ : ¬(j + β) % 2 = 0;  this : ¬(i + β) % 2 = 0
    simp only [b]; rw [if_pos (by omega), if_pos (by omega), ← sub_nonneg]
    --> ⊢ 0 ≤ x j ^ 2 / u j * u i + x i ^ 2 / u i * u j - 2 * (x j * x i)
    convert (by positivity : 0 ≤ (x j*u i - x i*u j)^2/(u j*u i)) using 1
    --> ⊢ x j ^ 2 / u j * u i + x i ^ 2 / u i * u j - 2 * (x j * x i) = (x j * u i - x i * u j) ^ 2 / (u j * u i)
    field_simp; /-> ⊢ x j ^ 2 * u i ^ 2 + u j ^ 2 * x i ^ 2 - x j * u j * u i * x i * 2 = (x j * u i - u j * x i) ^ 2 -/ ring
  have h2 : ∑ j ∈ range n, ∑ i ∈ range n, ww α j*KK d α j i * (2*(x j*x i)) ≤ 2*∑ j ∈ range n, ∑ i ∈ range n, ww α j*KK d α j i * b j i := by
    rw [two_mul (∑ j ∈ range n, _)]; conv_rhs => arg 2; rw [sum_comm]
    --> ⊢ … ≤ … + ∑ y ∈ range n, ∑ x ∈ range n, ww α x * KK d α x y * b x y
    simp only [← sum_add_distrib]
    --> ⊢ … ≤ ∑ x ∈ range n, ∑ x_1 ∈ range n, (ww α x * KK d α x x_1 * b x x_1 + ww α x_1 * KK d α x_1 x * b x_1 x)
    refine sum_le_sum fun j _ => sum_le_sum fun i _ => ?_
    --> j : ℕ;  x✝¹ : j ∈ range n;  i : ℕ;  x✝ : i ∈ range n
    --> ⊢ ww α j * KK d α j i * (2 * (x j * x i)) ≤ ww α j * KK d α j i * b j i + ww α i * KK d α i j * b i j
    rw [KK_symm d α i j, ← mul_add]
    --> ⊢ ww α j * KK d α j i * (2 * (x j * x i)) ≤ ww α j * KK d α j i * (b j i + b i j)
    exact mul_le_mul_of_nonneg_left (h1 j i) (mul_nonneg (ww_pos _ _).le (KK_nonneg _ _ _ _))
  refine (sub_nonneg.2 h2).trans ?_
  --> ⊢ 2 * ∑ j ∈ range n, ∑ i ∈ range n, ww α j * KK d α j i * b j i - ∑ j ∈ range n, ∑ i ∈ range n, ww α j * KK d α j i * (2 * (x j * x i)) ≤ Qf d α β E n x x
  rw [mul_sum, ← sum_sub_distrib]
  --> ⊢ ∑ x_1 ∈ range n, (2 * ∑ i ∈ range n, ww α x_1 * KK d α x_1 i * b x_1 i - ∑ i ∈ range n, ww α x_1 * KK d α x_1 i * (2 * (x x_1 * x i))) ≤ Qf d α β E n x x
  refine sum_le_sum fun j _ => ?_
  --> j : ℕ;  x✝ : j ∈ range n
  --> ⊢ 2 * ∑ i ∈ range n, ww α j * KK d α j i * b j i - ∑ i ∈ range n, ww α j * KK d α j i * (2 * (x j * x i)) ≤ ww α j * x j * ((Vee (j + β) - E) * x j - 2 * ∑ i ∈ range n, KK d α j i * x i)
  by_cases hj : x j = 0
  --> hj : x j = 0
  · simp [b, hj]
  --> hj : ¬x j = 0
  obtain ⟨h3, h4⟩ := h j hj
  --> h3 : 0 < u j;  h4 : PS d α u j n ≤ (Vee (j + β) - E) * u j
  have hw := ww_pos α j
  --> hw : 0 < ww α j
  rw [mul_sub]
  --> ⊢ … ≤ ww α j * x j * ((Vee (j + β) - E) * x j) - ww α j * x j * (2 * ∑ i ∈ range n, KK d α j i * x i)
  refine sub_le_sub ?_ (le_of_eq (by simp only [mul_sum]; /-> ⊢ ∑ i ∈ range n, ww α j * x j * (2 * (KK d α j i * x i)) = … -/ exact sum_congr rfl fun i _ => by ring))
  --> ⊢ 2 * ∑ i ∈ range n, ww α j * KK d α j i * b j i ≤ ww α j * x j * ((Vee (j + β) - E) * x j)
  calc _ = ww α j*x j^2/u j * PS d α u j n := by simp only [PS, b, mul_sum]; /-> ⊢ ∑ i ∈ range n, 2 * (ww α j * KK d α j i * (x j ^ 2 / u j * if (j + i) % 2 = 0 then u i else 0)) = ∑ i ∈ range n, ww α j * x j ^ 2 / u j * (2 * (KK d α j i * if (j + i) % 2 = 0 then u i else 0)) -/ exact sum_congr rfl fun i _ => by ring
    _ ≤ ww α j*x j^2/u j * ((Vee (j+β) - E) * u j) := by gcongr
    _ = _ := by field_simp

lemma par_le (α j n : ℕ) {t a : ℝ} (h0 : 0 ≤ t) (h1 : t ≤ 1) (ha : 0 ≤ a) :
    2 * ∑ i ∈ range n, TT α j i a * (if (j+i)%2 = 0 then t^i else 0) ≤
      AA t a^(α+1) * phi t a^j + AA (-t) a^(α+1) * |phi (-t) a|^j := by
  have ht : |t| ≤ 1 := by rwa [abs_of_nonneg h0]
  have h := (TT_sum α j ht ha).add ((TT_sum α j (t := -t) (by simpa using ht) ha).mul_left ((-1)^j))
  --> h : HasSum (fun b => TT α j b a * t ^ b + (-1) ^ j * (TT α j b a * (-t) ^ b)) (AA t a ^ (α + 1) * phi t a ^ j + (-1) ^ j * (AA (-t) a ^ (α + 1) * phi (-t) a ^ j))
  have e : ∀ i, TT α j i a * t^i + (-1)^j * (TT α j i a * (-t)^i) = 2*(TT α j i a * (if (j+i)%2 = 0 then t^i else 0)) := fun i => by
    --> i : ℕ  ⊢ TT α j i a * t ^ i + (-1) ^ j * (TT α j i a * (-t) ^ i) = 2 * (TT α j i a * …)
    have := neg_one_pow_eq_pow_mod_two (R := ℝ) (n := j+i)
    --> this : (-1) ^ (j + i) = (-1) ^ ((j + i) % 2)
    rw [neg_pow t]
    --> ⊢ TT α j i a * t ^ i + (-1) ^ j * (TT α j i a * ((-1) ^ i * t ^ i)) = …
    rcases Nat.mod_two_eq_zero_or_one (j+i) with h | h <;> rw [h] at this <;> simp only [h, if_true, one_ne_zero, if_false] <;>
      linear_combination TT α j i a * t^i * this
  simp only [e] at h
  --> h : HasSum (fun b => 2 * (TT α j b a * if (j + b) % 2 = 0 then t ^ b else 0)) …
  rw [mul_sum]
  --> ⊢ ∑ i ∈ range n, 2 * (TT α j i a * …) ≤ …
  refine (sum_le_hasSum _ (fun i _ => ?_) h).trans ?_
  --> i : ℕ;  x✝ : i ∉ range n  ⊢ 0 ≤ 2 * (TT α j i a * if (j + i) % 2 = 0 then t ^ i else 0)
  · have := TT_nonneg α j i ha; /-> this : 0 ≤ TT α j i a -/ positivity
  --> ⊢ AA t a ^ (α + 1) * phi t a ^ j + (-1) ^ j * (AA (-t) a ^ (α + 1) * phi (-t) a ^ j) ≤ …
  · have : 0 ≤ AA (-t) a := by rw [AA, sub_neg_eq_add]; /-> ⊢ 0 ≤ 1 / (1 + a * (1 + t)) -/ positivity
    rw [mul_left_comm, ← mul_pow, neg_one_mul, ← abs_neg, ← abs_pow]
    --> ⊢ AA t a ^ (α + 1) * phi t a ^ j + AA (-t) a ^ (α + 1) * (-phi (-t) a) ^ j ≤ AA t a ^ (α + 1) * phi t a ^ j + AA (-t) a ^ (α + 1) * |(-phi (-t) a) ^ j|
    exact add_le_add le_rfl (mul_le_mul_of_nonneg_left (le_abs_self _) (by positivity))

lemma PS_le {d : ℝ} {α j n : ℕ} {u : ℕ → ℝ} (f : ℝ → ℝ) (hf : Integrable f (mu d))
    (h : ∀ a, 0 ≤ a → a ≤ 1/2 → 2 * ∑ i ∈ range n, TT α j i a * (if (j+i)%2 = 0 then u i else 0) ≤ f a) :
    PS d α u j n ≤ ∫ a, f a ∂mu d := by
  simp only [PS, KK, ← integral_mul_const]
  --> ⊢ 2 * ∑ i ∈ range n, ∫ (a : ℝ), TT α j i a * if (j + i) % 2 = 0 then u i else 0 ∂mu d ≤ ∫ (a : ℝ), f a ∂mu d
  rw [← integral_finsetSum _ fun i _ => (TT_int d α j i).mul_const _, ← integral_const_mul]
  --> ⊢ ∫ (a : ℝ), 2 * ∑ i ∈ range n, TT α j i a * if (j + i) % 2 = 0 then u i else 0 ∂mu d ≤ ∫ (a : ℝ), f a ∂mu d
  exact mu_mono ((integrable_finsetSum _ fun i _ => (TT_int d α j i).mul_const _).const_mul _) hf h

lemma AA_mem {t a : ℝ} (ht : t ≤ 1) (ha : 0 ≤ a) : 0 < AA t a ∧ AA t a ≤ 1 := by
  have : 0 ≤ a*(1-t) := mul_nonneg ha (by linarith)
  exact ⟨one_div_pos.2 (by linarith), (div_le_one (by linarith)).2 (by linarith)⟩

lemma phi_le {s t a : ℝ} (hs : |s| ≤ t) (ht : t ≤ 1) (h0 : 0 ≤ a) (h1 : a ≤ 1/2) : |phi s a| ≤ (1+t)/(3-t) := by
  obtain ⟨hs1, hs2⟩ := abs_le.1 hs
  --> hs1 : -t ≤ s;  hs2 : s ≤ t
  have h2 : 0 ≤ a*(1-s) := mul_nonneg h0 (by linarith)
  have h3 : a*(1-s) ≤ (1-s)/2 := by nlinarith
  unfold phi; generalize a*(1-s) = b at *
  --> b : ℝ;  h2 : 0 ≤ b;  h3 : b ≤ (1 - s) / 2  ⊢ |(s + b) / (1 + b)| ≤ (1 + t) / (3 - t)
  rw [abs_le, ← neg_div, div_le_div_iff₀ (by linarith) (by linarith), div_le_div_iff₀ (by linarith) (by linarith)]
  --> ⊢ -(1 + t) * (1 + b) ≤ (s + b) * (3 - t) ∧ (s + b) * (3 - t) ≤ (1 + t) * (1 + b)
  constructor <;> nlinarith

/-- An integral against `mu` is bounded by comparing integrands in the variable `v`. -/
lemma mu_le_v {d : ℝ} {f g : ℝ → ℝ} (hf : Measurable f) (h0 : ∀ a, 0 ≤ a → a ≤ 1/2 → 0 ≤ f a)
    (hg : Integrable g (volume.restrict (Set.Ioi 0))) (h : ∀ v, gw d v/(1+v^2) * f (av v) ≤ g v) :
    ∫ a, f a ∂mu d ≤ ∫ v in Set.Ioi 0, g v := by
  rw [mu_eq d hf]
  --> ⊢ ∫ (v : ℝ) in Set.Ioi 0, gw d v / (1 + v ^ 2) * f (av v) ≤ ∫ (v : ℝ) in Set.Ioi 0, g v
  refine integral_mono_of_nonneg (ae_of_all _ fun v => ?_) hg (ae_of_all _ h)
  --> v : ℝ  ⊢ 0 v ≤ (fun v => gw d v / (1 + v ^ 2) * f (av v)) v
  have := gw_pos d v
  --> this : 0 < gw d v
  exact mul_nonneg (by positivity) (h0 _ (av_mem v).1 (av_mem v).2)

/-- There is no bound state in the sectors where the hole has the larger quantum number. -/
lemma easy_sectors {d E : ℝ} (hE : E ≤ -V0 d) (α n : ℕ) {x : ℕ → ℝ} (hx : ∀ j, (j+0)%2 = 0 → x j = 0) :
    0 ≤ Qf d α 0 E n x x := by
  refine barta n (fun i => 1^i) hx (by simp) fun j _ => ⟨by simp, ?_⟩
  --> j : ℕ;  x✝ : x j ≠ 0  ⊢ PS d α (fun i => 1 ^ i) j n ≤ (Vee (j + 0) - E) * 1 ^ j
  have hi : Integrable (fun a => tau a^j/(1+2*a)) (mu d) := by unfold tau; /-> ⊢ Integrable (fun a => ((1 - 2 * a) / (1 + 2 * a)) ^ j / (1 + 2 * a)) (mu d) -/ mint
  refine (PS_le (fun a => 1 + tau a^j/(1+2*a)) ((integrable_const _).add hi) fun a h0 h1 =>
    (par_le α j n zero_le_one le_rfl h0).trans (add_le_add (by simp [AA, phi]) ?_)).trans ?_
  --> a : ℝ;  h0 : 0 ≤ a;  h1 : a ≤ 1 / 2
  --> ⊢ AA (-1) a ^ (α + 1) * |phi (-1) a| ^ j ≤ tau a ^ j / (1 + 2 * a)
  · have ht := (tau_mem h0 h1).1
    --> ht : 0 ≤ tau a
    have hA := AA_mem (t := -1) (by norm_num) h0
    --> hA : 0 < AA (-1) a ∧ AA (-1) a ≤ 1
    rw [show phi (-1) a = -tau a by unfold phi tau; ring_nf, abs_neg, abs_of_nonneg ht]
    --> ⊢ AA (-1) a ^ (α + 1) * tau a ^ j ≤ tau a ^ j / (1 + 2 * a)
    calc _ ≤ AA (-1) a * tau a^j := by gcongr; /-> ⊢ AA (-1) a ^ (α + 1) ≤ AA (-1) a -/ exact pow_le_of_le_one hA.1.le hA.2 (by omega)
      _ = _ := by unfold AA; /-> ⊢ 1 / (1 + a * (1 - -1)) * tau a ^ j = tau a ^ j / (1 + 2 * a) -/ ring_nf
  --> ⊢ ∫ (a : ℝ), 1 + tau a ^ j / (1 + 2 * a) ∂mu d ≤ (Vee (j + 0) - E) * 1 ^ j
  · have : ∫ a, tau a^j/(1+2*a) ∂mu d ≤ Vee j := by
      rw [(Vee_v j).2]
      --> ⊢ ∫ (a : ℝ), tau a ^ j / (1 + 2 * a) ∂mu d ≤ ∫ (v : ℝ) in Set.Ioi 0, gw 0 v * (1 / (1 + 2 * v ^ 2)) ^ (j + 1)
      refine mu_le_v (by unfold tau; fun_prop) (fun a h0 h1 => by have := (tau_mem h0 h1).1; positivity) (Vee_v j).1 fun v => ?_
      --> v : ℝ
      --> ⊢ gw d v / (1 + v ^ 2) * (tau (av v) ^ j / (1 + 2 * av v)) ≤ gw 0 v * (1 / (1 + 2 * v ^ 2)) ^ (j + 1)
      calc _ = gw d v * (1/(1+2*v^2))^(j+1) := by rw [tau_av, av_two, pow_succ _ j]; /-> ⊢ gw d v / (1 + v ^ 2) * ((1 / (1 + 2 * v ^ 2)) ^ j / ((1 + 2 * v ^ 2) / (1 + v ^ 2))) = gw d v * ((1 / (1 + 2 * v ^ 2)) ^ j * (1 / (1 + 2 * v ^ 2))) -/ field_simp
        _ ≤ _ := by rw [gw_zero]; gcongr; /-> ⊢ gw d v ≤ √(2 / Real.pi) -/ exact gw_le d v
    rw [integral_add (integrable_const _) hi, mu_const]; simp; /-> ⊢ V0 d + ∫ (a : ℝ), tau a ^ j / (1 + 2 * a) ∂mu d ≤ Vee j - E -/ linarith

end Trion
end

/-! The profile `ut j ~ 1/√j` is a supersolution at all large quantum numbers. -/
noncomputable section
namespace Trion
open MeasureTheory Finset Filter Topology

def ut (j : ℕ) : ℝ := ∫ y in (0:ℝ)..1, (1-y^2)^j
macro "cint" : tactic => `(tactic| (apply Continuous.intervalIntegrable; fun_prop (disch := intros; positivity)))

lemma ut_zero : ut 0 = 1 := by simp [ut]
lemma ut_succ (j : ℕ) : ut (j+1) = 2*(j+1)*ut j/(2*(j+1)+1) := by
  have := intervalIntegral.integral_eq_sub_of_hasDerivAt (a := 0) (b := 1) (f := fun y : ℝ => y*(1-y^2)^(j+1))
    (f' := fun y => (2*j+3)*(1-y^2)^(j+1) - (2*j+2)*(1-y^2)^j) (fun y _ =>
      ((hasDerivAt_id' y).fun_mul (((hasDerivAt_pow 2 y).const_sub 1).fun_pow (j+1))).congr_deriv (by simp; ring)) (by cint)
  --> this : ∫ (y : ℝ) in 0..1, (2 * ↑j + 3) * (1 - y ^ 2) ^ (j + 1) - (2 * ↑j + 2) * (1 - y ^ 2) ^ j = 1 * (1 - 1 ^ 2) ^ (j + 1) - 0 * (1 - 0 ^ 2) ^ (j + 1)
  rw [intervalIntegral.integral_sub (by cint) (by cint)] at this
  --> this : (∫ (x : ℝ) in 0..1, (2 * ↑j + 3) * (1 - x ^ 2) ^ (j + 1)) - ∫ (x : ℝ) in 0..1, (2 * ↑j + 2) * (1 - x ^ 2) ^ j = …
  simp at this
  --> this : ((2 * ↑j + 3) * ∫ (x : ℝ) in 0..1, (1 - x ^ 2) ^ (j + 1)) - (2 * ↑j + 2) * ∫ (x : ℝ) in 0..1, (1 - x ^ 2) ^ j = 0
  rw [eq_div_iff (by positivity)]; unfold ut; /-> ⊢ (∫ (y : ℝ) in 0..1, (1 - y ^ 2) ^ (j + 1)) * (2 * (↑j + 1) + 1) = 2 * (↑j + 1) * ∫ (y : ℝ) in 0..1, (1 - y ^ 2) ^ j -/ linarith

lemma ut_ge (j : ℕ) : 1 ≤ (j+1)*ut j := by
  induction j with
  --> ⊢ 1 ≤ (↑0 + 1) * ut 0
  | zero => simp [ut_zero]
  | succ j ih =>
    --> ih : 1 ≤ (↑j + 1) * ut j  ⊢ 1 ≤ (↑(j + 1) + 1) * ut (j + 1)
    rw [ut_succ, ← mul_div_assoc, le_div_iff₀ (by positivity)]; push_cast
    --> ⊢ 1 * (2 * (↑j + 1) + 1) ≤ (↑j + 1 + 1) * (2 * (↑j + 1) * ut j)
    nlinarith [(Nat.cast_nonneg j : (0:ℝ) ≤ j)]
lemma ut_pos (j : ℕ) : 0 < ut j := pos_of_mul_pos_right (one_pos.trans_le (ut_ge j)) (by positivity)

lemma smooth_part {α : ℕ} (hα : α ≠ 0) (j : ℕ) {a : ℝ} (ha : 0 ≤ a) (θ : ℝ) {l : ℝ} (hl : l = (α-1/2)/(2*j+3)) :
    ∫ y in (0:ℝ)..1, AA (1-y^2) a^(α+1) * phi (1-y^2) a^j ≤ ut j * (1 - (2*θ-θ^2)*l*a + 3*θ^2*l^2*a^2) := by
  obtain ⟨b, rfl⟩ := Nat.exists_eq_add_one_of_ne_zero hα
  --> b : ℕ;  hα : b + 1 ≠ 0;  hl : l = (↑(b + 1) - 1 / 2) / (2 * ↑j + 3)
  --> ⊢ ∫ (y : ℝ) in 0..1, AA (1 - y ^ 2) a ^ (b + 1 + 1) * phi (1 - y ^ 2) a ^ j ≤ …
  obtain ⟨k, hk⟩ : ∃ k : ℝ, k = a*(b+1/2) := ⟨_, rfl⟩
  have hk0 : 0 ≤ k := by rw [hk]; /-> ⊢ 0 ≤ a * (↑b + 1 / 2) -/ positivity
  let P : ℝ → ℝ := fun X => 1-2*θ*X+θ^2*X*(1+X)
  have hP : ∀ X, 0 ≤ X → 1/(1+X) ≤ P X := fun X hX => by
    --> X : ℝ;  hX : 0 ≤ X  ⊢ 1 / (1 + X) ≤ P X
    rw [div_le_iff₀ (by positivity)]; simp only [P]; /-> ⊢ 1 ≤ (1 - 2 * θ * X + θ ^ 2 * X * (1 + X)) * (1 + X) -/ nlinarith [mul_nonneg hX (sq_nonneg (θ*(1+X)-1))]
  let g : ℝ → ℝ := fun y => P (k*y^2) * (1-y^2)^j
  have hg : Continuous g := by fun_prop
  have hs : ∀ y : ℝ, 1 ≤ √(1+a*y^2) ∧ √(1+a*y^2)^2 = 1+a*y^2 := fun y =>
    ⟨Real.one_le_sqrt.2 (by nlinarith [sq_nonneg y]), Real.sq_sqrt (by positivity)⟩
  have sub := intervalIntegral.integral_comp_mul_deriv (a := 0) (b := 1) (f := fun y => y/√(1+a*y^2)) (f' := fun y => 1/√(1+a*y^2)^3) (g := g)
    (fun y _ => ((hasDerivAt_id' y).fun_div ((((hasDerivAt_pow 2 y).const_mul a).const_add 1).sqrt (by positivity)) (by positivity)).congr_deriv (by
      --> y : ℝ;  x✝ : y ∈ Set.uIcc 0 1
      --> ⊢ (1 * √(1 + a * y ^ 2) - y * (a * (↑2 * y ^ (2 - 1)) / (2 * √(1 + a * y ^ 2)))) / √(1 + a * y ^ 2) ^ 2 = 1 / √(1 + a * y ^ 2) ^ 3
      obtain ⟨h1, h2⟩ := hs y
      --> h1 : 1 ≤ √(1 + a * y ^ 2);  h2 : √(1 + a * y ^ 2) ^ 2 = 1 + a * y ^ 2
      generalize √(1+a*y^2) = s at *
      --> s : ℝ;  h1 : 1 ≤ s;  h2 : s ^ 2 = 1 + a * y ^ 2
      --> ⊢ (1 * s - y * (a * (↑2 * y ^ (2 - 1)) / (2 * s))) / s ^ 2 = 1 / s ^ 3
      simp; field_simp; linarith)) (by fun_prop (disch := intros; positivity)) hg
  --> sub : ∫ (x : ℝ) in 0..1, (g ∘ fun y => y / √(1 + a * y ^ 2)) x * (1 / √(1 + a * x ^ 2) ^ 3) = ∫ (x : ℝ) in 0 / √(1 + a * 0 ^ 2)..1 / √(1 + a * 1 ^ 2), g x
  simp only [AA, phi, sub_sub_cancel]
  --> ⊢ ∫ (y : ℝ) in 0..1, (1 / (1 + a * y ^ 2)) ^ (b + 1 + 1) * ((1 - y ^ 2 + a * y ^ 2) / (1 + a * y ^ 2)) ^ j ≤ …
  refine (intervalIntegral.integral_mono_on zero_le_one (by cint) (by cint) fun y hy => ?_).trans (sub.le.trans ?_)
  --> y : ℝ;  hy : y ∈ Set.Icc 0 1
  --> ⊢ … ≤ (g ∘ fun y => y / √(1 + a * y ^ 2)) y * (1 / √(1 + a * y ^ 2) ^ 3)
  · obtain ⟨h1, h2⟩ := hs y
    --> h1 : 1 ≤ √(1 + a * y ^ 2);  h2 : √(1 + a * y ^ 2) ^ 2 = 1 + a * y ^ 2
    simp only [Function.comp, g]
    --> ⊢ … ≤ P (k * (y / √(1 + a * y ^ 2)) ^ 2) * (1 - (y / √(1 + a * y ^ 2)) ^ 2) ^ j * (1 / √(1 + a * y ^ 2) ^ 3)
    generalize √(1+a*y^2) = s at *
    --> s : ℝ;  h1 : 1 ≤ s;  h2 : s ^ 2 = 1 + a * y ^ 2
    --> ⊢ … ≤ P (k * (y / s) ^ 2) * (1 - (y / s) ^ 2) ^ j * (1 / s ^ 3)
    have e1 : (1-y^2+a*y^2)/(1+a*y^2) = 1-(y/s)^2 := by rw [div_pow, h2]; field_simp; /-> ⊢ 1 - y ^ 2 + y ^ 2 * a = 1 + y ^ 2 * a - y ^ 2 -/ ring
    have e2 : 0 ≤ 1-(y/s)^2 := by rw [sub_nonneg]; /-> ⊢ (y / s) ^ 2 ≤ 1 -/ exact pow_le_one₀ (div_nonneg hy.1 (by linarith)) ((div_le_one (by linarith)).2 (hy.2.trans h1))
    rw [e1, ← h2, mul_right_comm]
    --> ⊢ (1 / s ^ 2) ^ (b + 1 + 1) * (1 - (y / s) ^ 2) ^ j ≤ P (k * (y / s) ^ 2) * (1 / s ^ 3) * (1 - (y / s) ^ 2) ^ j
    refine mul_le_mul_of_nonneg_right ?_ (by positivity)
    --> ⊢ (1 / s ^ 2) ^ (b + 1 + 1) ≤ P (k * (y / s) ^ 2) * (1 / s ^ 3)
    rw [show (1/s^2)^(b+1+1) = 1/s^(2*b+1) * (1/s^3) by ring]
    --> ⊢ 1 / s ^ (2 * b + 1) * (1 / s ^ 3) ≤ P (k * (y / s) ^ 2) * (1 / s ^ 3)
    refine mul_le_mul_of_nonneg_right (le_trans (one_div_le_one_div_of_le (by positivity) ?_) (hP _ (by positivity))) (by positivity)
    --> ⊢ 1 + k * (y / s) ^ 2 ≤ s ^ (2 * b + 1)
    have e3 := one_add_mul_sub_le_pow (a := s) (by linarith) (2*b+1)
    --> e3 : 1 + ↑(2 * b + 1) * (s - 1) ≤ s ^ (2 * b + 1)
    have e4 : a*(y/s)^2 ≤ 2*(s-1) := by
      rw [div_pow, ← mul_div_assoc, div_le_iff₀ (by positivity)]; /-> ⊢ a * y ^ 2 ≤ 2 * (s - 1) * s ^ 2 -/ nlinarith [mul_nonneg (sq_nonneg (s-1)) (by linarith : 0 ≤ 2*s+1)]
    push_cast at e3; rw [hk]
    --> e3 : 1 + (2 * ↑b + 1) * (s - 1) ≤ s ^ (2 * b + 1)
    --> ⊢ 1 + a * (↑b + 1 / 2) * (y / s) ^ 2 ≤ s ^ (2 * b + 1)
    nlinarith [mul_le_mul_of_nonneg_left e4 (by positivity : (0:ℝ) ≤ b+1/2)]
  --> ⊢ ∫ (x : ℝ) in 0 / √(1 + a * 0 ^ 2)..1 / √(1 + a * 1 ^ 2), g x ≤ …
  · refine (intervalIntegral.integral_mono_interval (c := 0) (d := 1) (by simp) (by simp) ((div_le_one (by positivity)).2 (hs 1).1)
      (ae_restrict_of_forall_mem measurableSet_Ioc fun y hy => ?_) (hg.intervalIntegrable _ _)).trans ?_
    --> y : ℝ;  hy : y ∈ Set.Ioc 0 1  ⊢ 0 y ≤ g y
    · exact mul_nonneg (le_trans (by positivity) (hP _ (by positivity))) (pow_nonneg (by nlinarith [hy.1, hy.2]) _)
    --> ⊢ ∫ (x : ℝ) in 0..1, g x ≤ ut j * (1 - (2 * θ - θ ^ 2) * l * a + 3 * θ ^ 2 * l ^ 2 * a ^ 2)
    have e : ∀ y, g y = (1-(2*θ-θ^2)*k+θ^2*k^2)*(1-y^2)^j + ((2*θ-θ^2)*k-2*θ^2*k^2)*(1-y^2)^(j+1) + θ^2*k^2*(1-y^2)^(j+1+1) := fun y => by
      --> y : ℝ
      --> ⊢ g y = (1 - (2 * θ - θ ^ 2) * k + θ ^ 2 * k ^ 2) * (1 - y ^ 2) ^ j + ((2 * θ - θ ^ 2) * k - 2 * θ ^ 2 * k ^ 2) * (1 - y ^ 2) ^ (j + 1) + θ ^ 2 * k ^ 2 * (1 - y ^ 2) ^ (j + 1 + 1)
      simp only [g, P]; /-> ⊢ (1 - 2 * θ * (k * y ^ 2) + θ ^ 2 * (k * y ^ 2) * (1 + k * y ^ 2)) * (1 - y ^ 2) ^ j = … -/ ring
    simp only [e]
    --> ⊢ ∫ (x : ℝ) in 0..1, (1 - (2 * θ - θ ^ 2) * k + θ ^ 2 * k ^ 2) * (1 - x ^ 2) ^ j + ((2 * θ - θ ^ 2) * k - 2 * θ ^ 2 * k ^ 2) * (1 - x ^ 2) ^ (j + 1) + θ ^ 2 * k ^ 2 * (1 - x ^ 2) ^ (j + 1 + 1) ≤ …
    rw [intervalIntegral.integral_add (by cint) (by cint), intervalIntegral.integral_add (by cint) (by cint)]
    --> ⊢ ((∫ (x : ℝ) in 0..1, …) + ∫ (x : ℝ) in 0..1, …) + ∫ (x : ℝ) in 0..1, … ≤ …
    simp only [intervalIntegral.integral_const_mul]
    --> ⊢ ((… * ∫ (x : ℝ) in 0..1, (1 - x ^ 2) ^ j) + … * ∫ (x : ℝ) in 0..1, (1 - x ^ 2) ^ (j + 1)) + θ ^ 2 * k ^ 2 * ∫ (x : ℝ) in 0..1, (1 - x ^ 2) ^ (j + 1 + 1) ≤ …
    change _*ut j + _*ut (j+1) + _*ut (j+1+1) ≤ _
    --> ⊢ … * ut j + … * ut (j + 1) + θ ^ 2 * k ^ 2 * ut (j + 1 + 1) ≤ …
    have := ut_pos j
    --> this : 0 < ut j
    rw [← sub_nonneg]
    --> ⊢ 0 ≤ … - ((1 - (2 * θ - θ ^ 2) * k + θ ^ 2 * k ^ 2) * ut j + ((2 * θ - θ ^ 2) * k - 2 * θ ^ 2 * k ^ 2) * ut (j + 1) + θ ^ 2 * k ^ 2 * ut (j + 1 + 1))
    convert (by positivity : 0 ≤ ut j*6*θ^2*k^2/((2*j+3)^2*(2*j+5))) using 1
    --> ⊢ … = ut j * 6 * θ ^ 2 * k ^ 2 / ((2 * ↑j + 3) ^ 2 * (2 * ↑j + 5))
    rw [ut_succ, ut_succ, hl, hk]; push_cast; rw [ut_succ]; field_simp; ring

lemma T_ut {α : ℕ} (hα : α ≠ 0) (j n : ℕ) {a : ℝ} (h0 : 0 ≤ a) (h1 : a ≤ 1/2) (θ : ℝ) {l : ℝ} (hl : l = (α-1/2)/(2*j+3)) :
    2 * ∑ i ∈ range n, TT α j i a * (if (j+i)%2 = 0 then ut i else 0) ≤
      ut j * (1 - (2*θ-θ^2)*l*a + 3*θ^2*l^2*a^2) + ((1/(1+a))^(α+1)*tau a^j*ut j + (1/(1+a))^(α+1)*(1/3)^j) := by
  have e : 2 * ∑ i ∈ range n, TT α j i a * (if (j+i)%2 = 0 then ut i else 0) =
      ∫ y in (0:ℝ)..1, 2 * ∑ i ∈ range n, TT α j i a * ((if (j+i)%2 = 0 then 1 else 0) * (1-y^2)^i) := by
    rw [intervalIntegral.integral_const_mul, intervalIntegral.integral_finsetSum fun i _ => by cint]
    --> ⊢ … = 2 * ∑ i ∈ range n, ∫ (x : ℝ) in 0..1, TT α j i a * ((if (j + i) % 2 = 0 then 1 else 0) * (1 - x ^ 2) ^ i)
    simp only [intervalIntegral.integral_const_mul]; /-> ⊢ … = 2 * ∑ x ∈ range n, TT α j x a * ((if (j + x) % 2 = 0 then 1 else 0) * ∫ (x_1 : ℝ) in 0..1, (1 - x_1 ^ 2) ^ x) -/ simp [ut]
  have hi : IntervalIntegrable (fun y => AA (1-y^2) a^(α+1) * phi (1-y^2) a^j) volume 0 1 := by
    simp only [AA, phi, sub_sub_cancel]; /-> ⊢ IntervalIntegrable (fun y => (1 / (1 + a * y ^ 2)) ^ (α + 1) * ((1 - y ^ 2 + a * y ^ 2) / (1 + a * y ^ 2)) ^ j) volume 0 1 -/ cint
  rw [e]
  --> ⊢ ∫ (y : ℝ) in 0..1, 2 * ∑ i ∈ range n, TT α j i a * ((if (j + i) % 2 = 0 then 1 else 0) * (1 - y ^ 2) ^ i) ≤ …
  refine (intervalIntegral.integral_mono_on (g := fun y => AA (1-y^2) a^(α+1) * phi (1-y^2) a^j +
    ((1/(1+a))^(α+1)*tau a^j*(1-y^2)^j + (1/(1+a))^(α+1)*(1/3)^j)) zero_le_one (by cint) (hi.add (by cint)) fun y hy => ?_).trans ?_
  --> y : ℝ;  hy : y ∈ Set.Icc 0 1
  --> ⊢ … ≤ AA (1 - y ^ 2) a ^ (α + 1) * phi (1 - y ^ 2) a ^ j + ((1 / (1 + a)) ^ (α + 1) * tau a ^ j * (1 - y ^ 2) ^ j + …)
  · have t0 : 0 ≤ 1-y^2 := by nlinarith [hy.1, hy.2]
    have t1 : 1-y^2 ≤ 1 := by nlinarith
    simp only [ite_mul, one_mul, zero_mul]
    --> ⊢ (2 * ∑ x ∈ range n, TT α j x a * if (j + x) % 2 = 0 then (1 - y ^ 2) ^ x else 0) ≤ …
    generalize 1-y^2 = t at *
    --> t : ℝ;  t0 : 0 ≤ t;  t1 : t ≤ 1
    --> ⊢ (2 * ∑ x ∈ range n, TT α j x a * if (j + x) % 2 = 0 then t ^ x else 0) ≤ AA t a ^ (α + 1) * phi t a ^ j + ((1 / (1 + a)) ^ (α + 1) * tau a ^ j * t ^ j + …)
    refine (par_le α j n t0 t1 h0).trans (add_le_add le_rfl ?_)
    --> ⊢ AA (-t) a ^ (α + 1) * |phi (-t) a| ^ j ≤ … + …
    have ht := (tau_mem h0 h1).1
    --> ht : 0 ≤ tau a
    rw [mul_assoc, ← mul_add, ← mul_pow, AA, phi, sub_neg_eq_add]
    --> ⊢ (1 / (1 + a * (1 + t))) ^ (α + 1) * |(-t + a * (1 + t)) / (1 + a * (1 + t))| ^ j ≤ (1 / (1 + a)) ^ (α + 1) * ((tau a * t) ^ j + (1 / 3) ^ j)
    refine mul_le_mul (by gcongr; nlinarith) ?_ (by positivity) (by positivity)
    --> ⊢ |(-t + a * (1 + t)) / (1 + a * (1 + t))| ^ j ≤ (tau a * t) ^ j + (1 / 3) ^ j
    rcases abs_choice ((-t+a*(1+t))/(1+a*(1+t))) with h | h
    --> h : |(-t + a * (1 + t)) / (1 + a * (1 + t))| = (-t + a * (1 + t)) / (1 + a * (1 + t))
    · refine le_add_of_nonneg_of_le (by positivity) (pow_le_pow_left₀ (abs_nonneg _) ?_ _)
      --> ⊢ |(-t + a * (1 + t)) / (1 + a * (1 + t))| ≤ 1 / 3
      rw [h, div_le_iff₀ (by positivity)]; /-> ⊢ -t + a * (1 + t) ≤ 1 / 3 * (1 + a * (1 + t)) -/ nlinarith
    --> h : |(-t + a * (1 + t)) / (1 + a * (1 + t))| = -((-t + a * (1 + t)) / (1 + a * (1 + t)))
    · refine le_add_of_le_of_nonneg (pow_le_pow_left₀ (abs_nonneg _) ?_ _) (by positivity)
      --> ⊢ |(-t + a * (1 + t)) / (1 + a * (1 + t))| ≤ tau a * t
      rw [h, ← neg_div, tau, div_mul_eq_mul_div, div_le_div_iff₀ (by positivity) (by positivity)]
      --> ⊢ -(-t + a * (1 + t)) * (1 + 2 * a) ≤ (1 - 2 * a) * t * (1 + a * (1 + t))
      nlinarith [mul_nonneg h0 (sq_nonneg (1-t)), mul_nonneg (sq_nonneg a) (by nlinarith : 0 ≤ 1-t^2)]
  --> ⊢ ∫ (u : ℝ) in 0..1, AA (1 - u ^ 2) a ^ (α + 1) * phi (1 - u ^ 2) a ^ j + ((1 / (1 + a)) ^ (α + 1) * tau a ^ j * (1 - u ^ 2) ^ j + …) ≤ ut j * (1 - (2 * θ - θ ^ 2) * l * a + 3 * θ ^ 2 * l ^ 2 * a ^ 2) + ((1 / (1 + a)) ^ (α + 1) * tau a ^ j * ut j + (1 / (1 + a)) ^ (α + 1) * (1 / 3) ^ j)
  · rw [intervalIntegral.integral_add hi (by cint), intervalIntegral.integral_add (by cint) (by cint), intervalIntegral.integral_const_mul]
    --> ⊢ (∫ (x : ℝ) in 0..1, AA (1 - x ^ 2) a ^ (α + 1) * phi (1 - x ^ 2) a ^ j) + (((1 / (1 + a)) ^ (α + 1) * tau a ^ j * ∫ (x : ℝ) in 0..1, (1 - x ^ 2) ^ j) + ∫ (x : ℝ) in 0..1, …) ≤ …
    exact add_le_add (smooth_part hα j h0 θ hl) (by simp [ut])

def mom (d : ℝ) (n : ℕ) : ℝ := ∫ a, (1/(1+a))^(n+1) ∂mu d
def LL (d : ℝ) (α j : ℕ) : ℝ := ∫ a, (1/(1+a))^(α+1)*tau a^j ∂mu d
def gain (m1 m2 : ℝ) (α j : ℕ) : ℝ := m1^2*(α-1/2)/(m1*(2*j+3)+3*m2*(α-1/2))
def decay (j : ℕ) : ℝ := (j+1)*(3/5)^j

lemma mom_nonneg (d : ℝ) (n : ℕ) : 0 ≤ mom d n :=
  integral_nonneg_of_ae (mu_all fun a h0 _ => by simp only [Pi.zero_apply]; /-> ⊢ 0 ≤ (1 / (1 + a)) ^ (n + 1) -/ positivity)
lemma mom_anti (d : ℝ) : Antitone (mom d) := fun m n h => mu_mono (by mint) (by mint) fun a h0 _ =>
  pow_le_pow_of_le_one (by positivity) ((div_le_one (by positivity)).2 (by linarith)) (by omega)
lemma mom_le (d : ℝ) (n : ℕ) : mom d n ≤ V0 d := by
  rw [← mul_one (V0 d), ← mu_const]
  --> ⊢ mom d n ≤ ∫ (x : ℝ), 1 ∂mu d
  exact mu_mono (by mint) (by mint) fun a h0 _ => pow_le_one₀ (by positivity) ((div_le_one (by positivity)).2 (by linarith))

lemma kappa_ge {α : ℕ} (hα : α ≠ 0) : (1/2:ℝ) ≤ α-1/2 := by
  have : (1:ℝ) ≤ α := by exact_mod_cast Nat.pos_of_ne_zero hα
  linarith

lemma PS_crude {d m1 m2 C : ℝ} (e1 : m1 = ∫ a, a ∂mu d) (e2 : m2 = ∫ a, a^2 ∂mu d) (p1 : 0 < m1) (p2 : 0 < m2)
    {α : ℕ} (hα : α ≠ 0) (j n : ℕ) {u : ℕ → ℝ} (hC : 0 ≤ C) (hu : ∀ i, u i ≤ ut i + C*(1/2)^i) :
    PS d α u j n ≤ (V0 d - gain m1 m2 α j + LL d α j + (mom d α + 2*C*V0 d)*decay j) * ut j := by
  have h1 : PS d α u j n ≤ PS d α ut j n + C*PS d α (fun i => (1/2)^i) j n := by
    simp only [PS, mul_sum, ← sum_add_distrib]
    --> ⊢ ∑ i ∈ range n, 2 * (KK d α j i * if (j + i) % 2 = 0 then u i else 0) ≤ ∑ x ∈ range n, (2 * (KK d α j x * if (j + x) % 2 = 0 then ut x else 0) + C * (2 * (KK d α j x * if (j + x) % 2 = 0 then (1 / 2) ^ x else 0)))
    refine sum_le_sum fun i _ => ?_
    --> i : ℕ;  x✝ : i ∈ range n
    --> ⊢ … ≤ 2 * (KK d α j i * if (j + i) % 2 = 0 then ut i else 0) + C * (2 * (KK d α j i * if (j + i) % 2 = 0 then (1 / 2) ^ i else 0))
    split_ifs
    --> h✝ : (j + i) % 2 = 0
    --> ⊢ 2 * (KK d α j i * u i) ≤ 2 * (KK d α j i * ut i) + C * (2 * (KK d α j i * (1 / 2) ^ i))
    · nlinarith [KK_nonneg d α j i, hu i]
    --> h✝ : ¬(j + i) % 2 = 0  ⊢ 2 * (KK d α j i * 0) ≤ 2 * (KK d α j i * 0) + C * (2 * (KK d α j i * 0))
    · simp
  have h2 : PS d α (fun i => (1/2)^i) j n ≤ V0 d * ((3/5)^j+(3/5)^j) := by
    rw [← mu_const]
    --> ⊢ PS d α (fun i => (1 / 2) ^ i) j n ≤ ∫ (x : ℝ), (3 / 5) ^ j + (3 / 5) ^ j ∂mu d
    refine PS_le _ (integrable_const _) fun a h0 h1 => (par_le α j n (by norm_num) (by norm_num) h0).trans ?_
    --> a : ℝ;  h0 : 0 ≤ a;  h1 : a ≤ 1 / 2
    --> ⊢ AA (1 / 2) a ^ (α + 1) * phi (1 / 2) a ^ j + AA (-(1 / 2)) a ^ (α + 1) * |phi (-(1 / 2)) a| ^ j ≤ (3 / 5) ^ j + (3 / 5) ^ j
    have k : ∀ s : ℝ, |s| ≤ 1/2 → AA s a^(α+1) * |phi s a|^j ≤ (3/5)^j := fun s hs => by
      --> s : ℝ;  hs : |s| ≤ 1 / 2  ⊢ AA s a ^ (α + 1) * |phi s a| ^ j ≤ (3 / 5) ^ j
      have hA := AA_mem (t := s) (by linarith [le_abs_self s]) h0
      --> hA : 0 < AA s a ∧ AA s a ≤ 1
      refine (mul_le_of_le_one_left (by positivity) (pow_le_one₀ hA.1.le hA.2)).trans ?_
      --> ⊢ |phi s a| ^ j ≤ (3 / 5) ^ j
      gcongr; /-> ⊢ |phi s a| ≤ 3 / 5 -/ exact (phi_le hs (by norm_num) h0 h1).trans (by norm_num)
    refine add_le_add ?_ (k _ (by norm_num))
    --> ⊢ AA (1 / 2) a ^ (α + 1) * phi (1 / 2) a ^ j ≤ (3 / 5) ^ j
    rw [← abs_of_nonneg (a := phi _ a) (by unfold phi; norm_num; positivity)]; /-> ⊢ AA (1 / 2) a ^ (α + 1) * |phi (1 / 2) a| ^ j ≤ (3 / 5) ^ j -/ exact k _ (by norm_num)
  have hκ := kappa_ge hα
  --> hκ : 1 / 2 ≤ ↑α - 1 / 2
  have h3 : PS d α ut j n ≤ (V0 d - gain m1 m2 α j + LL d α j) * ut j + mom d α * (1/3)^j := by
    obtain ⟨l, hl⟩ : ∃ l : ℝ, l = (α-1/2)/(2*j+3) := ⟨_, rfl⟩
    obtain ⟨θ, hθ⟩ : ∃ θ, θ = m1/(m1+3*l*m2) := ⟨_, rfl⟩
    refine (PS_le _ (by unfold tau; mint) fun a h0 h1 => T_ut hα j n h0 h1 θ hl).trans (le_of_eq ?_)
    --> ⊢ ∫ (a : ℝ), ut j * (1 - (2 * θ - θ ^ 2) * l * a + 3 * θ ^ 2 * l ^ 2 * a ^ 2) + ((1 / (1 + a)) ^ (α + 1) * tau a ^ j * ut j + (1 / (1 + a)) ^ (α + 1) * (1 / 3) ^ j) ∂mu d = …
    rw [integral_add (by mint) (by unfold tau; mint), integral_add (by unfold tau; mint) (by mint), integral_const_mul,
      integral_add (by mint) (by mint), integral_sub (by mint) (by mint), integral_const_mul, integral_const_mul,
      integral_mul_const, integral_mul_const, mu_const, ← e1, ← e2]
    --> ⊢ ut j * (V0 d * 1 - (2 * θ - θ ^ 2) * l * m1 + 3 * θ ^ 2 * l ^ 2 * m2) + ((∫ (a : ℝ), (1 / (1 + a)) ^ (α + 1) * tau a ^ j ∂mu d) * ut j + (∫ (a : ℝ), (1 / (1 + a)) ^ (α + 1) ∂mu d) * (1 / 3) ^ j) = …
    have : gain m1 m2 α j = (2*θ-θ^2)*l*m1 - 3*θ^2*l^2*m2 := by
      rw [gain, hθ, hl]; generalize (α:ℝ)-1/2 = k at *; field_simp; /-> k : ℝ;  hκ : 1 / 2 ≤ k;  hl : l = k / (2 * ↑j + 3)  ⊢ m1 * (2 * ↑j + 3) + k * 3 * m2 = 2 * (m1 * (2 * ↑j + 3) + k * 3 * m2) - m1 * (2 * ↑j + 3) - k * 3 * m2 -/ ring
    rw [this, LL, mom]; /-> ⊢ … = (V0 d - ((2 * θ - θ ^ 2) * l * m1 - 3 * θ ^ 2 * l ^ 2 * m2) + ∫ (a : ℝ), (1 / (1 + a)) ^ (α + 1) * tau a ^ j ∂mu d) * ut j + (∫ (a : ℝ), (1 / (1 + a)) ^ (α + 1) ∂mu d) * (1 / 3) ^ j -/ ring
  have h4 : (1/3:ℝ)^j ≤ (3/5)^j := pow_le_pow_left₀ (by norm_num) (by norm_num) _
  have := mom_nonneg d α; have := V0_nonneg d
  --> this✝ : 0 ≤ mom d α;  this : 0 ≤ V0 d
  have h5 := mul_le_mul_of_nonneg_left (ut_ge j) (by positivity : 0 ≤ (mom d α + 2*C*V0 d)*(3/5)^j)
  --> h5 : (mom d α + 2 * C * V0 d) * (3 / 5) ^ j * 1 ≤ (mom d α + 2 * C * V0 d) * (3 / 5) ^ j * ((↑j + 1) * ut j)
  unfold decay
  --> ⊢ PS d α u j n ≤ (V0 d - gain m1 m2 α j + LL d α j + (mom d α + 2 * C * V0 d) * ((↑j + 1) * (3 / 5) ^ j)) * ut j
  linarith [mul_le_mul_of_nonneg_left h2 hC, mul_le_mul_of_nonneg_left h4 (mom_nonneg d α)]

lemma LL_le_mom (d : ℝ) (α j : ℕ) : LL d α j ≤ mom d (4*j+α) := mu_mono (by unfold tau; mint) (by mint) fun a h0 h1 => by
  --> ⊢ (1 / (1 + a)) ^ (α + 1) * tau a ^ j ≤ (1 / (1 + a)) ^ (4 * j + α + 1)
  have ht := (tau_mem h0 h1).1
  --> ht : 0 ≤ tau a
  rw [show 4*j+α+1 = (α+1)+4*j by ring, pow_add _ (α+1), pow_mul]
  --> ⊢ (1 / (1 + a)) ^ (α + 1) * tau a ^ j ≤ (1 / (1 + a)) ^ (α + 1) * ((1 / (1 + a)) ^ 4) ^ j
  gcongr
  --> ⊢ tau a ≤ (1 / (1 + a)) ^ 4
  rw [tau, one_div_pow, div_le_div_iff₀ (by positivity) (by positivity)]
  --> ⊢ (1 - 2 * a) * (1 + a) ^ 4 ≤ 1 * (1 + 2 * a)
  linarith [pow_nonneg h0 2, pow_nonneg h0 3, pow_nonneg h0 4, pow_nonneg h0 5]

lemma LL_le_v {d : ℝ} {α j : ℕ} {g : ℝ → ℝ} (hg : Integrable g (volume.restrict (Set.Ioi 0)))
    (h : ∀ v X, X = Real.exp (-(d^2/2)*v^2) * (1/(1+av v))^(α+1)/(1+v^2) → X ≤ 1 → gw 0 v * (1/(1+2*v^2))^j * X ≤ g v) :
    LL d α j ≤ ∫ v in Set.Ioi 0, g v := by
  refine mu_le_v (by unfold tau; fun_prop) (fun a h0 h1 => by have := (tau_mem h0 h1).1; positivity) hg fun v =>
    le_trans (le_of_eq ?_) (h v _ rfl ?_)
  --> v : ℝ
  --> ⊢ gw d v / (1 + v ^ 2) * ((1 / (1 + av v)) ^ (α + 1) * tau (av v) ^ j) = gw 0 v * (1 / (1 + 2 * v ^ 2)) ^ j * (Real.exp (-(d ^ 2 / 2) * v ^ 2) * (1 / (1 + av v)) ^ (α + 1) / (1 + v ^ 2))
  · rw [tau_av, gw_zero, gw]; /-> ⊢ √(2 / Real.pi) * Real.exp (-(d ^ 2 / 2) * v ^ 2) / (1 + v ^ 2) * ((1 / (1 + av v)) ^ (α + 1) * (1 / (1 + 2 * v ^ 2)) ^ j) = √(2 / Real.pi) * (1 / (1 + 2 * v ^ 2)) ^ j * … -/ ring
  --> v : ℝ  ⊢ Real.exp (-(d ^ 2 / 2) * v ^ 2) * (1 / (1 + av v)) ^ (α + 1) / (1 + v ^ 2) ≤ 1
  · have := (av_mem v).1
    --> this : 0 ≤ av v
    rw [div_le_one (by positivity)]
    --> ⊢ Real.exp (-(d ^ 2 / 2) * v ^ 2) * (1 / (1 + av v)) ^ (α + 1) ≤ 1 + v ^ 2
    refine (mul_le_one₀ (Real.exp_le_one_iff.2 (by nlinarith [sq_nonneg (d*v)])) (by positivity)
      (pow_le_one₀ (by positivity) ((div_le_one (by positivity)).2 (by linarith)))).trans (by nlinarith)

lemma LL_le_1 (d : ℝ) (α j : ℕ) : LL d α (j+1) ≤ Vee j := by
  rw [(Vee_v j).2]
  --> ⊢ LL d α (j + 1) ≤ ∫ (v : ℝ) in Set.Ioi 0, gw 0 v * (1 / (1 + 2 * v ^ 2)) ^ (j + 1)
  exact LL_le_v (Vee_v j).1 fun v X _ h => mul_le_of_le_one_right (by have := gw_pos 0 v; positivity) h

lemma LL_le_2 (d : ℝ) (α j : ℕ) {c : ℝ} (h0 : 0 ≤ c) (hc : 3/2*α+1/2-d^2/2 ≤ c) :
    LL d α (j+2) ≤ Vee (j+2+α) + c/2*(Vee j - Vee (j+1)) := by
  have i1 := ((Vee_v j).1.sub (Vee_v (j+1)).1).const_mul (c/2)
  --> i1 : Integrable (fun x => c / 2 * ((fun v => gw 0 v * (1 / (1 + 2 * v ^ 2)) ^ (j + 1)) - fun v => gw 0 v * (1 / (1 + 2 * v ^ 2)) ^ (j + 1 + 1)) x) (volume.restrict (Set.Ioi 0))
  rw [(Vee_v j).2, (Vee_v (j+1)).2, (Vee_v (j+2+α)).2, ← integral_sub' (Vee_v j).1 (Vee_v (j+1)).1, ← integral_const_mul,
    ← integral_add' (Vee_v _).1 i1]
  --> ⊢ LL d α (j + 2) ≤ ∫ (a : ℝ) in Set.Ioi 0, ((fun v => gw 0 v * (1 / (1 + 2 * v ^ 2)) ^ (j + 2 + α + 1)) + fun x => c / 2 * ((fun v => gw 0 v * (1 / (1 + 2 * v ^ 2)) ^ (j + 1)) - fun v => gw 0 v * (1 / (1 + 2 * v ^ 2)) ^ (j + 1 + 1)) x) a
  refine LL_le_v ((Vee_v _).1.add i1) fun v X hX h => ?_
  --> v X : ℝ;  hX : X = Real.exp (-(d ^ 2 / 2) * v ^ 2) * (1 / (1 + av v)) ^ (α + 1) / (1 + v ^ 2)
  --> h : X ≤ 1  ⊢ gw 0 v * (1 / (1 + 2 * v ^ 2)) ^ (j + 2) * X ≤ … v
  have := (av_mem v).1
  --> this : 0 ≤ av v
  have X0 : 0 ≤ X := by rw [hX]; /-> ⊢ 0 ≤ Real.exp (-(d ^ 2 / 2) * v ^ 2) * (1 / (1 + av v)) ^ (α + 1) / (1 + v ^ 2) -/ positivity
  have k1 : 1/(1+av v) ≤ 1/(1+2*v^2) * Real.exp (3/2*v^2) := by
    refine le_trans ?_ (mul_le_mul_of_nonneg_left (Real.add_one_le_exp _) (by positivity))
    --> ⊢ 1 / (1 + av v) ≤ 1 / (1 + 2 * v ^ 2) * (3 / 2 * v ^ 2 + 1)
    unfold av; field_simp; /-> ⊢ 2 ^ 2 * (1 + v ^ 2) * (1 + v ^ 2 * 2) ≤ (2 * (1 + v ^ 2) + v ^ 2) * (v ^ 2 * 3 + 2) -/ nlinarith [sq_nonneg (v^2)]
  have k2 : 1/(1+av v)/(1+v^2) ≤ 1/(1+2*v^2) * Real.exp (1/2*v^2) := by
    refine le_trans ?_ (mul_le_mul_of_nonneg_left (Real.add_one_le_exp _) (by positivity))
    --> ⊢ 1 / (1 + av v) / (1 + v ^ 2) ≤ 1 / (1 + 2 * v ^ 2) * (1 / 2 * v ^ 2 + 1)
    unfold av; field_simp; /-> ⊢ 2 ^ 2 * (1 + v ^ 2 * 2) ≤ (2 * (1 + v ^ 2) + v ^ 2) * (v ^ 2 + 2) -/ nlinarith [sq_nonneg (v^2)]
  simp only [Pi.add_apply, Pi.sub_apply]
  --> ⊢ … ≤ … + c / 2 * (… - …)
  have hτ : 1/(1+2*v^2)*(1+2*v^2) = 1 := by field_simp
  have τ0 : 0 < 1/(1+2*v^2) := by positivity
  generalize 1/(1+2*v^2) = τ at *
  --> τ : ℝ;  k1 : 1 / (1 + av v) ≤ τ * Real.exp (3 / 2 * v ^ 2)
  --> k2 : 1 / (1 + av v) / (1 + v ^ 2) ≤ τ * Real.exp (1 / 2 * v ^ 2);  hτ : τ * (1 + 2 * v ^ 2) = 1
  --> τ0 : 0 < τ
  --> ⊢ gw 0 v * τ ^ (j + 2) * X ≤ gw 0 v * τ ^ (j + 2 + α + 1) + c / 2 * (gw 0 v * τ ^ (j + 1) - gw 0 v * τ ^ (j + 1 + 1))
  have k3 : X ≤ τ^(α+1) * Real.exp (c*v^2) := calc
    X = Real.exp (-(d^2/2)*v^2) * (1/(1+av v))^α * (1/(1+av v)/(1+v^2)) := by rw [hX]; /-> ⊢ Real.exp (-(d ^ 2 / 2) * v ^ 2) * (1 / (1 + av v)) ^ (α + 1) / (1 + v ^ 2) = … -/ ring
    _ ≤ Real.exp (-(d^2/2)*v^2) * (τ * Real.exp (3/2*v^2))^α * (τ * Real.exp (1/2*v^2)) := by gcongr
    _ = τ^(α+1) * Real.exp (-(d^2/2)*v^2 + α*(3/2*v^2) + 1/2*v^2) := by rw [Real.exp_add, Real.exp_add, Real.exp_nat_mul]; /-> ⊢ … = τ ^ (α + 1) * (Real.exp (-(d ^ 2 / 2) * v ^ 2) * Real.exp (3 / 2 * v ^ 2) ^ α * Real.exp (1 / 2 * v ^ 2)) -/ ring
    _ ≤ _ := by gcongr; /-> ⊢ -(d ^ 2 / 2) * v ^ 2 + ↑α * (3 / 2 * v ^ 2) + 1 / 2 * v ^ 2 ≤ c * v ^ 2 -/ nlinarith [sq_nonneg v]
  have k4 : X * (-(c*v^2)+1) ≤ τ^(α+1) := (mul_le_mul_of_nonneg_left (Real.add_one_le_exp _) X0).trans (by
    --> ⊢ X * Real.exp (-(c * v ^ 2)) ≤ τ ^ (α + 1)
    rwa [Real.exp_neg, mul_inv_le_iff₀ (Real.exp_pos _)])
  have := gw_pos 0 v
  --> this : 0 < gw 0 v
  calc _ ≤ gw 0 v * τ^(j+2) * (τ^(α+1) + c*v^2) := by gcongr; /-> ⊢ X ≤ τ ^ (α + 1) + c * v ^ 2 -/ nlinarith [mul_nonneg h0 (sq_nonneg v)]
    _ = _ := by linear_combination (gw 0 v * τ^(j+1) * c/2) * hτ

lemma far_rows {d m1 m2 C : ℝ} (p1 : 0 < m1) (p2 : 0 < m2) (hC : 0 ≤ C) {α J j : ℕ} (hα : α ≠ 0) (hJ : 4 ≤ J) (hj : J ≤ j)
    (h : m1*(2*J+3)*(max (3/2) (4-d^2)*Vee (J-1)/(2*(2*J-3)) + 2*((1+2*C)*V0 d*decay J))
      + 3*m2*(Vee (J-1) + (1+2*C)*V0 d*decay J) ≤ m1^2) :
    LL d α j + (mom d α + 2*C*V0 d)*decay j ≤ Vee (j+α) + gain m1 m2 α j := by
  have c1 := le_max_left (3/2) (4-d^2)
  --> c1 : 3 / 2 ≤ max (3 / 2) (4 - d ^ 2)
  have c2 := le_max_right (3/2) (4-d^2)
  --> c2 : 4 - d ^ 2 ≤ max (3 / 2) (4 - d ^ 2)
  generalize max (3/2) (4-d^2) = c at *
  --> c : ℝ
  --> h : m1 * (2 * ↑J + 3) * (c * Vee (J - 1) / (2 * (2 * ↑J - 3)) + 2 * ((1 + 2 * C) * V0 d * decay J)) + … ≤ m1 ^ 2
  --> c1 : 3 / 2 ≤ c;  c2 : 4 - d ^ 2 ≤ c
  have hV := V0_nonneg d
  --> hV : 0 ≤ V0 d
  have hB : 0 ≤ (1+2*C)*V0 d := by positivity
  have hB' : mom d α + 2*C*V0 d ≤ (1+2*C)*V0 d := by linarith [mom_le d α]
  generalize (1+2*C)*V0 d = B at *
  --> B : ℝ
  --> h : m1 * (2 * ↑J + 3) * (… + 2 * (B * decay J)) + 3 * m2 * (Vee (J - 1) + B * decay J) ≤ m1 ^ 2
  --> hB : 0 ≤ B;  hB' : mom d α + 2 * C * V0 d ≤ B
  have h' : m1*c*Vee (j-1)*((2*j+3)/(2*(2*j-3))) + 2*m1*B*((2*j+3)*decay j) + 3*m2*(Vee (j-1) + B*decay j) ≤ m1^2 := by
    induction j, hj using Nat.le_induction with
    --> ⊢ m1 * c * Vee (J - 1) * ((2 * ↑J + 3) / (2 * (2 * ↑J - 3))) + 2 * m1 * B * ((2 * ↑J + 3) * decay J) + 3 * m2 * (Vee (J - 1) + B * decay J) ≤ m1 ^ 2
    | base => exact le_trans (le_of_eq (by ring)) h
    | succ j hj ih =>
      --> ih : m1 * c * Vee (j - 1) * ((2 * ↑j + 3) / (2 * (2 * ↑j - 3))) + 2 * m1 * B * ((2 * ↑j + 3) * decay j) + 3 * m2 * (Vee (j - 1) + B * decay j) ≤ m1 ^ 2
      --> ⊢ m1 * c * Vee (j + 1 - 1) * ((2 * ↑(j + 1) + 3) / (2 * (2 * ↑(j + 1) - 3))) + 2 * m1 * B * ((2 * ↑(j + 1) + 3) * decay (j + 1)) + 3 * m2 * (Vee (j + 1 - 1) + B * decay (j + 1)) ≤ m1 ^ 2
      have j4 : (4:ℝ) ≤ j := by exact_mod_cast hJ.trans hj
      have hp : (0:ℝ) < (3/5)^j := by positivity
      have a1 : Vee (j+1-1) ≤ Vee (j-1) := Vee_anti (by omega)
      have a2 : decay (j+1) ≤ decay j := by unfold decay; push_cast; rw [pow_succ]; /-> ⊢ (↑j + 1 + 1) * ((3 / 5) ^ j * (3 / 5)) ≤ (↑j + 1) * (3 / 5) ^ j -/ nlinarith
      have a3 : (2*(j+1:ℕ)+3)*decay (j+1) ≤ (2*j+3)*decay j := by
        unfold decay; push_cast; rw [pow_succ]; /-> ⊢ (2 * (↑j + 1) + 3) * ((↑j + 1 + 1) * ((3 / 5) ^ j * (3 / 5))) ≤ (2 * ↑j + 3) * ((↑j + 1) * (3 / 5) ^ j) -/ nlinarith [mul_nonneg hp.le (by nlinarith : (0:ℝ) ≤ 4*j^2-2*j-15)]
      have a4 : (2*(j+1:ℕ)+3:ℝ)/(2*(2*(j+1:ℕ)-3)) ≤ (2*j+3)/(2*(2*j-3)) := by
        push_cast; rw [div_le_div_iff₀ (by linarith) (by linarith)]; /-> ⊢ (2 * (↑j + 1) + 3) * (2 * (2 * ↑j - 3)) ≤ (2 * ↑j + 3) * (2 * (2 * (↑j + 1) - 3)) -/ linarith
      have a5 : 0 ≤ (2*(j+1:ℕ)+3:ℝ)/(2*(2*(j+1:ℕ)-3)) := by push_cast; /-> ⊢ 0 ≤ (2 * (↑j + 1) + 3) / (2 * (2 * (↑j + 1) - 3)) -/ apply div_nonneg <;> linarith
      have := Vee_nonneg (j-1)
      --> this : 0 ≤ Vee (j - 1)
      refine le_trans ?_ ih
      --> ⊢ … ≤ m1 * c * Vee (j - 1) * ((2 * ↑j + 3) / (2 * (2 * ↑j - 3))) + 2 * m1 * B * ((2 * ↑j + 3) * decay j) + 3 * m2 * (Vee (j - 1) + B * decay j)
      gcongr m1*c*?_*?_ + 2*m1*B*?_ + 3*m2*(?_+B*?_)
  obtain ⟨i, rfl⟩ : ∃ i, j = i+2 := ⟨j-2, by omega⟩
  --> ⊢ LL d α (i + 2) + (mom d α + 2 * C * V0 d) * decay (i + 2) ≤ Vee (i + 2 + α) + gain m1 m2 α (i + 2)
  have hκ := kappa_ge hα
  --> hκ : 1 / 2 ≤ ↑α - 1 / 2
  have l1 := LL_le_1 d α (i+1)
  --> l1 : LL d α (i + 1 + 1) ≤ Vee (i + 1)
  have l2 := LL_le_2 d α i (c := c*(α-1/2)) (by nlinarith) (by nlinarith)
  --> l2 : LL d α (i + 2) ≤ Vee (i + 2 + α) + c * (↑α - 1 / 2) / 2 * (Vee i - Vee (i + 1))
  have hD : 0 ≤ decay (i+2) := by unfold decay; /-> ⊢ 0 ≤ (↑(i + 2) + 1) * (3 / 5) ^ (i + 2) -/ positivity
  have l3 := mul_le_mul_of_nonneg_right hB' hD
  --> l3 : (mom d α + 2 * C * V0 d) * decay (i + 2) ≤ B * decay (i + 2)
  have e : m1*c*Vee (i+2-1)*((2*(i+2:ℕ)+3)/(2*(2*(i+2:ℕ)-3))) = m1*(2*(i+2:ℕ)+3)*(c/2*(Vee i - Vee (i+1))) := by
    rw [show i+2-1 = i+1 from rfl, Vee_succ, show (2*(i+2:ℕ)-3:ℝ) = 2*i+1 by push_cast; ring]; field_simp; /-> ⊢ (2 * (↑i + 1) - 1) * Vee i = Vee i * (2 * ↑i + 1) * (2 * (↑i + 1) - (2 * (↑i + 1) - 1)) -/ ring
  rw [e, show i+2-1 = i+1 from rfl] at h'
  --> h' : m1 * (2 * ↑(i + 2) + 3) * (c / 2 * (Vee i - Vee (i + 1))) + … + 3 * m2 * (Vee (i + 1) + B * decay (i + 2)) ≤ m1 ^ 2
  rw [← sub_le_iff_le_add', gain]
  --> ⊢ … - Vee (i + 2 + α) ≤ m1 ^ 2 * (↑α - 1 / 2) / (m1 * (2 * ↑(i + 2) + 3) + 3 * m2 * (↑α - 1 / 2))
  have hn : (0:ℝ) < 2*(i+2:ℕ)+3 := by positivity
  generalize (α:ℝ)-1/2 = k at *; generalize (2*(i+2:ℕ)+3:ℝ) = n at *
  --> k : ℝ;  hκ : 1 / 2 ≤ k;  l2 : LL d α (i + 2) ≤ Vee (i + 2 + α) + c * k / 2 * (Vee i - Vee (i + 1))
  --> n : ℝ;  h' : m1 * n * (c / 2 * (Vee i - Vee (i + 1))) + 2 * m1 * B * (n * decay (i + 2)) + … ≤ m1 ^ 2
  --> e : m1 * c * Vee (i + 2 - 1) * (n / (2 * (2 * ↑(i + 2) - 3))) = m1 * n * (c / 2 * (Vee i - Vee (i + 1)))
  --> hn : 0 < n  ⊢ … ≤ m1 ^ 2 * k / (m1 * n + 3 * m2 * k)
  have b1 : LL d α (i+2) + (mom d α + 2*C*V0 d)*decay (i+2) - Vee (i+2+α) ≤ k*(c/2*(Vee i - Vee (i+1)) + 2*B*decay (i+2)) := by
    linarith [mul_le_mul_of_nonneg_left hκ (mul_nonneg hB hD)]
  have b2 : LL d α (i+2) + (mom d α + 2*C*V0 d)*decay (i+2) - Vee (i+2+α) ≤ Vee (i+1) + B*decay (i+2) := by
    linarith [Vee_nonneg (i+2+α)]
  rw [le_div_iff₀ (by positivity)]
  --> ⊢ (… - Vee (i + 2 + α)) * (m1 * n + 3 * m2 * k) ≤ m1 ^ 2 * k
  linarith [mul_le_mul_of_nonneg_left b1 (by positivity : 0 ≤ m1*n), mul_le_mul_of_nonneg_left b2 (by positivity : 0 ≤ 3*m2*k),
    mul_le_mul_of_nonneg_left h' (by positivity : 0 ≤ k)]

lemma gain_mono {m1 m2 : ℝ} (p1 : 0 < m1) (p2 : 0 < m2) {A α : ℕ} (hA : A ≠ 0) (h : A ≤ α) (j : ℕ) :
    gain m1 m2 A j ≤ gain m1 m2 α j := by
  have h1 := kappa_ge hA
  --> h1 : 1 / 2 ≤ ↑A - 1 / 2
  have h2 : (A:ℝ)-1/2 ≤ α-1/2 := by gcongr
  have h3 := h1.trans h2
  --> h3 : 1 / 2 ≤ ↑α - 1 / 2
  unfold gain
  --> ⊢ m1 ^ 2 * (↑A - 1 / 2) / (m1 * (2 * ↑j + 3) + 3 * m2 * (↑A - 1 / 2)) ≤ m1 ^ 2 * (↑α - 1 / 2) / (m1 * (2 * ↑j + 3) + 3 * m2 * (↑α - 1 / 2))
  generalize (α:ℝ)-1/2 = k at *; generalize (A:ℝ)-1/2 = l at *
  --> k : ℝ;  h3 : 1 / 2 ≤ k;  l : ℝ;  h1 : 1 / 2 ≤ l;  h2 : l ≤ k
  --> ⊢ m1 ^ 2 * l / (m1 * (2 * ↑j + 3) + 3 * m2 * l) ≤ m1 ^ 2 * k / (m1 * (2 * ↑j + 3) + 3 * m2 * k)
  rw [div_le_div_iff₀ (by positivity) (by positivity)]
  --> ⊢ m1 ^ 2 * l * (m1 * (2 * ↑j + 3) + 3 * m2 * k) ≤ m1 ^ 2 * k * (m1 * (2 * ↑j + 3) + 3 * m2 * l)
  linarith [mul_le_mul_of_nonneg_left h2 (by positivity : 0 ≤ m1^3*(2*j+3))]

lemma ut_le (j : ℕ) : ut j ≤ 1 := by
  induction j with
  --> ⊢ ut 0 ≤ 1
  | zero => exact ut_zero.le
  --> ih : ut j ≤ 1  ⊢ ut (j + 1) ≤ 1
  | succ j ih => rw [ut_succ, div_le_one (by positivity)]; /-> ⊢ 2 * (↑j + 1) * ut j ≤ 2 * (↑j + 1) + 1 -/ nlinarith [(Nat.cast_nonneg j : (0:ℝ) ≤ j)]

lemma PS_exact (d : ℝ) (α j n M : ℕ) {u : ℕ → ℝ} (h0 : ∀ i, (j+i)%2 = 0 → 0 ≤ u i) (h1 : ∀ i, M ≤ i → u i ≤ 1) :
    PS d α u j n ≤ 2*(V0 d + ∑ i ∈ range M, KK d α j i * ((if (j+i)%2 = 0 then u i else 0) - 1)) := by
  have a1 := sum_le_sum_of_subset_of_nonneg (f := fun i => KK d α j i * if (j+i)%2 = 0 then u i else 0)
    (range_subset_range.2 (Nat.le_add_left n M)) fun i _ _ => mul_nonneg (KK_nonneg _ _ _ _) (by split_ifs with h; /-> i : ℕ;  x✝¹ : i ∈ range (M + n);  x✝ : i ∉ range n;  h : (j + i) % 2 = 0  ⊢ 0 ≤ u i -/ exacts [h0 i h, le_rfl])
  --> a1 : (∑ i ∈ range n, KK d α j i * if (j + i) % 2 = 0 then u i else 0) ≤ ∑ i ∈ range (M + n), KK d α j i * if (j + i) % 2 = 0 then u i else 0
  have a2 := sum_range_add (fun i => KK d α j i * ((if (j+i)%2 = 0 then u i else 0) - 1)) M n
  --> a2 : ∑ x ∈ range (M + n), KK d α j x * ((if (j + x) % 2 = 0 then u x else 0) - 1) = ∑ x ∈ range M, KK d α j x * ((if (j + x) % 2 = 0 then u x else 0) - 1) + ∑ x ∈ range n, KK d α j (M + x) * ((if (j + (M + x)) % 2 = 0 then u (M + x) else 0) - 1)
  have a3 : ∑ i ∈ range n, KK d α j (M+i) * ((if (j+(M+i))%2 = 0 then u (M+i) else 0) - 1) ≤ 0 :=
    sum_nonpos fun i _ => mul_nonpos_of_nonneg_of_nonpos (KK_nonneg _ _ _ _) (by split_ifs <;> linarith [h1 (M+i) (by omega)])
  conv at a2 => lhs; simp only [mul_sub, mul_one, sum_sub_distrib]
  --> a2 : (∑ x ∈ range (M + n), KK d α j x * if (j + x) % 2 = 0 then u x else 0) - ∑ x ∈ range (M + n), KK d α j x = …
  unfold PS; /-> ⊢ (2 * ∑ i ∈ range n, KK d α j i * if (j + i) % 2 = 0 then u i else 0) ≤ … -/ linarith [KK_partial d α j (M+n)]

end Trion
end

/-! Interpolation in Hardy space: what the values at the nodes miss is bounded by a Blaschke product. -/
noncomputable section
namespace Trion
open Finset Filter Topology
open scoped RealInnerProductSpace

section
variable {H : Type} [NormedAddCommGroup H] [InnerProductSpace ℝ H]

lemma den_pos {x y : ℝ} (hx : x ∈ Set.Ico (0:ℝ) 1) (hy : y ∈ Set.Ico (0:ℝ) 1) : 0 < 1-x*y := by
  nlinarith [hx.1, hx.2, hy.1, hy.2]

lemma schwarz (G : H) (s : Finset ℝ) : ∀ (e : ℝ → H) (D : Set ℝ), D ⊆ Set.Ico 0 1 →
    (∀ x ∈ D, ∀ y ∈ D, ⟪e x, e y⟫ = 1/(1-x*y)) → (∀ a ∈ s, a ∈ D ∧ ⟪G, e a⟫ = 0) →
    ∀ y ∈ D, |⟪G, e y⟫| ≤ (∏ a ∈ s, |y-a|/(1-a*y)) * (‖G‖/√(1-y^2)) := by
  induction s using Finset.induction_on with
  | empty =>
    --> ⊢ ∀ (e : ℝ → H), ∀ D ⊆ Set.Ico 0 1, … → (∀ a ∈ ∅, a ∈ D ∧ ⟪G, e a⟫ = 0) → ∀ y ∈ D, |⟪G, e y⟫| ≤ (∏ a ∈ ∅, |y - a| / (1 - a * y)) * (‖G‖ / √(1 - y ^ 2))
    intro e D _ he _ y hy
    --> e : ℝ → H;  D : Set ℝ;  a✝¹ : D ⊆ Set.Ico 0 1;  he : ∀ x ∈ D, ∀ y ∈ D, ⟪e x, e y⟫ = 1 / (1 - x * y)
    --> a✝ : ∀ a ∈ ∅, a ∈ D ∧ ⟪G, e a⟫ = 0;  y : ℝ;  hy : y ∈ D
    refine (abs_real_inner_le_norm _ _).trans (le_of_eq ?_)
    --> ⊢ ‖G‖ * ‖e y‖ = (∏ a ∈ ∅, |y - a| / (1 - a * y)) * (‖G‖ / √(1 - y ^ 2))
    rw [norm_eq_sqrt_real_inner (e y), he y hy y hy]; /-> ⊢ ‖G‖ * √(1 / (1 - y * y)) = (∏ a ∈ ∅, |y - a| / (1 - a * y)) * (‖G‖ / √(1 - y ^ 2)) -/ simp [sq, div_eq_mul_inv]
  | insert a s has ih =>
    --> a : ℝ;  has : a ∉ s
    --> ih : ∀ (e : ℝ → H), ∀ D ⊆ Set.Ico 0 1, (∀ x ∈ D, ∀ y ∈ D, ⟪e x, e y⟫ = 1 / (1 - x * y)) → (∀ a ∈ s, a ∈ D ∧ ⟪G, e a⟫ = 0) → ∀ y ∈ D, |⟪G, e y⟫| ≤ (∏ a ∈ s, |y - a| / (1 - a * y)) * (‖G‖ / √(1 - y ^ 2))
    --> ⊢ ∀ (e : ℝ → H), ∀ D ⊆ Set.Ico 0 1, … → (∀ a_3 ∈ insert a s, a_3 ∈ D ∧ ⟪G, e a_3⟫ = 0) → ∀ y ∈ D, |⟪G, e y⟫| ≤ (∏ a ∈ insert a s, |y - a| / (1 - a * y)) * (‖G‖ / √(1 - y ^ 2))
    intro e D hD he hs y hy
    --> e : ℝ → H;  D : Set ℝ;  hD : D ⊆ Set.Ico 0 1;  he : ∀ x ∈ D, ∀ y ∈ D, ⟪e x, e y⟫ = 1 / (1 - x * y)
    --> hs : ∀ a_1 ∈ insert a s, a_1 ∈ D ∧ ⟪G, e a_1⟫ = 0;  y : ℝ;  hy : y ∈ D
    obtain ⟨ha, hG⟩ := hs a (mem_insert_self _ _)
    --> ha : a ∈ D;  hG : ⟪G, e a⟫ = 0
    rw [prod_insert has]
    --> ⊢ |⟪G, e y⟫| ≤ (|y - a| / (1 - a * y) * ∏ x ∈ s, |y - x| / (1 - x * y)) * (‖G‖ / √(1 - y ^ 2))
    by_cases hya : y = a
    --> hya : y = a
    · simp [hya, hG]
    --> hya : ¬y = a
    have := ih (fun x => (x-a)⁻¹ • ((1-a*x) • e x - (1-a*a) • e a)) (D \ {a}) (fun x hx => hD hx.1) (fun x hx z hz => ?_)
      (fun b hb => ⟨⟨(hs b (mem_insert_of_mem hb)).1, fun h => has (h ▸ hb)⟩, ?_⟩) y ⟨hy, hya⟩
    --> this : |⟪G, (y - a)⁻¹ • ((1 - a * y) • e y - (1 - a * a) • e a)⟫| ≤ (∏ a ∈ s, |y - a| / (1 - a * y)) * (‖G‖ / √(1 - y ^ 2))
    · have hp := den_pos (hD ha) (hD hy)
      --> hp : 0 < 1 - a * y
      have hq := abs_pos.2 (sub_ne_zero.2 hya)
      --> hq : 0 < |y - a|
      rw [mul_assoc]
      --> ⊢ |⟪G, e y⟫| ≤ |y - a| / (1 - a * y) * ((∏ x ∈ s, |y - x| / (1 - x * y)) * (‖G‖ / √(1 - y ^ 2)))
      refine le_trans (le_of_eq ?_) (mul_le_mul_of_nonneg_left this (by positivity))
      --> ⊢ |⟪G, e y⟫| = |y - a| / (1 - a * y) * |⟪G, (y - a)⁻¹ • ((1 - a * y) • e y - (1 - a * a) • e a)⟫|
      simp only [inner_smul_right, inner_sub_right, hG, mul_zero, sub_zero, abs_mul, abs_inv, abs_of_pos hp]
      --> ⊢ |⟪G, e y⟫| = |y - a| / (1 - a * y) * (|y - a|⁻¹ * ((1 - a * y) * |⟪G, e y⟫|))
      generalize 1-a*y = w at *; /-> w : ℝ;  this : |⟪G, (y - a)⁻¹ • (w • e y - (1 - a * a) • e a)⟫| ≤ (∏ a ∈ s, |y - a| / (1 - a * y)) * (‖G‖ / √(1 - y ^ 2));  hp : 0 < w  ⊢ |⟪G, e y⟫| = |y - a| / w * (|y - a|⁻¹ * (w * |⟪G, e y⟫|)) -/ field_simp
    --> x : ℝ;  hx : x ∈ D \ {a};  z : ℝ;  hz : z ∈ D \ {a}
    --> ⊢ ⟪(x - a)⁻¹ • ((1 - a * x) • e x - (1 - a * a) • e a), (z - a)⁻¹ • ((1 - a * z) • e z - (1 - a * a) • e a)⟫ = 1 / (1 - x * z)
    · simp only [inner_smul_right, real_inner_smul_left, inner_sub_right, inner_sub_left, he _ ha _ ha, he _ ha _ hz.1, he _ hx.1 _ ha, he _ hx.1 _ hz.1]
      --> ⊢ (z - a)⁻¹ * ((1 - a * z) * ((x - a)⁻¹ * ((1 - a * x) * (1 / (1 - x * z)) - (1 - a * a) * (1 / (1 - a * z)))) - (1 - a * a) * ((x - a)⁻¹ * ((1 - a * x) * (1 / (1 - x * a)) - (1 - a * a) * (1 / (1 - a * a))))) = 1 / (1 - x * z)
      have := (den_pos (hD ha) (hD ha)).ne'; have := (den_pos (hD ha) (hD hz.1)).ne'
      --> this✝ : 1 - a * a ≠ 0;  this : 1 - a * z ≠ 0
      have := (den_pos (hD hx.1) (hD ha)).ne'; have := (den_pos (hD hx.1) (hD hz.1)).ne'
      --> this✝ : 1 - x * a ≠ 0;  this : 1 - x * z ≠ 0
      have : x-a ≠ 0 := sub_ne_zero.2 hx.2
      have : z-a ≠ 0 := sub_ne_zero.2 hz.2
      have k : (1-x*a)*(1-a*z) - (1-a*a)*(1-x*z) = (x-a)*(z-a) := by ring
      rw [mul_comm a x]
      --> ⊢ (z - a)⁻¹ * ((1 - a * z) * ((x - a)⁻¹ * ((1 - x * a) * (1 / (1 - x * z)) - (1 - a * a) * (1 / (1 - a * z)))) - (1 - a * a) * ((x - a)⁻¹ * ((1 - x * a) * (1 / (1 - x * a)) - (1 - a * a) * (1 / (1 - a * a))))) = 1 / (1 - x * z)
      generalize 1-x*a = A, 1-a*z = B, 1-a*a = C, 1-x*z = D, x-a = U, z-a = V at *
      --> hD : D✝ ⊆ Set.Ico 0 1;  he : ∀ x ∈ D✝, ∀ y ∈ D✝, ⟪e x, e y⟫ = 1 / (1 - x * y)
      --> hs : ∀ a_1 ∈ insert a s, a_1 ∈ D✝ ∧ ⟪G, e a_1⟫ = 0;  hy : y ∈ D✝;  ha : a ∈ D✝;  hx : x ∈ D✝ \ {a}
      --> hz : z ∈ D✝ \ {a};  A B C D U V : ℝ;  this✝⁴ : C ≠ 0;  this✝³ : B ≠ 0;  this✝² : A ≠ 0
      --> this✝¹ : D ≠ 0;  this✝ : U ≠ 0;  this : V ≠ 0;  k : A * B - C * D = U * V
      --> ⊢ V⁻¹ * (B * (U⁻¹ * (A * (1 / D) - C * (1 / B))) - C * (U⁻¹ * (A * (1 / A) - C * (1 / C)))) = 1 / D
      field_simp; /-> ⊢ B * A - D * C - D * C * (1 - 1) = V * U -/ linarith
    --> b : ℝ;  hb : b ∈ s  ⊢ ⟪G, (b - a)⁻¹ • ((1 - a * b) • e b - (1 - a * a) • e a)⟫ = 0
    · simp [inner_smul_right, inner_sub_right, hG, (hs b (mem_insert_of_mem hb)).2]

def bet (N : ℕ) (y : ℕ → ℝ) (k : ℕ) : ℝ := (∏ l ∈ range N, (1-y l*y k)) / ∏ l ∈ (range N).erase k, (y k - y l)

open Polynomial in
lemma cauchy_inv {N : ℕ} {y : ℕ → ℝ} (hy : ∀ k ∈ range N, 0 < y k ∧ y k < 1) (hinj : Set.InjOn y (range N))
    {k m : ℕ} (hk : k ∈ range N) (hm : m ∈ range N) :
    bet N y k * ∑ l ∈ range N, bet N y l/(1-y k*y l) * (1/(1-y l*y m)) = if k = m then 1 else 0 := by
  have hp : ∀ k ∈ range N, ∀ l ∈ range N, 1-y k*y l ≠ 0 := fun k hk l hl =>
    (den_pos ⟨(hy k hk).1.le, (hy k hk).2⟩ ⟨(hy l hl).1.le, (hy l hl).2⟩).ne'
  have hm0 := (hy m hm).1
  --> hm0 : 0 < y m
  have e1 : ∀ l, (y m)⁻¹ - y l = (1-y l*y m)/y m := fun l => by field_simp
  have e2 : ∀ l, 1 - y l*(y m)⁻¹ = (y m-y l)/y m := fun l => by field_simp
  let f : ℝ[X] := ∏ l ∈ (range N).erase k, (1 - C (y l)*X)
  have hf : f.degree < #(range N) := by
    refine degree_le_natDegree.trans_lt ?_
    --> ⊢ ↑f.natDegree < ↑(#(range N))
    exact_mod_cast ((natDegree_prod_le _ _).trans (sum_le_card_nsmul _ _ 1 fun l _ => by compute_degree)).trans_lt
      (by simpa using card_erase_lt_of_mem hk)
  have h := congrArg (eval (y m)⁻¹) (Lagrange.eq_interpolate hinj hf)
  --> h : eval (y m)⁻¹ f = eval (y m)⁻¹ ((Lagrange.interpolate (range N) y) fun i => eval (y i) f)
  rw [Lagrange.eval_interpolate_not_at_node _ fun l hl => sub_ne_zero.1 (by rw [e1]; /-> l : ℕ;  hl : l ∈ range N  ⊢ (1 - y l * y m) / y m ≠ 0 -/ exact div_ne_zero (hp l hl m hm) hm0.ne'),
    sum_congr rfl (g := fun l => y m * (bet N y l/(1-y k*y l) * (1/(1-y l*y m)))), ← mul_sum] at h
  --> h : eval (y m)⁻¹ f = eval (y m)⁻¹ (Lagrange.nodal (range N) y) * (y m * ∑ i ∈ range N, bet N y i / (1 - y k * y i) * (1 / (1 - y i * y m)))
  · generalize ∑ l ∈ range N, bet N y l/(1-y k*y l) * (1/(1-y l*y m)) = S at *
    --> S : ℝ;  h : eval (y m)⁻¹ f = eval (y m)⁻¹ (Lagrange.nodal (range N) y) * (y m * S)
    --> ⊢ bet N y k * S = if k = m then 1 else 0
    simp only [f, eval_prod, eval_sub, eval_one, eval_mul, eval_C, eval_X, Lagrange.eval_nodal, e1, e2, prod_div_distrib, prod_const] at h
    --> h : (∏ x ∈ (range N).erase k, (y m - y x)) / y m ^ #((range N).erase k) = (∏ x ∈ range N, (1 - y x * y m)) / y m ^ #(range N) * (y m * S)
    rw [← card_erase_add_one hk, pow_succ] at h
    --> h : … = (∏ x ∈ range N, (1 - y x * y m)) / (y m ^ #((range N).erase k) * y m) * (y m * S)
    have hP : ∏ l ∈ range N, (1-y l*y m) ≠ 0 := prod_ne_zero_iff.2 fun l hl => hp l hl m hm
    have hS : S = (∏ l ∈ (range N).erase k, (y m-y l)) / ∏ l ∈ range N, (1-y l*y m) := by
      generalize ∏ l ∈ range N, (1-y l*y m) = P at *
      --> P : ℝ;  h : … = P / (y m ^ #((range N).erase k) * y m) * (y m * S);  hP : P ≠ 0
      --> ⊢ S = (∏ l ∈ (range N).erase k, (y m - y l)) / P
      field_simp at h ⊢; /-> h : ∏ x ∈ (range N).erase k, (y m - y x) = P * S  ⊢ P * S = ∏ x ∈ (range N).erase k, (y m - y x) -/ linarith
    rw [hS]; split_ifs with hkm
    --> hkm : k = m
    --> ⊢ bet N y k * ((∏ l ∈ (range N).erase k, (y m - y l)) / ∏ l ∈ range N, (1 - y l * y m)) = 1
    · subst hkm
      --> hm : k ∈ range N;  hm0 : 0 < y k;  e1 : ∀ (l : ℕ), (y k)⁻¹ - y l = (1 - y l * y k) / y k
      --> e2 : ∀ (l : ℕ), 1 - y l * (y k)⁻¹ = (y k - y l) / y k
      --> h : (∏ x ∈ (range N).erase k, (y k - y x)) / y k ^ #((range N).erase k) = (∏ x ∈ range N, (1 - y x * y k)) / (y k ^ #((range N).erase k) * y k) * (y k * S)
      --> hP : ∏ l ∈ range N, (1 - y l * y k) ≠ 0
      --> hS : S = (∏ l ∈ (range N).erase k, (y k - y l)) / ∏ l ∈ range N, (1 - y l * y k)
      --> ⊢ bet N y k * ((∏ l ∈ (range N).erase k, (y k - y l)) / ∏ l ∈ range N, (1 - y l * y k)) = 1
      have : ∏ l ∈ (range N).erase k, (y k-y l) ≠ 0 := prod_ne_zero_iff.2 fun l hl =>
        sub_ne_zero.2 fun h => (mem_erase.1 hl).1 (hinj (mem_erase.1 hl).2 hk h.symm)
      rw [bet, div_mul_div_cancel₀ this, div_self hP]
    --> hkm : ¬k = m
    --> ⊢ bet N y k * ((∏ l ∈ (range N).erase k, (y m - y l)) / ∏ l ∈ range N, (1 - y l * y m)) = 0
    · rw [prod_eq_zero (mem_erase.2 ⟨Ne.symm hkm, hm⟩) (sub_self _)]; /-> ⊢ bet N y k * (0 / ∏ l ∈ range N, (1 - y l * y m)) = 0 -/ simp
  --> h : eval (y m)⁻¹ f = eval (y m)⁻¹ (Lagrange.nodal (range N) y) * ∑ i ∈ range N, Lagrange.nodalWeight (range N) y i * ((y m)⁻¹ - y i)⁻¹ * eval (y i) f
  --> ⊢ ∀ x ∈ range N, Lagrange.nodalWeight (range N) y x * ((y m)⁻¹ - y x)⁻¹ * eval (y x) f = y m * (bet N y x / (1 - y k * y x) * (1 / (1 - y x * y m)))
  · intro l hl
    --> l : ℕ;  hl : l ∈ range N
    --> ⊢ Lagrange.nodalWeight (range N) y l * ((y m)⁻¹ - y l)⁻¹ * eval (y l) f = y m * (bet N y l / (1 - y k * y l) * (1 / (1 - y l * y m)))
    simp only [f, eval_prod, eval_sub, eval_one, eval_mul, eval_C, eval_X, Lagrange.nodalWeight, e1, bet, prod_inv_distrib, inv_div]
    --> ⊢ (∏ x ∈ (range N).erase l, (y l - y x))⁻¹ * (y m / (1 - y l * y m)) * ∏ x ∈ (range N).erase k, (1 - y x * y l) = y m * (((∏ l_1 ∈ range N, (1 - y l_1 * y l)) / ∏ l_1 ∈ (range N).erase l, (y l - y l_1)) / (1 - y k * y l) * (1 / (1 - y l * y m)))
    rw [← mul_prod_erase _ (fun j => 1-y j*y l) hk, div_right_comm, mul_div_cancel_left₀ _ (hp k hk l hl)]; /-> ⊢ … = y m * (((∏ x ∈ (range N).erase k, (1 - y x * y l)) / …) * (1 / (1 - y l * y m))) -/ ring

def fit (N : ℕ) (y ξ : ℕ → ℝ) (k : ℕ) : ℝ := ∑ l ∈ range N, ξ l * (1/(1-y l*y k))
def inside (N : ℕ) (y ξ F : ℕ → ℝ) : ℝ :=
  √(∑ k ∈ range N, ξ k * fit N y ξ k) + ∑ k ∈ range N, |F k - fit N y ξ k| * (|bet N y k|/√(1-y k^2))

lemma hardy {N : ℕ} {y : ℕ → ℝ} (hy : ∀ k ∈ range N, 0 < y k ∧ y k < 1) (hinj : Set.InjOn y (range N)) (e : ℝ → H)
    (he : ∀ x ∈ Set.Ico (0:ℝ) 1, ∀ y ∈ Set.Ico (0:ℝ) 1, ⟪e x, e y⟫ = 1/(1-x*y)) (ρ : H) (ξ F : ℕ → ℝ)
    (hF : ∀ k ∈ range N, ⟪ρ, e (y k)⟫ = F k) :
    ∃ G, ‖ρ-G‖ ≤ inside N y ξ F ∧ ∀ x ∈ Set.Ico (0:ℝ) 1, |⟪G, e x⟫| ≤ (∏ k ∈ range N, |x-y k|/(1-y k*x)) * (‖ρ‖/√(1-x^2)) := by
  have hI : ∀ k ∈ range N, y k ∈ Set.Ico (0:ℝ) 1 := fun k hk => ⟨(hy k hk).1.le, (hy k hk).2⟩
  let comb : (ℕ → ℝ) → H := fun c => ∑ l ∈ range N, c l • e (y l)
  have c1 : ∀ c w, ⟪w, comb c⟫ = ∑ l ∈ range N, c l * ⟪w, e (y l)⟫ := fun c w => by simp only [comb, inner_sum, inner_smul_right]
  have c2 : ∀ c, ∀ m ∈ range N, ⟪comb c, e (y m)⟫ = fit N y c m := fun c m hm => by
    --> c : ℕ → ℝ;  m : ℕ;  hm : m ∈ range N  ⊢ ⟪comb c, e (y m)⟫ = fit N y c m
    simp only [comb, sum_inner, real_inner_smul_left]
    --> ⊢ ∑ x ∈ range N, c x * ⟪e (y x), e (y m)⟫ = fit N y c m
    exact sum_congr rfl fun l hl => by rw [he _ (hI l hl) _ (hI m hm)]
  let v : ℕ → H := fun k => bet N y k • comb fun l => bet N y l/(1-y k*y l)
  have v1 : ∀ k ∈ range N, ∀ m ∈ range N, ⟪v k, e (y m)⟫ = if k = m then 1 else 0 := fun k hk m hm => by
    --> k : ℕ;  hk : k ∈ range N;  m : ℕ;  hm : m ∈ range N  ⊢ ⟪v k, e (y m)⟫ = if k = m then 1 else 0
    rw [real_inner_smul_left, c2 _ m hm, ← cauchy_inv hy hinj hk hm, fit]
  have v2 : ∀ k ∈ range N, ‖v k‖ = |bet N y k|/√(1-y k^2) := fun k hk => by
    --> k : ℕ;  hk : k ∈ range N  ⊢ ‖v k‖ = |bet N y k| / √(1 - y k ^ 2)
    rw [norm_eq_sqrt_real_inner, ← Real.sqrt_sq_eq_abs, ← Real.sqrt_div (sq_nonneg _)]
    --> ⊢ √⟪v k, v k⟫ = √(bet N y k ^ 2 / (1 - y k ^ 2))
    change √⟪v k, bet N y k • comb _⟫ = _
    --> ⊢ √⟪v k, bet N y k • comb fun l => bet N y l / (1 - y k * y l)⟫ = √(bet N y k ^ 2 / (1 - y k ^ 2))
    rw [inner_smul_right, c1, sum_congr rfl fun l hl => by rw [v1 k hk l hl]]
    --> ⊢ √(bet N y k * ∑ l ∈ range N, bet N y l / (1 - y k * y l) * if k = l then 1 else 0) = √(bet N y k ^ 2 / (1 - y k ^ 2))
    simp only [mul_ite, mul_zero, sum_ite_eq, if_pos hk]; /-> ⊢ √(bet N y k * (bet N y k / (1 - y k * y k) * 1)) = √(bet N y k ^ 2 / (1 - y k ^ 2)) -/ ring_nf
  let w := comb ξ + ∑ k ∈ range N, (F k - fit N y ξ k) • v k
  have hG : ∀ m ∈ range N, ⟪ρ-w, e (y m)⟫ = 0 := fun m hm => by
    --> m : ℕ;  hm : m ∈ range N  ⊢ ⟪ρ - w, e (y m)⟫ = 0
    rw [inner_sub_left, inner_add_left, hF m hm, c2 _ m hm, sum_inner, sum_congr rfl fun k hk => by rw [real_inner_smul_left, v1 k hk m hm]]
    --> ⊢ F m - (fit N y ξ m + ∑ k ∈ range N, (F k - fit N y ξ k) * if k = m then 1 else 0) = 0
    simp only [mul_ite, mul_zero, sum_ite_eq', if_pos hm]; /-> ⊢ F m - (fit N y ξ m + (F m - fit N y ξ m) * 1) = 0 -/ ring
  have hn : ‖ρ-w‖ ≤ ‖ρ‖ := by
    have h0 : ∀ c, ⟪ρ-w, comb c⟫ = 0 := fun c => by rw [c1]; /-> c : ℕ → ℝ  ⊢ ∑ l ∈ range N, c l * ⟪ρ - w, e (y l)⟫ = 0 -/ exact sum_eq_zero fun l hl => by rw [hG l hl, mul_zero]
    have h1 : ⟪ρ-w, w⟫ = 0 := by
      generalize ρ-w = G at h0
      --> G : H;  h0 : ∀ (c : ℕ → ℝ), ⟪G, comb c⟫ = 0  ⊢ ⟪G, w⟫ = 0
      simp only [w, v, inner_add_right, inner_sum, inner_smul_right, h0]; /-> ⊢ 0 + ∑ x ∈ range N, (F x - fit N y ξ x) * (bet N y x * 0) = 0 -/ simp
    have := norm_add_sq_real (ρ-w) w
    --> this : ‖ρ - w + w‖ ^ 2 = ‖ρ - w‖ ^ 2 + 2 * ⟪ρ - w, w⟫ + ‖w‖ ^ 2
    rw [h1, sub_add_cancel] at this
    --> this : ‖ρ‖ ^ 2 = ‖ρ - w‖ ^ 2 + 2 * 0 + ‖w‖ ^ 2
    exact le_of_sq_le_sq (by nlinarith) (norm_nonneg _)
  refine ⟨ρ-w, ?_, fun x hx => ?_⟩
  --> ⊢ ‖ρ - (ρ - w)‖ ≤ inside N y ξ F
  · rw [sub_sub_cancel]
    --> ⊢ ‖w‖ ≤ inside N y ξ F
    refine (norm_add_le _ _).trans (add_le_add (le_of_eq ?_) ((norm_sum_le _ _).trans (sum_le_sum fun k hk => ?_)))
    --> ⊢ ‖comb ξ‖ = √(∑ k ∈ range N, ξ k * fit N y ξ k)
    · rw [norm_eq_sqrt_real_inner, c1, sum_congr rfl fun l hl => by rw [c2 _ l hl]]
    --> k : ℕ;  hk : k ∈ range N
    --> ⊢ ‖(F k - fit N y ξ k) • v k‖ ≤ |F k - fit N y ξ k| * (|bet N y k| / √(1 - y k ^ 2))
    · rw [norm_smul, v2 k hk]; /-> ⊢ ‖F k - fit N y ξ k‖ * (|bet N y k| / √(1 - y k ^ 2)) ≤ |F k - fit N y ξ k| * (|bet N y k| / √(1 - y k ^ 2)) -/ rfl
  --> x : ℝ;  hx : x ∈ Set.Ico 0 1
  --> ⊢ |⟪ρ - w, e x⟫| ≤ (∏ k ∈ range N, |x - y k| / (1 - y k * x)) * (‖ρ‖ / √(1 - x ^ 2))
  · refine (schwarz (ρ-w) ((range N).image y) e _ le_rfl he (forall_mem_image.2 fun k hk => ⟨hI k hk, hG k hk⟩) x hx).trans ?_
    --> ⊢ (∏ a ∈ image y (range N), |x - a| / (1 - a * x)) * (‖ρ - w‖ / √(1 - x ^ 2)) ≤ …
    rw [prod_image hinj]
    --> ⊢ (∏ x_1 ∈ range N, |x - y x_1| / (1 - y x_1 * x)) * (‖ρ - w‖ / √(1 - x ^ 2)) ≤ …
    exact mul_le_mul_of_nonneg_left (by gcongr) (prod_nonneg fun k hk => div_nonneg (abs_nonneg _) (den_pos (hI k hk) hx).le)
end

abbrev L2 := lp (fun _ : ℕ => ℝ) 2

lemma mk_L2 {f : ℕ → ℝ} {C y : ℝ} (hy : y ∈ Set.Ico (0:ℝ) 1) (h : ∀ i, |f i| ≤ C*y^i) : ∃ v : L2, ∀ i, v i = f i := by
  have : Memℓp f 1 := memℓp_gen (by
    --> ⊢ Summable fun i => ‖f i‖ ^ ENNReal.toReal 1
    simpa using Summable.of_nonneg_of_le (fun _ => abs_nonneg _) h ((summable_geometric_of_lt_one hy.1 hy.2).mul_left C))
  exact ⟨⟨f, this.of_exponent_ge (by norm_num)⟩, fun _ => rfl⟩

lemma L2_sum (v w : L2) : HasSum (fun i => v i * w i) ⟪v, w⟫ := by
  simpa [mul_comm] using lp.hasSum_inner (𝕜 := ℝ) v w

/-- The norm of a sequence `r` that is a mixture of geometric sequences. -/
lemma residual_norm {N : ℕ} {y : ℕ → ℝ} (hy : ∀ k ∈ range N, 0 < y k ∧ y k < 1) (hinj : Set.InjOn y (range N))
    (r w ξ F : ℕ → ℝ) (hw : ∀ i, 1 ≤ w i) (hmono : Monotone w) {C θ δ2 δ : ℝ} (hθ : θ ∈ Set.Ico (0:ℝ) 1) (J : ℕ)
    (hr : ∀ i, |w i * r i| ≤ C*θ^i) (hF : ∀ k ∈ range N, HasSum (fun i => w i * r i * y k^i) (F k)) (h2 : 0 ≤ δ2)
    (hrep : ∀ (a : ℕ → ℝ) (f : ℝ → ℝ) (A M : ℝ), 0 ≤ M → (∀ i, |a i| ≤ A) → (∀ x ∈ Set.Ico (0:ℝ) 1, HasSum (fun i => a i * x^i) (f x) ∧
      |f x| ≤ (∏ k ∈ range N, |x-y k|/(1-y k*x)) * (M/√(1-x^2))) → ∃ S, HasSum (fun i => a i * r i) S ∧ S ≤ δ2*M)
    (hδ : inside N y ξ F + δ2 ≤ δ) (hJ : C^2*θ^J/(1-θ) ≤ δ^2) :
    ∃ S, HasSum (fun i => w i * r i^2) S ∧ S ≤ (w J+1)*δ^2 := by
  have hrw : ∀ i, |r i| ≤ |w i * r i| := fun i => by
    --> i : ℕ  ⊢ |r i| ≤ |w i * r i|
    rw [abs_mul]; /-> ⊢ |r i| ≤ |w i| * |r i| -/ exact le_mul_of_one_le_left (abs_nonneg _) ((hw i).trans (le_abs_self _))
  obtain ⟨ρ, hρ⟩ := mk_L2 hθ hr
  --> ρ : ↥L2;  hρ : ∀ (i : ℕ), ↑ρ i = w i * r i
  obtain ⟨R, hR⟩ := mk_L2 hθ fun i => (hrw i).trans (hr i)
  --> R : ↥L2;  hR : ∀ (i : ℕ), ↑R i = r i
  have : ∀ x ∈ Set.Ico (0:ℝ) 1, ∃ v : L2, ∀ i, v i = x^i := fun x hx => mk_L2 (C := 1) hx fun i => by simp [abs_of_nonneg hx.1]
  choose! e he using this
  --> e : ℝ → ↥L2;  he : ∀ x ∈ Set.Ico 0 1, ∀ (i : ℕ), ↑(e x) i = x ^ i
  obtain ⟨G, g1, g2⟩ := hardy hy hinj e (fun x hx z hz => (L2_sum _ _).unique (by
    --> x : ℝ;  hx : x ∈ Set.Ico 0 1;  z : ℝ;  hz : z ∈ Set.Ico 0 1
    --> ⊢ HasSum (fun i => ↑(e x) i * ↑(e z) i) (1 / (1 - x * z))
    simpa [he x hx, he z hz, mul_pow] using hasSum_geometric_of_lt_one (mul_nonneg hx.1 hz.1) (by linarith [den_pos hx hz]))) ρ ξ F
    fun k hk => (L2_sum _ _).unique (by simpa only [hρ, he _ ⟨(hy k hk).1.le, (hy k hk).2⟩] using hF k hk)
  --> G : ↥L2;  g1 : ‖ρ - G‖ ≤ inside N y ξ F
  --> g2 : ∀ x ∈ Set.Ico 0 1, |⟪G, e x⟫| ≤ (∏ k ∈ range N, |x - y k| / (1 - y k * x)) * (‖ρ‖ / √(1 - x ^ 2))
  obtain ⟨S, s1, s2⟩ := hrep G (fun x => ⟪G, e x⟫) ‖G‖ ‖ρ‖ (norm_nonneg _) (fun i => lp.norm_apply_le_norm (by norm_num) G i)
    fun x hx => ⟨by simpa only [he x hx] using L2_sum G (e x), g2 x hx⟩
  --> S : ℝ;  s1 : HasSum (fun i => ↑G i * r i) S;  s2 : S ≤ δ2 * ‖ρ‖
  have e1 : ⟪G, R⟫ = S := (L2_sum _ _).unique (by simpa only [hR] using s1)
  have e2 : ‖R‖ ≤ ‖ρ‖ := by
    rw [norm_eq_sqrt_real_inner, norm_eq_sqrt_real_inner]
    --> ⊢ √⟪R, R⟫ ≤ √⟪ρ, ρ⟫
    exact Real.sqrt_le_sqrt (hasSum_le (fun i => by rw [hR, hρ]; exact abs_le_iff_mul_self_le.1 (hrw i)) (L2_sum R R) (L2_sum ρ ρ))
  have h1 := (norm_nonneg _).trans g1
  --> h1 : 0 ≤ inside N y ξ F
  have e3 : ⟪ρ, R⟫ ≤ δ*‖ρ‖ := by
    have := (real_inner_le_norm (ρ-G) R).trans (mul_le_mul g1 e2 (norm_nonneg _) h1)
    --> this : ⟪ρ - G, R⟫ ≤ inside N y ξ F * ‖ρ‖
    rw [inner_sub_left, e1] at this; /-> this : ⟪ρ, R⟫ - S ≤ inside N y ξ F * ‖ρ‖ -/ linarith [mul_le_mul_of_nonneg_right hδ (norm_nonneg ρ)]
  have e4 : ‖ρ‖^2 ≤ w J*⟪ρ, R⟫ + C^2*θ^J/(1-θ) := by
    rw [← real_inner_self_eq_norm_sq]
    --> ⊢ ⟪ρ, ρ⟫ ≤ w J * ⟪ρ, R⟫ + C ^ 2 * θ ^ J / (1 - θ)
    refine hasSum_le (fun i => ?_) (L2_sum ρ ρ) (((L2_sum ρ R).mul_left _).add ((hasSum_geometric_of_lt_one hθ.1 hθ.2).mul_left _))
    --> i : ℕ  ⊢ ↑ρ i * ↑ρ i ≤ w J * (↑ρ i * ↑R i) + C ^ 2 * θ ^ J * θ ^ i
    have t0 := hθ.1
    --> t0 : 0 ≤ θ
    have p : 0 ≤ w i*r i*r i := by nlinarith [hw i, mul_self_nonneg (r i)]
    rw [hρ, hR]
    --> ⊢ w i * r i * (w i * r i) ≤ w J * (w i * r i * r i) + C ^ 2 * θ ^ J * θ ^ i
    rcases le_total i J with h | h
    --> h : i ≤ J
    · exact le_add_of_le_of_nonneg (by linarith [mul_le_mul_of_nonneg_right (hmono h) p]) (by positivity)
    --> h : J ≤ i
    · refine le_add_of_nonneg_of_le (mul_nonneg (by linarith [hw J]) p) ?_
      --> ⊢ w i * r i * (w i * r i) ≤ C ^ 2 * θ ^ J * θ ^ i
      have := mul_self_le_mul_self (abs_nonneg _) (hr i)
      --> this : |w i * r i| * |w i * r i| ≤ C * θ ^ i * (C * θ ^ i)
      rw [abs_mul_abs_self] at this
      --> this : w i * r i * (w i * r i) ≤ C * θ ^ i * (C * θ ^ i)
      linarith [mul_le_mul_of_nonneg_left (pow_le_pow_of_le_one t0 hθ.2.le h) (by positivity : 0 ≤ C^2*θ^i)]
  have d0 : 0 ≤ δ := by linarith
  have w0 : 0 ≤ w J := by linarith [hw J]
  have e5 : ‖ρ‖ ≤ (w J+1)*δ := by
    by_contra! h
    --> h : (w J + 1) * δ < ‖ρ‖  ⊢ False
    have := mul_nonneg w0 d0
    --> this : 0 ≤ w J * δ
    nlinarith [mul_le_mul_of_nonneg_left e3 w0, mul_pos (sub_pos.2 h) (by linarith : 0 < ‖ρ‖+δ), mul_nonneg this d0]
  exact ⟨⟪ρ, R⟫, by simpa only [hρ, hR, mul_assoc, sq] using L2_sum ρ R, by nlinarith⟩

end Trion
end

/-! The matrix of the Hamiltonian in a basis adapted to magnetic translations. -/
noncomputable section
namespace Trion
open MeasureTheory Finset Filter Topology ComplexConjugate
open scoped Nat

section
open Polynomial
def Lam (f : ℝ[X]) (D m n : ℕ) : ℝ := if D = m+n then m ! * n ! * f.coeff n else 0
lemma Lam_step (a b : ℝ) {f : ℝ[X]} {D : ℕ} (hf : f.natDegree ≤ D) (m n : ℕ) :
    Lam ((C b*X + C a)*f) (D+1) m n = a*m*Lam f D (m-1) n + b*n*Lam f D m (n-1) := by
  unfold Lam
  --> ⊢ (if D + 1 = m + n then ↑m ! * ↑n ! * ((C b * X + C a) * f).coeff n else 0) = (a * ↑m * if D = m - 1 + n then ↑(m - 1)! * ↑n ! * f.coeff n else 0) + b * ↑n * if D = m + (n - 1) then ↑m ! * ↑(n - 1)! * f.coeff (n - 1) else 0
  rw [add_mul, coeff_add, mul_assoc (C b), coeff_C_mul, coeff_C_mul]
  --> ⊢ (if D + 1 = m + n then ↑m ! * ↑n ! * (b * (X * f).coeff n + a * f.coeff n) else 0) = …
  rcases m with _ | m <;> rcases n with _ | n <;> split_ifs <;> first | omega | simp [Nat.factorial_succ]
  --> h✝² : D + 1 = 0 + (n + 1);  h✝¹ : ¬D = 0 - 1 + (n + 1);  h✝ : D = 0 + (n + 1 - 1)
  --> ⊢ (↑n + 1) * ↑n ! * (b * f.coeff n + a * f.coeff (n + 1)) = b * (↑n + 1) * (↑n ! * f.coeff n)
  · rw [coeff_eq_zero_of_natDegree_lt (show f.natDegree < n+1 by omega)]; /-> ⊢ (↑n + 1) * ↑n ! * (b * f.coeff n + a * 0) = b * (↑n + 1) * (↑n ! * f.coeff n) -/ ring
  --> h✝² : D + 1 = m + 1 + 0;  h✝¹ : D = m + 1 - 1 + 0;  h✝ : ¬D = m + 1 + (0 - 1)
  --> ⊢ (↑m + 1) * ↑m ! * (a * f.coeff 0) = a * (↑m + 1) * (↑m ! * f.coeff 0)
  all_goals ring

def WP (q1 q2 p : ℝ) (m n : ℕ) : ℝ[X] := (C p*X + C q1)^m * (C q2*X + C p)^n
lemma WP_deg (q1 q2 p : ℝ) (m n : ℕ) : (WP q1 q2 p m n).natDegree ≤ m+n := by
  simpa [WP] using natDegree_mul_le_of_le (natDegree_pow_le_of_le m (natDegree_linear_le (a := p) (b := q1)))
    (natDegree_pow_le_of_le n (natDegree_linear_le (a := q2) (b := p)))

lemma wick_solve (G : ℕ → ℕ → ℕ → ℕ → ℂ) (q1 q2 p : ℝ) (hc : ∀ m n m' n', G m n m' n' = conj (G m' n' m n))
    (h1 : ∀ m n m' n', G (m+1) n m' n' = q1*m'*G m n (m'-1) n' + p*n*G m (n-1) m' n')
    (h2 : ∀ m n m' n', G m n m' (n'+1) = q2*n*G m (n-1) m' n' + p*m'*G m n (m'-1) n') (m n m' n' : ℕ) :
    G m n m' n' = G 0 0 0 0 * Lam (WP q1 q2 p m n') (m+n') m' n := by
  induction m generalizing n m' with
  | zero =>
    --> ⊢ G 0 n m' n' = G 0 0 0 0 * ↑(Lam (WP q1 q2 p 0 n') (0 + n') m' n)
    induction n' generalizing n m' with
    | zero =>
      --> ⊢ G 0 n m' 0 = G 0 0 0 0 * ↑(Lam (WP q1 q2 p 0 0) (0 + 0) m' n)
      rcases m' with _ | m'
      --> ⊢ G 0 n 0 0 = G 0 0 0 0 * ↑(Lam (WP q1 q2 p 0 0) (0 + 0) 0 n)
      · rcases n with _ | n
        --> ⊢ G 0 0 0 0 = G 0 0 0 0 * ↑(Lam (WP q1 q2 p 0 0) (0 + 0) 0 0)
        · simp [Lam, WP]
        --> ⊢ G 0 (n + 1) 0 0 = G 0 0 0 0 * ↑(Lam (WP q1 q2 p 0 0) (0 + 0) 0 (n + 1))
        · rw [hc, h2]; /-> ⊢ (starRingEnd ℂ) (↑q2 * ↑0 * G 0 (0 - 1) 0 n + ↑p * ↑0 * G 0 0 (0 - 1) n) = … -/ simp [Lam]
      --> ⊢ G 0 n (m' + 1) 0 = G 0 0 0 0 * ↑(Lam (WP q1 q2 p 0 0) (0 + 0) (m' + 1) n)
      · rw [hc, h1, Lam, if_neg (by omega)]; /-> ⊢ (starRingEnd ℂ) (↑q1 * ↑0 * G m' 0 (0 - 1) n + ↑p * ↑0 * G m' (0 - 1) 0 n) = G 0 0 0 0 * ↑0 -/ simp
    | succ n' ih =>
      --> ih : ∀ (n m' : ℕ), G 0 n m' n' = G 0 0 0 0 * ↑(Lam (WP q1 q2 p 0 n') (0 + n') m' n)
      --> ⊢ G 0 n m' (n' + 1) = G 0 0 0 0 * ↑(Lam (WP q1 q2 p 0 (n' + 1)) (0 + (n' + 1)) m' n)
      rw [h2, ih, ih n, show WP q1 q2 p 0 (n'+1) = (C q2*X + C p)*WP q1 q2 p 0 n' by unfold WP; ring, ← add_assoc, Lam_step _ _ (WP_deg ..)]
      --> ⊢ ↑q2 * ↑n * (G 0 0 0 0 * ↑(Lam (WP q1 q2 p 0 n') (0 + n') m' (n - 1))) + ↑p * ↑m' * (G 0 0 0 0 * ↑(Lam (WP q1 q2 p 0 n') (0 + n') (m' - 1) n)) = G 0 0 0 0 * ↑(p * ↑m' * Lam (WP q1 q2 p 0 n') (0 + n') (m' - 1) n + q2 * ↑n * Lam (WP q1 q2 p 0 n') (0 + n') m' (n - 1))
      push_cast; /-> ⊢ … = G 0 0 0 0 * (↑p * ↑m' * ↑(Lam (WP q1 q2 p 0 n') (0 + n') (m' - 1) n) + ↑q2 * ↑n * ↑(Lam (WP q1 q2 p 0 n') (0 + n') m' (n - 1))) -/ ring
  | succ m ih =>
    --> ih : ∀ (n m' : ℕ), G m n m' n' = G 0 0 0 0 * ↑(Lam (WP q1 q2 p m n') (m + n') m' n)
    --> ⊢ G (m + 1) n m' n' = G 0 0 0 0 * ↑(Lam (WP q1 q2 p (m + 1) n') (m + 1 + n') m' n)
    rw [h1, ih, ih (n-1), show WP q1 q2 p (m+1) n' = (C p*X + C q1)*WP q1 q2 p m n' by unfold WP; ring, add_right_comm, Lam_step _ _ (WP_deg ..)]
    --> ⊢ ↑q1 * ↑m' * (G 0 0 0 0 * ↑(Lam (WP q1 q2 p m n') (m + n') (m' - 1) n)) + ↑p * ↑n * (G 0 0 0 0 * ↑(Lam (WP q1 q2 p m n') (m + n') m' (n - 1))) = G 0 0 0 0 * ↑(q1 * ↑m' * Lam (WP q1 q2 p m n') (m + n') (m' - 1) n + p * ↑n * Lam (WP q1 q2 p m n') (m + n') m' (n - 1))
    push_cast; /-> ⊢ … = G 0 0 0 0 * (↑q1 * ↑m' * ↑(Lam (WP q1 q2 p m n') (m + n') (m' - 1) n) + ↑p * ↑n * ↑(Lam (WP q1 q2 p m n') (m + n') m' (n - 1))) -/ ring

lemma lin_coeff (a b : ℝ) (n k : ℕ) : ((C b*X + C a)^n).coeff k = a^(n-k) * n.choose k * b^k := by
  rw [← coeff_X_add_C_pow, ← comp_C_mul_X_coeff]; /-> ⊢ ((C b * X + C a) ^ n).coeff k = (((X + C a) ^ n).comp (C b * X)).coeff k -/ simp

lemma WP_TT {θ : ℝ} (hθ : θ^2 = 1) (a : ℝ) (α : ℕ) {j i : ℕ} (h : (j+i)%2 = 0) :
    1/(1+a) * (WP (1/(1+a)) (1/(1+a)) (θ*(a/(1+a))) (i+α) j).coeff i = TT α j i a := by
  rw [TT_min, WP, mul_comm (_^(i+α)), coeff_mul, Nat.sum_antidiagonal_eq_sum_range_succ_mk, mul_sum]
  --> ⊢ ∑ i_1 ∈ range i.succ, 1 / (1 + a) * (((C (1 / (1 + a)) * X + C (θ * (a / (1 + a)))) ^ j).coeff (i_1, i - i_1).1 * ((C (θ * (a / (1 + a))) * X + C (1 / (1 + a))) ^ (i + α)).coeff (i_1, i - i_1).2) = ∑ k ∈ range (min j i + 1), ↑(j.choose k) * ↑((i + α).choose (k + α)) * ((a / (1 + a)) ^ (j - k + (i - k)) * (1 / (1 + a)) ^ (2 * k + α + 1))
  simp only [lin_coeff]
  --> ⊢ ∑ x ∈ range i.succ, 1 / (1 + a) * ((θ * (a / (1 + a))) ^ (j - x) * ↑(j.choose x) * (1 / (1 + a)) ^ x * ((1 / (1 + a)) ^ (i + α - (i - x)) * ↑((i + α).choose (i - x)) * (θ * (a / (1 + a))) ^ (i - x))) = …
  generalize a/(1+a) = p; generalize 1/(1+a) = q
  --> p q : ℝ
  --> ⊢ ∑ x ∈ range i.succ, q * ((θ * p) ^ (j - x) * ↑(j.choose x) * q ^ x * (q ^ (i + α - (i - x)) * ↑((i + α).choose (i - x)) * (θ * p) ^ (i - x))) = ∑ k ∈ range (min j i + 1), … * (p ^ (j - k + (i - k)) * q ^ (2 * k + α + 1))
  refine (sum_subset_zero_on_sdiff (range_subset_range.2 (by omega)) (fun k hk => ?_) fun k hk => ?_).symm
  --> k : ℕ;  hk : k ∈ range i.succ \ range (min j i + 1)
  --> ⊢ q * ((θ * p) ^ (j - k) * ↑(j.choose k) * q ^ k * (q ^ (i + α - (i - k)) * ↑((i + α).choose (i - k)) * (θ * p) ^ (i - k))) = 0
  · simp only [Finset.mem_sdiff, mem_range] at hk
    --> hk : k < i.succ ∧ ¬k < min j i + 1
    simp [Nat.choose_eq_zero_of_lt (show j < k by omega)]
  --> k : ℕ;  hk : k ∈ range (min j i + 1)
  --> ⊢ … = q * ((θ * p) ^ (j - k) * ↑(j.choose k) * q ^ k * (q ^ (i + α - (i - k)) * ↑((i + α).choose (i - k)) * (θ * p) ^ (i - k)))
  · rw [mem_range] at hk
    --> hk : k < min j i + 1
    have : θ^((j-k)+(i-k)) = 1 := by rw [show (j-k)+(i-k) = 2*((j+i)/2-k) by omega, pow_mul, hθ, one_pow]
    rw [show i+α-(i-k) = k+α by omega, Nat.choose_symm_of_eq_add (show i+α = (i-k)+(k+α) by omega)]
    --> ⊢ … = q * (… * (q ^ (k + α) * ↑((i + α).choose (k + α)) * (θ * p) ^ (i - k)))
    linear_combination (-(j.choose k : ℝ) * (i+α).choose (k+α) * (p^((j-k)+(i-k)) * q^(2*k+α+1))) * this

lemma WP_diag (q1 q2 : ℝ) (m j i : ℕ) : (WP q1 q2 0 m j).coeff i = if i = j then q1^m*q2^j else 0 := by
  rw [show WP q1 q2 0 m j = C (q1^m*q2^j) * X^j by simp [WP]; ring, coeff_C_mul_X_pow]
end

open MvPolynomial
def mono (m n : ℕ) : Pol := X 1^m * X 2^n
def Kd : Pol →ₗ[ℂ] Pol := LinearMap.mulLeft ℂ (X 0) + (-1:ℂ) • (pderiv 2).toLinearMap
lemma Kd_apply (p : Pol) : Kd p = X 0*p + (-1:ℂ) • pderiv 2 p := rfl
lemma mono_d0 (m n : ℕ) : pderiv 0 (mono m n) = 0 := by simp [mono]
lemma mono_d1 (m n : ℕ) : pderiv 1 (mono m n) = (m:ℂ) • mono (m-1) n := by simp [mono, smul_eq_C_mul]; /-> ⊢ X 2 ^ n * (↑m * X 1 ^ (m - 1)) = ↑m * (X 1 ^ (m - 1) * X 2 ^ n) -/ ring
lemma mono_d2 (m n : ℕ) : pderiv 2 (mono m n) = (n:ℂ) • mono m (n-1) := by simp [mono, smul_eq_C_mul]; /-> ⊢ X 1 ^ m * (↑n * X 2 ^ (n - 1)) = ↑n * (X 1 ^ m * X 2 ^ (n - 1)) -/ ring

lemma Kd_comm (p : Pol) : pderiv 0 (Kd p) = p + Kd (pderiv 0 p) := by
  have : pderiv 0 (pderiv 2 p) = pderiv 2 (pderiv 0 p) := by
    induction p using MvPolynomial.induction_on with
    --> a : ℂ  ⊢ (pderiv 0) ((pderiv 2) (C a)) = (pderiv 2) ((pderiv 0) (C a))
    | C a => simp
    --> p q : MvPolynomial (Fin 3) ℂ;  hp : (pderiv 0) ((pderiv 2) p) = (pderiv 2) ((pderiv 0) p)
    --> hq : (pderiv 0) ((pderiv 2) q) = (pderiv 2) ((pderiv 0) q)
    --> ⊢ (pderiv 0) ((pderiv 2) (p + q)) = (pderiv 2) ((pderiv 0) (p + q))
    | add p q hp hq => simp [hp, hq]
    --> p : MvPolynomial (Fin 3) ℂ;  i : Fin 3;  hp : (pderiv 0) ((pderiv 2) p) = (pderiv 2) ((pderiv 0) p)
    --> ⊢ (pderiv 0) ((pderiv 2) (p * X i)) = (pderiv 2) ((pderiv 0) (p * X i))
    | mul_X p i hp => fin_cases i <;> simp [hp] <;> ring
  simp [Kd_apply, this]; /-> ⊢ X 0 * (pderiv 0) p + p + -(pderiv 2) ((pderiv 0) p) = p + (X 0 * (pderiv 0) p + -(pderiv 2) ((pderiv 0) p)) -/ ring

lemma Kd_iter {p : Pol} (hp : pderiv 0 p = 0) (k : ℕ) : pderiv 0 (Kd^[k+1] p) = (k+1:ℂ) • Kd^[k] p := by
  induction k with
  --> ⊢ (pderiv 0) ((⇑Kd)^[0 + 1] p) = (↑0 + 1) • (⇑Kd)^[0] p
  | zero => simp [Kd_comm, hp]
  --> ih : (pderiv 0) ((⇑Kd)^[k + 1] p) = (↑k + 1) • (⇑Kd)^[k] p
  --> ⊢ (pderiv 0) ((⇑Kd)^[k + 1 + 1] p) = (↑(k + 1) + 1) • (⇑Kd)^[k + 1] p
  | succ k ih => rw [Function.iterate_succ_apply', Kd_comm, ih, map_smul, Function.iterate_succ_apply']; push_cast; /-> ⊢ Kd ((⇑Kd)^[k] p) + (↑k + 1) • Kd ((⇑Kd)^[k] p) = (↑k + 1 + 1) • Kd ((⇑Kd)^[k] p) -/ module

variable {l : ℝ}
lemma BB_Kd (hl : 0 ≤ l) (θ η : ℝ) (p q : Pol) : BB l θ η (Kd p) q = 2*BB l θ η p (pderiv 0 q) := by
  have := wick hl θ η p q 1 0 1
  --> this : ↑1 * BB l θ η p ((pderiv 0) q) + ↑0 * BB l θ η p ((pderiv 1) q) + ↑1 / 2 * BB l θ η ((pderiv 2) p) q = (↑1 / 2 + (↑1 - ↑1) / 2 + ↑l * ↑η * (↑θ * ↑0 + ↑η * (↑1 - ↑1))) * BB l θ η (X 0 * p) q + (↑0 + ↑l * ↑θ * (↑θ * ↑0 + ↑η * (↑1 - ↑1))) * BB l θ η (X 1 * p) q - (↑1 - ↑1 + 2 * ↑l * ↑η * (↑θ * ↑0 + ↑η * (↑1 - ↑1))) * BB l θ η p (X 2 * q)
  rw [Kd_apply, BB_add_l hl, BB_smul_l]; simp at this ⊢; /-> this : BB l θ η p ((pderiv 0) q) + 2⁻¹ * BB l θ η ((pderiv 2) p) q = 2⁻¹ * BB l θ η (X 0 * p) q  ⊢ BB l θ η (X 0 * p) q + -BB l θ η ((pderiv 2) p) q = 2 * BB l θ η p ((pderiv 0) q) -/ linear_combination -2*this

lemma BB_iter (hl : 0 ≤ l) (θ η : ℝ) {p q : Pol} (hp : pderiv 0 p = 0) (hq : pderiv 0 q = 0) (k k' : ℕ) :
    BB l θ η (Kd^[k] p) (Kd^[k'] q) = if k = k' then 2^k * k ! * BB l θ η p q else 0 := by
  induction k generalizing k' with
  | zero =>
    --> ⊢ BB l θ η ((⇑Kd)^[0] p) ((⇑Kd)^[k'] q) = if 0 = k' then 2 ^ 0 * ↑0! * BB l θ η p q else 0
    rcases k' with _ | k'
    --> ⊢ BB l θ η ((⇑Kd)^[0] p) ((⇑Kd)^[0] q) = if 0 = 0 then 2 ^ 0 * ↑0! * BB l θ η p q else 0
    · simp
    --> ⊢ BB l θ η ((⇑Kd)^[0] p) ((⇑Kd)^[k' + 1] q) = if 0 = k' + 1 then 2 ^ 0 * ↑0! * BB l θ η p q else 0
    · rw [BB_conj, Function.iterate_succ_apply', BB_Kd hl]; /-> ⊢ (starRingEnd ℂ) (2 * BB l θ η ((⇑Kd)^[k'] q) ((pderiv 0) ((⇑Kd)^[0] p))) = … -/ simp [hp]
  | succ k ih =>
    --> ih : ∀ (k' : ℕ), BB l θ η ((⇑Kd)^[k] p) ((⇑Kd)^[k'] q) = if k = k' then 2 ^ k * ↑k ! * BB l θ η p q else 0
    --> ⊢ BB l θ η ((⇑Kd)^[k + 1] p) ((⇑Kd)^[k'] q) = if k + 1 = k' then 2 ^ (k + 1) * ↑(k + 1)! * BB l θ η p q else 0
    rw [Function.iterate_succ_apply', BB_Kd hl]
    --> ⊢ 2 * BB l θ η ((⇑Kd)^[k] p) ((pderiv 0) ((⇑Kd)^[k'] q)) = …
    rcases k' with _ | k'
    --> ⊢ 2 * BB l θ η ((⇑Kd)^[k] p) ((pderiv 0) ((⇑Kd)^[0] q)) = if k + 1 = 0 then … else 0
    · simp [hq]
    --> ⊢ 2 * BB l θ η ((⇑Kd)^[k] p) ((pderiv 0) ((⇑Kd)^[k' + 1] q)) = if k + 1 = k' + 1 then … else 0
    · rw [Kd_iter hq, BB_smul_r, ih]
      --> ⊢ 2 * ((↑k' + 1) * if k = k' then 2 ^ k * ↑k ! * BB l θ η p q else 0) = …
      by_cases h : k = k' <;> simp [h, Nat.factorial_succ]; /-> h : k = k'  ⊢ 2 * ((↑k' + 1) * (2 ^ k' * ↑k' ! * BB l θ η p q)) = 2 ^ (k' + 1) * ((↑k' + 1) * ↑k' !) * BB l θ η p q -/ ring

lemma BB_mono (hl : 0 ≤ l) (θ η : ℝ) {D q1 q2 p : ℝ} (hD : D = 1+l*θ^2+2*l*η^2) (e1 : D*q1 = 1+2*l*η^2)
    (e2 : D*q2 = 1+l*θ^2+l*η^2) (e3 : D*p = l*θ*η) (m n m' n' : ℕ) :
    BB l θ η (mono m n) (mono m' n') = (16*Real.pi^3/D * Lam (WP q1 q2 p m n') (m+n') m' n : ℝ) ∧
    BB l θ η (mono m n) (mono m' n') = (16*Real.pi^3/D * Lam (WP q2 q1 p n m') (n+m') n' m : ℝ) := by
  let G := fun m n m' n' => BB l θ η (mono m n) (mono m' n')
  have D0 : (D:ℂ) ≠ 0 := Complex.ofReal_ne_zero.2 (by rw [hD]; /-> ⊢ 1 + l * θ ^ 2 + 2 * l * η ^ 2 ≠ 0 -/ positivity)
  have g0 : G 0 0 0 0 = (16*Real.pi^3/D : ℝ) := by rw [hD, ← BB_one hl]; /-> ⊢ G 0 0 0 0 = BB l θ η 1 1 -/ simp [G, mono]
  have h : ∀ m n m' n', G (m+1) n m' n' = q1*m'*G m n (m'-1) n' + p*n*G m (n-1) m' n' ∧
      G m n m' (n'+1) = q2*n*G m (n-1) m' n' + p*m'*G m n (m'-1) n' := fun m n m' n' => by
    --> ⊢ G (m + 1) n m' n' = ↑q1 * ↑m' * G m n (m' - 1) n' + ↑p * ↑n * G m (n - 1) m' n' ∧ G m n m' (n' + 1) = ↑q2 * ↑n * G m (n - 1) m' n' + ↑p * ↑m' * G m n (m' - 1) n'
    have w := wick hl θ η (mono m n) (mono m' n')
    rw [mono_d0, mono_d1, mono_d2, BB_smul_l, BB_smul_r, BB_zero_r, map_natCast, show X 1*mono m n = mono (m+1) n by unfold mono; /-> ⊢ X 1 * (X 1 ^ m * X 2 ^ n) = X 1 ^ (m + 1) * X 2 ^ n -/ ring,
      show X 2*mono m' n' = mono m' (n'+1) by unfold mono; ring] at w
    have w1 := w 1 0 1; have w2 := w 0 1 0; have w3 := w 0 0 1
    --> w1 : ↑1 * 0 + ↑0 * (↑m' * BB l θ η (mono m n) (mono (m' - 1) n')) + ↑1 / 2 * (↑n * BB l θ η (mono m (n - 1)) (mono m' n')) = (↑1 / 2 + (↑1 - ↑1) / 2 + ↑l * ↑η * (↑θ * ↑0 + ↑η * (↑1 - ↑1))) * BB l θ η (X 0 * mono m n) (mono m' n') + (↑0 + ↑l * ↑θ * (↑θ * ↑0 + ↑η * (↑1 - ↑1))) * BB l θ η (mono (m + 1) n) (mono m' n') - (↑1 - ↑1 + 2 * ↑l * ↑η * (↑θ * ↑0 + ↑η * (↑1 - ↑1))) * BB l θ η (mono m n) (mono m' (n' + 1))
    --> w2 : ↑0 * 0 + ↑1 * (↑m' * BB l θ η (mono m n) (mono (m' - 1) n')) + ↑0 / 2 * (↑n * BB l θ η (mono m (n - 1)) (mono m' n')) = (↑0 / 2 + (↑0 - ↑0) / 2 + ↑l * ↑η * (↑θ * ↑1 + ↑η * (↑0 - ↑0))) * BB l θ η (X 0 * mono m n) (mono m' n') + (↑1 + ↑l * ↑θ * (↑θ * ↑1 + ↑η * (↑0 - ↑0))) * BB l θ η (mono (m + 1) n) (mono m' n') - (↑0 - ↑0 + 2 * ↑l * ↑η * (↑θ * ↑1 + ↑η * (↑0 - ↑0))) * BB l θ η (mono m n) (mono m' (n' + 1))
    --> w3 : ↑0 * 0 + ↑0 * (↑m' * BB l θ η (mono m n) (mono (m' - 1) n')) + ↑1 / 2 * (↑n * BB l θ η (mono m (n - 1)) (mono m' n')) = (↑0 / 2 + (↑0 - ↑1) / 2 + ↑l * ↑η * (↑θ * ↑0 + ↑η * (↑0 - ↑1))) * BB l θ η (X 0 * mono m n) (mono m' n') + (↑0 + ↑l * ↑θ * (↑θ * ↑0 + ↑η * (↑0 - ↑1))) * BB l θ η (mono (m + 1) n) (mono m' n') - (↑0 - ↑1 + 2 * ↑l * ↑η * (↑θ * ↑0 + ↑η * (↑0 - ↑1))) * BB l θ η (mono m n) (mono m' (n' + 1))
    rw [← Complex.ofReal_inj] at e1 e2 e3
    --> e1 : ↑(D * q1) = ↑(1 + 2 * l * η ^ 2);  e2 : ↑(D * q2) = ↑(1 + l * θ ^ 2 + l * η ^ 2)
    --> e3 : ↑(D * p) = ↑(l * θ * η)
    push_cast at e1 e2 e3 w1 w2 w3
    --> w1 : 1 * 0 + 0 * … + 1 / 2 * … = (1 / 2 + (1 - 1) / 2 + ↑l * ↑η * (↑θ * 0 + ↑η * (1 - 1))) * … + (0 + ↑l * ↑θ * (↑θ * 0 + ↑η * (1 - 1))) * … - (1 - 1 + 2 * ↑l * ↑η * (↑θ * 0 + ↑η * (1 - 1))) * …
    --> w2 : 0 * 0 + 1 * … + 0 / 2 * … = (0 / 2 + (0 - 0) / 2 + ↑l * ↑η * (↑θ * 1 + ↑η * (0 - 0))) * … + (1 + ↑l * ↑θ * (↑θ * 1 + ↑η * (0 - 0))) * … - (0 - 0 + 2 * ↑l * ↑η * (↑θ * 1 + ↑η * (0 - 0))) * …
    --> w3 : 0 * 0 + 0 * … + 1 / 2 * … = (0 / 2 + (0 - 1) / 2 + ↑l * ↑η * (↑θ * 0 + ↑η * (0 - 1))) * … + (0 + ↑l * ↑θ * (↑θ * 0 + ↑η * (0 - 1))) * … - (0 - 1 + 2 * ↑l * ↑η * (↑θ * 0 + ↑η * (0 - 1))) * …
    --> e1 : ↑D * ↑q1 = 1 + 2 * ↑l * ↑η ^ 2;  e2 : ↑D * ↑q2 = 1 + ↑l * ↑θ ^ 2 + ↑l * ↑η ^ 2
    --> e3 : ↑D * ↑p = ↑l * ↑θ * ↑η
    constructor <;> apply mul_left_cancel₀ D0 <;> simp only [mul_add (D:ℂ), ← mul_assoc, e1, e2, e3, G] <;> rw [hD] <;> push_cast
    --> ⊢ (1 + ↑l * ↑θ ^ 2 + 2 * ↑l * ↑η ^ 2) * BB l θ η (mono (m + 1) n) (mono m' n') = (1 + 2 * ↑l * ↑η ^ 2) * ↑m' * BB l θ η (mono m n) (mono (m' - 1) n') + ↑l * ↑θ * ↑η * ↑n * BB l θ η (mono m (n - 1)) (mono m' n')
    · linear_combination -(1+2*l*η^2)*w2 - 2*l*θ*η*w3
    --> ⊢ (1 + ↑l * ↑θ ^ 2 + 2 * ↑l * ↑η ^ 2) * BB l θ η (mono m n) (mono m' (n' + 1)) = (1 + ↑l * ↑θ ^ 2 + ↑l * ↑η ^ 2) * ↑n * BB l θ η (mono m (n - 1)) (mono m' n') + ↑l * ↑θ * ↑η * ↑m' * BB l θ η (mono m n) (mono (m' - 1) n')
    · linear_combination -(1+l*θ^2+2*l*η^2)*w1 - (1+l*θ^2)*w3 - l*θ*η*w2
  constructor
  --> ⊢ BB l θ η (mono m n) (mono m' n') = ↑(16 * Real.pi ^ 3 / D * Lam (WP q1 q2 p m n') (m + n') m' n)
  · rw [Complex.ofReal_mul, ← g0]
    --> ⊢ BB l θ η (mono m n) (mono m' n') = G 0 0 0 0 * ↑(Lam (WP q1 q2 p m n') (m + n') m' n)
    exact wick_solve G q1 q2 p (fun _ _ _ _ => BB_conj ..) (fun _ _ _ _ => (h ..).1) (fun _ _ _ _ => (h ..).2) m n m' n'
  --> ⊢ BB l θ η (mono m n) (mono m' n') = ↑(16 * Real.pi ^ 3 / D * Lam (WP q2 q1 p n m') (n + m') n' m)
  · rw [BB_conj, ← Complex.conj_ofReal (_*_), Complex.ofReal_mul, ← g0]; congr 1
    --> ⊢ BB l θ η (mono m' n') (mono m n) = G 0 0 0 0 * ↑(Lam (WP q2 q1 p n m') (n + m') n' m)
    exact wick_solve (fun m n m' n' => G n' m' n m) q2 q1 p (fun _ _ _ _ => BB_conj ..) (fun _ _ _ _ => (h ..).2) (fun _ _ _ _ => (h ..).1) n m n' m'

def bs (s : ℕ × ℤ) (j : ℕ) : Pol := Kd^[s.1] (mono (j+s.2.toNat) (j+(-s.2).toNat))
def cs (s : ℕ × ℤ) : ℝ := 16*Real.pi^3 * 2^s.1 * s.1 ! * s.2.natAbs !
def cc (s s' : ℕ × ℤ) (i j : ℕ) : ℝ := if s = s' then cs s * i ! * j ! * ww s.2.natAbs j else 0

lemma BB_bs (hl : 0 ≤ l) (θ η D q1 q2 p : ℝ) (hD : D = 1+l*θ^2+2*l*η^2) (e1 : D*q1 = 1+2*l*η^2)
    (e2 : D*q2 = 1+l*θ^2+l*η^2) (e3 : D*p = l*θ*η) (s s' : ℕ × ℤ) (i j : ℕ) :
    BB l θ η (bs s i) (bs s' j) = (cc s s' i j * ((if 0 ≤ s.2 then (WP q1 q2 p (i+s.2.natAbs) j).coeff i else (WP q2 q1 p (i+s.2.natAbs) j).coeff i)/D) : ℝ) := by
  obtain ⟨k, L⟩ := s; obtain ⟨k', L'⟩ := s'
  --> k : ℕ;  L : ℤ;  k' : ℕ;  L' : ℤ
  --> ⊢ BB l θ η (bs (k, L) i) (bs (k', L') j) = ↑(cc (k, L) (k', L') i j * ((if 0 ≤ (k, L).2 then (WP q1 q2 p (i + (k, L).2.natAbs) j).coeff i else (WP q2 q1 p (i + (k, L).2.natAbs) j).coeff i) / D))
  have h := BB_mono hl θ η hD e1 e2 e3
  --> h : ∀ (m n m' n' : ℕ), BB l θ η (mono m n) (mono m' n') = ↑(16 * Real.pi ^ 3 / D * Lam (WP q1 q2 p m n') (m + n') m' n) ∧ BB l θ η (mono m n) (mono m' n') = ↑(16 * Real.pi ^ 3 / D * Lam (WP q2 q1 p n m') (n + m') n' m)
  simp only [bs, cc, cs, Prod.mk.injEq]
  --> ⊢ BB l θ η ((⇑Kd)^[k] (mono (i + L.toNat) (i + (-L).toNat))) ((⇑Kd)^[k'] (mono (j + L'.toNat) (j + (-L').toNat))) = ↑((if k = k' ∧ L = L' then 16 * Real.pi ^ 3 * 2 ^ k * ↑k ! * ↑L.natAbs ! * ↑i ! * ↑j ! * ww L.natAbs j else 0) * ((if 0 ≤ L then (WP q1 q2 p (i + L.natAbs) j).coeff i else (WP q2 q1 p (i + L.natAbs) j).coeff i) / D))
  rw [BB_iter hl θ η (mono_d0 _ _) (mono_d0 _ _)]
  --> ⊢ (if k = k' then 2 ^ k * ↑k ! * BB l θ η … … else 0) = …
  by_cases hk : k = k'
  swap; /-> hk : ¬k = k' -/ · simp [hk]
  --> hk : k = k'
  by_cases hL : L = L'
  swap; /-> hL : ¬L = L' -/ · rw [(h ..).1, Lam, if_pos hk, if_neg (by omega)]; /-> ⊢ 2 ^ k * ↑k ! * ↑(16 * Real.pi ^ 3 / D * 0) = … -/ simp [hL]
  --> hL : L = L'
  subst hk hL
  --> ⊢ (if k = k then 2 ^ k * ↑k ! * BB l θ η … (mono (j + L.toNat) (j + (-L).toNat)) else 0) = ↑((if k = k ∧ L = L then … else 0) * …)
  simp only [if_true, and_self]
  --> ⊢ 2 ^ k * ↑k ! * BB l θ η (mono (i + L.toNat) (i + (-L).toNat)) (mono (j + L.toNat) (j + (-L).toNat)) = ↑(16 * Real.pi ^ 3 * 2 ^ k * ↑k ! * ↑L.natAbs ! * ↑i ! * ↑j ! * ww L.natAbs j * ((if 0 ≤ L then (WP q1 q2 p (i + L.natAbs) j).coeff i else (WP q2 q1 p (i + L.natAbs) j).coeff i) / D))
  split_ifs with h0
  --> h0 : 0 ≤ L
  --> ⊢ 2 ^ k * ↑k ! * BB l θ η (mono (i + L.toNat) (i + (-L).toNat)) (mono (j + L.toNat) (j + (-L).toNat)) = ↑(16 * Real.pi ^ 3 * 2 ^ k * ↑k ! * ↑L.natAbs ! * ↑i ! * ↑j ! * ww L.natAbs j * ((WP q1 q2 p (i + L.natAbs) j).coeff i / D))
  · rw [(h ..).1, Lam, if_pos (by omega), show (-L).toNat = 0 by omega, show L.toNat = L.natAbs by omega,
      ← Nat.add_choose_mul_factorial_mul_factorial j, ww]; push_cast; /-> ⊢ 2 ^ k * ↑k ! * (16 * ↑Real.pi ^ 3 / ↑D * (↑((j + L.natAbs).choose L.natAbs) * ↑j ! * ↑L.natAbs ! * ↑(i + 0)! * ↑((WP q1 q2 p (i + L.natAbs) (j + 0)).coeff (i + 0)))) = 16 * ↑Real.pi ^ 3 * 2 ^ k * ↑k ! * ↑L.natAbs ! * ↑i ! * ↑j ! * ↑((j + L.natAbs).choose L.natAbs) * (↑((WP q1 q2 p (i + L.natAbs) j).coeff i) / ↑D) -/ ring
  --> h0 : ¬0 ≤ L
  --> ⊢ 2 ^ k * ↑k ! * BB l θ η (mono (i + L.toNat) (i + (-L).toNat)) (mono (j + L.toNat) (j + (-L).toNat)) = ↑(16 * Real.pi ^ 3 * 2 ^ k * ↑k ! * ↑L.natAbs ! * ↑i ! * ↑j ! * ww L.natAbs j * ((WP q2 q1 p (i + L.natAbs) j).coeff i / D))
  · rw [(h ..).2, Lam, if_pos (by omega), show L.toNat = 0 by omega, show (-L).toNat = L.natAbs by omega,
      ← Nat.add_choose_mul_factorial_mul_factorial j, ww]; push_cast; /-> ⊢ 2 ^ k * ↑k ! * (16 * ↑Real.pi ^ 3 / ↑D * (↑((j + L.natAbs).choose L.natAbs) * ↑j ! * ↑L.natAbs ! * ↑(i + 0)! * ↑((WP q2 q1 p (i + L.natAbs) (j + 0)).coeff (i + 0)))) = 16 * ↑Real.pi ^ 3 * 2 ^ k * ↑k ! * ↑L.natAbs ! * ↑i ! * ↑j ! * ↑((j + L.natAbs).choose L.natAbs) * (↑((WP q2 q1 p (i + L.natAbs) j).coeff i) / ↑D) -/ ring

def FF (V : C3 → ℝ) (p q : Pol) : ℂ := ∫ z, conj (ev p z) * ev q z * (V z * Real.exp (-QQ 0 0 0 z) : ℝ)
lemma FF_int {V : C3 → ℝ} (hV : Tame V) (p q : Pol) : Integrable fun z => conj (ev p z) * ev q z * (V z * Real.exp (-QQ 0 0 0 z) : ℝ) :=
  hV.int (ev2_temp p q) (QQ_cont 0 0 0) (by norm_num) (QQ_ge le_rfl 0 0)
lemma FF_sub {V W : C3 → ℝ} (hV : Tame V) (hW : Tame W) (p q : Pol) : FF (fun z => V z - W z) p q = FF V p q - FF W p q := by
  unfold FF; rw [← integral_sub (FF_int hV p q) (FF_int hW p q)]; congr 1; ext z; push_cast; /-> z : C3  ⊢ (starRingEnd ℂ) (ev p z) * ev q z * ((↑(V z) - ↑(W z)) * Complex.exp (-↑(QQ 0 0 0 z))) = (starRingEnd ℂ) (ev p z) * ev q z * (↑(V z) * Complex.exp (-↑(QQ 0 0 0 z))) - (starRingEnd ℂ) (ev p z) * ev q z * (↑(W z) * Complex.exp (-↑(QQ 0 0 0 z))) -/ ring
lemma FF_const (E : ℝ) (p q : Pol) : FF (fun _ => E) p q = E * BB 0 0 0 p q := by
  unfold FF BB den; rw [← integral_const_mul]; congr 1; ext z; push_cast; /-> z : C3  ⊢ (starRingEnd ℂ) (ev p z) * ev q z * (↑E * Complex.exp (-↑(QQ 0 0 0 z))) = ↑E * ((starRingEnd ℂ) (ev p z) * ev q z * Complex.exp (-↑(QQ 0 0 0 z))) -/ ring

lemma FF_Cb (d : ℝ) {θ : ℝ} (hθ : θ ≠ 0) (η : ℝ) (p q : Pol) (c : ℝ) (f : ℝ → ℝ) (hf : Measurable f)
    (h : ∀ v, BB (v^2/2) θ η p q = (c * (f (av v)/(1+v^2)) : ℝ)) : FF (Cb d θ η) p q = (c * ∫ a, f a ∂mu d : ℝ) := by
  let F : C3 → ℝ → ℂ := fun z v => den 0 0 0 p q z * gw (√(‖ell θ η z‖^2+d^2)) v
  have ae : ∀ᵐ z : C3, 0 < √(‖ell θ η z‖^2+d^2) := (ell_ae hθ η).mono fun z hz => by have := norm_pos_iff.2 hz; /-> z : C3;  hz : ell θ η z ≠ 0;  this : 0 < ‖ell θ η z‖  ⊢ 0 < √(‖ell θ η z‖ ^ 2 + d ^ 2) -/ positivity
  have hi : Integrable (Function.uncurry F) (volume.prod (volume.restrict (Set.Ioi 0))) := by
    rw [integrable_prod_iff (Continuous.aestronglyMeasurable (by simp only [F, den, gw]; /-> ⊢ Continuous (Function.uncurry fun z v => (starRingEnd ℂ) (ev p z) * ev q z * ↑(Real.exp (-QQ 0 0 0 z)) * ↑(√(2 / Real.pi) * Real.exp (-(√(‖ell θ η z‖ ^ 2 + d ^ 2) ^ 2 / 2) * v ^ 2))) -/ fun_prop))]
    --> ⊢ (∀ᵐ (x : C3), Integrable (fun y => Function.uncurry F (x, y)) (volume.restrict (Set.Ioi 0))) ∧ Integrable (fun x => ∫ (y : ℝ) in Set.Ioi 0, ‖Function.uncurry F (x, y)‖) volume
    refine ⟨ae.mono fun z hz => (gw_integrable hz).ofReal.const_mul (den 0 0 0 p q z), (FF_int (tame_Cb d hθ η) p q).norm.congr (ae.mono fun z hz => ?_)⟩
    --> z : C3;  hz : 0 < √(‖ell θ η z‖ ^ 2 + d ^ 2)
    --> ⊢ (fun a => ‖(starRingEnd ℂ) (ev p a) * ev q a * ↑(Cb d θ η a * Real.exp (-QQ 0 0 0 a))‖) z = … z
    simp only [Function.uncurry, F, norm_mul, Complex.norm_real, Real.norm_of_nonneg (gw_pos _ _).le]
    --> ⊢ ‖(starRingEnd ℂ) (ev p z)‖ * ‖ev q z‖ * (‖Cb d θ η z‖ * ‖Real.exp (-QQ 0 0 0 z)‖) = ∫ (y : ℝ) in Set.Ioi 0, ‖den 0 0 0 p q z‖ * gw (√(‖ell θ η z‖ ^ 2 + d ^ 2)) y
    rw [integral_const_mul, gw_integral hz, Cb, Real.norm_of_nonneg (by positivity)]
    --> ⊢ … * (1 / √(‖ell θ η z‖ ^ 2 + d ^ 2) * ‖Real.exp (-QQ 0 0 0 z)‖) = ‖den 0 0 0 p q z‖ * (1 / √(‖ell θ η z‖ ^ 2 + d ^ 2))
    simp only [den, norm_mul, Complex.norm_real]; /-> ⊢ … = ‖(starRingEnd ℂ) (ev p z)‖ * ‖ev q z‖ * ‖Real.exp (-QQ 0 0 0 z)‖ * (1 / √(‖ell θ η z‖ ^ 2 + d ^ 2)) -/ ring
  calc _ = ∫ z, ∫ v in Set.Ioi 0, F z v := integral_congr_ae (ae.mono fun z hz => by
        --> z : C3;  hz : 0 < √(‖ell θ η z‖ ^ 2 + d ^ 2)
        --> ⊢ (starRingEnd ℂ) (ev p z) * ev q z * ↑(Cb d θ η z * Real.exp (-QQ 0 0 0 z)) = (fun z => ∫ (v : ℝ) in Set.Ioi 0, F z v) z
        simp only [F]; rw [integral_const_mul, integral_complex_ofReal, gw_integral hz, den, Cb]; push_cast; /-> ⊢ (starRingEnd ℂ) (ev p z) * ev q z * (1 / ↑√(‖ell θ η z‖ ^ 2 + d ^ 2) * Complex.exp (-↑(QQ 0 0 0 z))) = (starRingEnd ℂ) (ev p z) * ev q z * Complex.exp (-↑(QQ 0 0 0 z)) * (1 / ↑√(‖ell θ η z‖ ^ 2 + d ^ 2)) -/ ring)
    _ = _ := by
      rw [integral_integral_swap hi, mu_eq d hf, ← integral_const_mul, ← integral_complex_ofReal]
      --> ⊢ ∫ (y : ℝ) in Set.Ioi 0, ∫ (x : C3), F x y = ∫ (x : ℝ) in Set.Ioi 0, ↑(c * (gw d x / (1 + x ^ 2) * f (av x)))
      congr 1; ext v
      --> v : ℝ  ⊢ ∫ (x : C3), F x v = ↑(c * (gw d v / (1 + v ^ 2) * f (av v)))
      have : ∀ z, F z v = gw d v * den (v^2/2) θ η p q z := fun z => by
        --> z : C3  ⊢ F z v = ↑(gw d v) * den (v ^ 2 / 2) θ η p q z
        have : Real.exp (-QQ 0 0 0 z) * gw (√(‖ell θ η z‖^2+d^2)) v = gw d v * Real.exp (-QQ (v^2/2) θ η z) := by
          unfold gw; rw [Real.sq_sqrt (by positivity), mul_left_comm, mul_assoc, ← Real.exp_add, ← Real.exp_add]
          --> ⊢ √(2 / Real.pi) * Real.exp (-QQ 0 0 0 z + -((‖ell θ η z‖ ^ 2 + d ^ 2) / 2) * v ^ 2) = √(2 / Real.pi) * Real.exp (-(d ^ 2 / 2) * v ^ 2 + -QQ (v ^ 2 / 2) θ η z)
          congr 2; unfold QQ; /-> ⊢ -(‖cR z‖ ^ 2 / 2 + ‖cX z‖ ^ 2 + ‖cR z - z 2‖ ^ 2 / 2 + 0 * ‖ell 0 0 z‖ ^ 2) + … = -(d ^ 2 / 2) * v ^ 2 + -(‖cR z‖ ^ 2 / 2 + ‖cX z‖ ^ 2 + ‖cR z - z 2‖ ^ 2 / 2 + v ^ 2 / 2 * ‖ell θ η z‖ ^ 2) -/ ring
        simp only [F, den]; rw [mul_assoc, ← Complex.ofReal_mul, this]; push_cast; /-> ⊢ (starRingEnd ℂ) (ev p z) * ev q z * (↑(gw d v) * Complex.exp (-↑(QQ (v ^ 2 / 2) θ η z))) = ↑(gw d v) * ((starRingEnd ℂ) (ev p z) * ev q z * Complex.exp (-↑(QQ (v ^ 2 / 2) θ η z))) -/ ring
      simp only [this]; rw [integral_const_mul, ← BB, h]; push_cast; /-> ⊢ ↑(gw d v) * (↑c * (↑(f (av v)) / (1 + ↑v ^ 2))) = ↑c * (↑(gw d v) / (1 + ↑v ^ 2) * ↑(f (av v))) -/ ring

def pot (d E : ℝ) : C3 → ℝ := fun z => Cb 0 2 0 z - Cb d 1 1 z - Cb d (-1) 1 z - E
lemma pot_tame (d E : ℝ) : Tame (pot d E) :=
  (((tame_Cb 0 two_ne_zero 0).sub (tame_Cb d one_ne_zero 1)).sub (tame_Cb d (by norm_num) 1)).sub (tame_const E)

lemma FF_bs (d E : ℝ) (s s' : ℕ × ℤ) {i j : ℕ} (hi : (i+s.2.toNat)%2 ≠ 0) (hj : (j+s'.2.toNat)%2 ≠ 0) :
    FF (pot d E) (bs s i) (bs s' j) = (if s = s' then cs s * i ! * j ! * HH d s.2.natAbs s.2.toNat E i j else 0 : ℝ) := by
  have eh : ∀ θ : ℝ, θ^2 = 1 → FF (Cb d θ 1) (bs s i) (bs s' j) = (cc s s' i j * KK d s.2.natAbs j i : ℝ) := fun θ hθ => by
    --> θ : ℝ;  hθ : θ ^ 2 = 1  ⊢ FF (Cb d θ 1) (bs s i) (bs s' j) = ↑(cc s s' i j * KK d s.2.natAbs j i)
    refine FF_Cb d (by rintro rfl; simp at hθ) 1 _ _ _ _ (by unfold TT; fun_prop) fun v => ?_
    --> v : ℝ
    --> ⊢ BB (v ^ 2 / 2) θ 1 (bs s i) (bs s' j) = ↑(cc s s' i j * (TT s.2.natAbs j i (av v) / (1 + v ^ 2)))
    have := (av_mem v).1
    --> this : 0 ≤ av v
    rw [BB_bs (by positivity) θ 1 ((1+v^2)*(1+av v)) (1/(1+av v)) (1/(1+av v)) (θ*(av v/(1+av v))) (by rw [hθ, av]; field_simp; /-> ⊢ (1 + v ^ 2) * 2 + v ^ 2 = 2 + v ^ 2 + v ^ 2 * 2 -/ ring)
      (by field_simp) (by rw [hθ]; field_simp; ring) (by unfold av; field_simp), ite_self]
    --> ⊢ ↑(cc s s' i j * ((WP (1 / (1 + av v)) (1 / (1 + av v)) (θ * (av v / (1 + av v))) (i + s.2.natAbs) j).coeff i / ((1 + v ^ 2) * (1 + av v)))) = …
    congr 1
    --> ⊢ cc s s' i j * … = cc s s' i j * …
    by_cases h : s = s'
    --> h : s = s'
    · subst h; rw [← WP_TT hθ _ _ (by omega)]; /-> hj : (j + s.2.toNat) % 2 ≠ 0  ⊢ cc s s i j * … = cc s s i j * (1 / (1 + av v) * (WP (1 / (1 + av v)) (1 / (1 + av v)) (θ * (av v / (1 + av v))) (i + s.2.natAbs) j).coeff i / (1 + v ^ 2)) -/ field_simp
    --> h : ¬s = s'
    · simp [cc, h]
  have ee : FF (Cb 0 2 0) (bs s i) (bs s' j) = ((if i = j then cc s s' i j else 0) * Vee (j+s.2.toNat) : ℝ) := by
    refine FF_Cb 0 two_ne_zero 0 _ _ _ _ (by unfold tau; fun_prop) fun v => ?_
    --> v : ℝ
    --> ⊢ BB (v ^ 2 / 2) 2 0 (bs s i) (bs s' j) = ↑((if i = j then cc s s' i j else 0) * (tau (av v) ^ (j + s.2.toNat) / (1 + 2 * av v) / (1 + v ^ 2)))
    rw [BB_bs (by positivity) 2 0 (1+2*v^2) (tau (av v)) 1 0 (by ring) (by rw [tau_av]; field_simp; ring) (by ring) (by ring), WP_diag, WP_diag, av_two]
    --> ⊢ ↑(cc s s' i j * ((if 0 ≤ s.2 then if i = j then tau (av v) ^ (i + s.2.natAbs) * 1 ^ j else 0 else if i = j then 1 ^ (i + s.2.natAbs) * tau (av v) ^ j else 0) / (1 + 2 * v ^ 2))) = ↑((if i = j then cc s s' i j else 0) * (tau (av v) ^ (j + s.2.toNat) / ((1 + 2 * v ^ 2) / (1 + v ^ 2)) / (1 + v ^ 2)))
    congr 1
    --> ⊢ cc s s' i j * … = (if i = j then cc s s' i j else 0) * …
    by_cases h : i = j
    swap; /-> h : ¬i = j -/ · simp [h]
    --> h : i = j
    simp only [h, if_true, one_pow]
    --> ⊢ cc s s' j j * ((if 0 ≤ s.2 then tau (av v) ^ (j + s.2.natAbs) * 1 else 1 * tau (av v) ^ j) / (1 + 2 * v ^ 2)) = cc s s' j j * …
    split_ifs
    --> h✝ : 0 ≤ s.2  ⊢ cc s s' j j * (tau (av v) ^ (j + s.2.natAbs) * 1 / (1 + 2 * v ^ 2)) = …
    · rw [show s.2.toNat = s.2.natAbs by omega]; /-> ⊢ … = cc s s' j j * (tau (av v) ^ (j + s.2.natAbs) / ((1 + 2 * v ^ 2) / (1 + v ^ 2)) / (1 + v ^ 2)) -/ field_simp
    --> h✝ : ¬0 ≤ s.2  ⊢ cc s s' j j * (1 * tau (av v) ^ j / (1 + 2 * v ^ 2)) = …
    · rw [show s.2.toNat = 0 by omega, add_zero]; /-> ⊢ … = cc s s' j j * (tau (av v) ^ j / ((1 + 2 * v ^ 2) / (1 + v ^ 2)) / (1 + v ^ 2)) -/ field_simp
  have t1 := tame_Cb 0 two_ne_zero 0; have t2 := tame_Cb d one_ne_zero 1; have t3 := tame_Cb d (θ := -1) (by norm_num) 1
  --> t1 : Tame (Cb 0 2 0);  t2 : Tame (Cb d 1 1);  t3 : Tame (Cb d (-1) 1)
  unfold pot
  --> ⊢ FF (fun z => Cb 0 2 0 z - Cb d 1 1 z - Cb d (-1) 1 z - E) (bs s i) (bs s' j) = …
  rw [FF_sub ((t1.sub t2).sub t3) (tame_const E), FF_sub (t1.sub t2) t3, FF_sub t1 t2, ee, eh 1 (by simp), eh (-1) (by simp), FF_const,
    BB_bs le_rfl 0 0 1 1 1 0 (by ring) (by ring) (by ring) (by ring), ite_self, WP_diag, HH_symm, HH, cc]
  simp only [eq_comm (a := j), one_pow]
  split_ifs <;> push_cast <;> ring

end Trion
end

/-! The claim about polynomials is equivalent to the positivity of every sector's matrix. -/
noncomputable section
namespace Trion
open MeasureTheory Finset Filter Topology ComplexConjugate MvPolynomial
open scoped Nat

def IsOdd (p : Pol) : Prop := ∀ r x w : ℂ, eval ![r,-x,w] p = -eval ![r,x,w] p

def nb (s : ℕ × ℤ) (j : ℕ) : Pol := (if (j+s.2.toNat)%2 = 0 then 0 else 1/(j ! : ℂ)) • bs s j

lemma nb_odd (s : ℕ × ℤ) (j : ℕ) : IsOdd (nb s j) := fun r x w => by
  --> ⊢ (eval ![r, -x, w]) (nb s j) = -(eval ![r, x, w]) (nb s j)
  have : ∀ k m (p : Pol), Kd^[k] (X 1^m * p) = X 1^m * Kd^[k] p := fun k m =>
    Function.Commute.iterate_left (g := fun p : Pol => X 1^m*p) (fun p => by simp [Kd_apply]; ring) k
  unfold nb; split_ifs with h
  --> h : (j + s.2.toNat) % 2 = 0  ⊢ (eval ![r, -x, w]) (0 • bs s j) = -(eval ![r, x, w]) (0 • bs s j)
  · simp
  --> h : ¬(j + s.2.toNat) % 2 = 0
  --> ⊢ (eval ![r, -x, w]) ((1 / ↑j !) • bs s j) = -(eval ![r, x, w]) ((1 / ↑j !) • bs s j)
  · rw [bs, mono, this]
    --> ⊢ (eval ![r, -x, w]) ((1 / ↑j !) • (X 1 ^ (j + s.2.toNat) * (⇑Kd)^[s.1] (X 2 ^ (j + (-s.2).toNat)))) = -(eval ![r, x, w]) ((1 / ↑j !) • (X 1 ^ (j + s.2.toNat) * (⇑Kd)^[s.1] (X 2 ^ (j + (-s.2).toNat))))
    have ev : ∀ k (p : Pol), p ∈ Algebra.adjoin ℂ {X 0, X 2} → Kd^[k] p ∈ Algebra.adjoin ℂ {(X 0 : Pol), X 2} := fun k =>
      Set.MapsTo.iterate (fun p hp => by
        --> k : ℕ;  p : Pol;  hp : p ∈ ↑ℂ[X 0, X 2]  ⊢ Kd p ∈ ↑ℂ[X 0, X 2]
        rw [SetLike.mem_coe, Kd_apply]
        --> ⊢ X 0 * p + -1 • (pderiv 2) p ∈ ℂ[X 0, X 2]
        refine add_mem (mul_mem (Algebra.subset_adjoin (by simp)) hp) (Subalgebra.smul_mem _ ?_ _)
        --> ⊢ (pderiv 2) p ∈ ℂ[X 0, X 2]
        induction hp using Algebra.adjoin_induction with
        --> x : Pol;  h : x ∈ {X 0, X 2}  ⊢ (pderiv 2) x ∈ ℂ[X 0, X 2]
        | mem x h => rcases h with rfl | rfl <;> simp
        --> ⊢ (pderiv 2) ((algebraMap ℂ Pol) r✝) ∈ ℂ[X 0, X 2]
        | algebraMap => simp
        --> x y : Pol;  hx✝ : x ∈ ℂ[X 0, X 2];  hy✝ : y ∈ ℂ[X 0, X 2];  a : (pderiv 2) x ∈ ℂ[X 0, X 2]
        --> b : (pderiv 2) y ∈ ℂ[X 0, X 2]  ⊢ (pderiv 2) (x + y) ∈ ℂ[X 0, X 2]
        | add x y _ _ a b => rw [map_add]; /-> ⊢ (pderiv 2) x + (pderiv 2) y ∈ ℂ[X 0, X 2] -/ exact add_mem a b
        --> x y : Pol;  a : x ∈ ℂ[X 0, X 2];  b : y ∈ ℂ[X 0, X 2];  c : (pderiv 2) x ∈ ℂ[X 0, X 2]
        --> d : (pderiv 2) y ∈ ℂ[X 0, X 2]  ⊢ (pderiv 2) (x * y) ∈ ℂ[X 0, X 2]
        | mul x y a b c d => rw [pderiv_mul]; exact add_mem (mul_mem c b) (mul_mem a d)) k
    have e2 : ∀ p ∈ Algebra.adjoin ℂ {(X 0 : Pol), X 2}, eval ![r,-x,w] p = eval ![r,x,w] p := fun p hp => by
      --> p : MvPolynomial (Fin 3) ℂ;  hp : p ∈ ℂ[X 0, X 2]  ⊢ (eval ![r, -x, w]) p = (eval ![r, x, w]) p
      induction hp using Algebra.adjoin_induction with
      --> x : MvPolynomial (Fin 3) ℂ;  h : x ∈ {X 0, X 2}  ⊢ (eval ![r, -x✝, w]) x = (eval ![r, x✝, w]) x
      | mem x h => rcases h with rfl | rfl <;> simp
      --> ⊢ (eval ![r, -x, w]) ((algebraMap ℂ (MvPolynomial (Fin 3) ℂ)) r✝) = (eval ![r, x, w]) ((algebraMap ℂ (MvPolynomial (Fin 3) ℂ)) r✝)
      | algebraMap => simp
      --> x y : MvPolynomial (Fin 3) ℂ;  hx✝ : x ∈ ℂ[X 0, X 2];  hy✝ : y ∈ ℂ[X 0, X 2]
      --> a : (eval ![r, -x✝, w]) x = (eval ![r, x✝, w]) x;  b : (eval ![r, -x✝, w]) y = (eval ![r, x✝, w]) y
      --> ⊢ (eval ![r, -x✝, w]) (x + y) = (eval ![r, x✝, w]) (x + y)
      | add x y _ _ a b => simp [a, b]
      --> x y : MvPolynomial (Fin 3) ℂ;  hx✝ : x ∈ ℂ[X 0, X 2];  hy✝ : y ∈ ℂ[X 0, X 2]
      --> a : (eval ![r, -x✝, w]) x = (eval ![r, x✝, w]) x;  b : (eval ![r, -x✝, w]) y = (eval ![r, x✝, w]) y
      --> ⊢ (eval ![r, -x✝, w]) (x * y) = (eval ![r, x✝, w]) (x * y)
      | mul x y _ _ a b => simp [a, b]
    rw [smul_eval, smul_eval, map_mul, map_mul, e2 _ (ev _ _ (pow_mem (Algebra.subset_adjoin (by simp)) _))]
    --> ⊢ 1 / ↑j ! * ((eval ![r, -x, w]) (X 1 ^ (j + s.2.toNat)) * (eval ![r, x, w]) ((⇑Kd)^[s.1] (X 2 ^ (j + (-s.2).toNat)))) = -(1 / ↑j ! * ((eval ![r, x, w]) (X 1 ^ (j + s.2.toNat)) * (eval ![r, x, w]) ((⇑Kd)^[s.1] (X 2 ^ (j + (-s.2).toNat)))))
    simp [Odd.neg_pow (Nat.odd_iff.2 (show (j+s.2.toNat)%2 = 1 by omega))]

lemma odd_span {p : Pol} (hp : IsOdd p) : ∃ (S : Finset (ℕ × ℤ)) (n : ℕ) (c : ℕ × ℤ → ℕ → ℂ), p = ∑ s ∈ S, ∑ j ∈ range n, c s j • nb s j := by
  let Sp := Submodule.span ℂ (Set.range fun i : (ℕ × ℤ) × ℕ => nb i.1 i.2)
  have h0 : ∀ s j, nb s j ∈ Sp := fun s j => Submodule.subset_span ⟨(s, j), rfl⟩
  have h1 : Sp ≤ Sp.comap Kd := Submodule.span_le.2 (by
    --> ⊢ (Set.range fun i => nb i.1 i.2) ⊆ ↑(Submodule.comap Kd Sp)
    rintro _ ⟨⟨s, j⟩, rfl⟩
    --> s : ℕ × ℤ;  j : ℕ  ⊢ (fun i => nb i.1 i.2) (s, j) ∈ ↑(Submodule.comap Kd Sp)
    have := h0 (s.1+1, s.2) j
    --> this : nb (s.1 + 1, s.2) j ∈ Sp
    rwa [nb, bs, Function.iterate_succ_apply', ← map_smul] at this)
  have h2 : ∀ k m n, m%2 = 1 → X 0^k * mono m n ∈ Sp := fun k m n hm => by
    --> k m n : ℕ;  hm : m % 2 = 1  ⊢ X 0 ^ k * mono m n ∈ Sp
    induction k generalizing n with
    | zero =>
      --> ⊢ X 0 ^ 0 * mono m n ∈ Sp
      have := Sp.smul_mem ((min m n)! : ℂ) (h0 (0, (m:ℤ)-n) (min m n))
      --> this : ↑(min m n)! • nb (0, ↑m - ↑n) (min m n) ∈ Sp
      simp only [nb, bs] at this
      --> this : ↑(min m n)! • (if (min m n + (↑m - ↑n).toNat) % 2 = 0 then 0 else 1 / ↑(min m n)!) • (⇑Kd)^[0] (mono (min m n + (↑m - ↑n).toNat) (min m n + (-(↑m - ↑n)).toNat)) ∈ Sp
      rw [show min m n + ((m:ℤ)-n).toNat = m by omega, show min m n + (-((m:ℤ)-n)).toNat = n by omega] at this
      --> this : ↑(min m n)! • (if m % 2 = 0 then 0 else 1 / ↑(min m n)!) • (⇑Kd)^[0] (mono m n) ∈ Sp
      simpa [hm, smul_smul, Nat.factorial_ne_zero] using this
    | succ k ih =>
      --> ih : ∀ (n : ℕ), X 0 ^ k * mono m n ∈ Sp  ⊢ X 0 ^ (k + 1) * mono m n ∈ Sp
      convert Sp.add_mem (Submodule.mem_comap.1 (h1 (ih n))) (Sp.smul_mem (n:ℂ) (ih (n-1))) using 1
      --> ⊢ X 0 ^ (k + 1) * mono m n = Kd (X 0 ^ k * mono m n) + ↑n • (X 0 ^ k * mono m (n - 1))
      simp [Kd_apply, mono_d2]; /-> ⊢ X 0 ^ (k + 1) * mono m n = X 0 * (X 0 ^ k * mono m n) -/ ring
  have h3 : ∀ q : Pol, ∃ q' ∈ Sp, ∀ r x w, 2*eval ![r,x,w] q' = eval ![r,x,w] q - eval ![r,-x,w] q := fun q => by
    --> q : Pol
    --> ⊢ ∃ q' ∈ Sp, ∀ (r x w : ℂ), 2 * (eval ![r, x, w]) q' = (eval ![r, x, w]) q - (eval ![r, -x, w]) q
    induction q using MvPolynomial.induction_on' with
    | monomial u a =>
      --> u : Fin 3 →₀ ℕ;  a : ℂ
      --> ⊢ ∃ q' ∈ Sp, ∀ (r x w : ℂ), 2 * (eval ![r, x, w]) q' = (eval ![r, x, w]) ((monomial u) a) - (eval ![r, -x, w]) ((monomial u) a)
      rcases Nat.even_or_odd (u 1) with h | h
      --> h : Even (u 1)
      · exact ⟨0, Sp.zero_mem, fun r x w => by simp [eval_monomial, Fin.prod_univ_three, h.neg_pow]⟩
      --> h : Odd (u 1)
      · exact ⟨_, Sp.smul_mem a (h2 (u 0) (u 1) (u 2) (Nat.odd_iff.1 h)), fun r x w => by
          --> r x w : ℂ  ⊢ 2 * (eval ![r, x, w]) (a • (X 0 ^ u 0 * mono (u 1) (u 2))) = …
          simp [eval_monomial, Fin.prod_univ_three, h.neg_pow, mono]; /-> ⊢ 2 * (a * (r ^ u 0 * (x ^ u 1 * w ^ u 2))) = a * (r ^ u 0 * x ^ u 1 * w ^ u 2) + a * (r ^ u 0 * x ^ u 1 * w ^ u 2) -/ ring⟩
    | add p q hp hq =>
      --> hp✝ : IsOdd p✝;  p q : MvPolynomial (Fin 3) ℂ
      --> hp : ∃ q' ∈ Sp, ∀ (r x w : ℂ), 2 * (eval ![r, x, w]) q' = (eval ![r, x, w]) p - (eval ![r, -x, w]) p
      --> hq : ∃ q' ∈ Sp, ∀ (r x w : ℂ), 2 * (eval ![r, x, w]) q' = (eval ![r, x, w]) q - (eval ![r, -x, w]) q
      --> ⊢ ∃ q' ∈ Sp, ∀ (r x w : ℂ), 2 * (eval ![r, x, w]) q' = (eval ![r, x, w]) (p + q) - (eval ![r, -x, w]) (p + q)
      obtain ⟨a, ha, ha'⟩ := hp; obtain ⟨b, hb, hb'⟩ := hq
      --> hp : IsOdd p✝;  a : Pol;  ha : a ∈ Sp
      --> ha' : ∀ (r x w : ℂ), 2 * (eval ![r, x, w]) a = (eval ![r, x, w]) p - (eval ![r, -x, w]) p;  b : Pol
      --> hb : b ∈ Sp
      --> hb' : ∀ (r x w : ℂ), 2 * (eval ![r, x, w]) b = (eval ![r, x, w]) q - (eval ![r, -x, w]) q
      exact ⟨a+b, Sp.add_mem ha hb, fun r x w => by simp only [map_add, mul_add, ha', hb']; /-> r x w : ℂ  ⊢ (eval ![r, x, w]) p - (eval ![r, -x, w]) p + ((eval ![r, x, w]) q - (eval ![r, -x, w]) q) = (eval ![r, x, w]) p + (eval ![r, x, w]) q - ((eval ![r, -x, w]) p + (eval ![r, -x, w]) q) -/ ring⟩
  obtain ⟨q, hq, hq'⟩ := h3 p
  --> q : Pol;  hq : q ∈ Sp
  --> hq' : ∀ (r x w : ℂ), 2 * (eval ![r, x, w]) q = (eval ![r, x, w]) p - (eval ![r, -x, w]) p
  obtain rfl : q = p := MvPolynomial.funext fun z => by
    --> z : Fin 3 → ℂ  ⊢ (eval z) q = (eval z) p
    rw [show z = ![z 0, z 1, z 2] by ext i; /-> i : Fin 3  ⊢ z i = ![z 0, z 1, z 2] i -/ fin_cases i <;> rfl]
    --> ⊢ (eval ![z 0, z 1, z 2]) q = (eval ![z 0, z 1, z 2]) p
    linear_combination (hq' (z 0) (z 1) (z 2) - hp (z 0) (z 1) (z 2))/2
  --> ⊢ ∃ S n c, q = ∑ s ∈ S, ∑ j ∈ range n, c s j • nb s j
  obtain ⟨c, rfl⟩ := Finsupp.mem_span_range_iff_exists_finsupp.1 hq
  --> c : (ℕ × ℤ) × ℕ →₀ ℂ;  hq : (c.sum fun i a => a • nb i.1 i.2) ∈ Sp
  --> hp : IsOdd (c.sum fun i a => a • nb i.1 i.2)
  --> hq' : ∀ (r x w : ℂ), 2 * (eval ![r, x, w]) (c.sum fun i a => a • nb i.1 i.2) = (eval ![r, x, w]) (c.sum fun i a => a • nb i.1 i.2) - (eval ![r, -x, w]) (c.sum fun i a => a • nb i.1 i.2)
  --> ⊢ ∃ S n c_1, (c.sum fun i a => a • nb i.1 i.2) = ∑ s ∈ S, ∑ j ∈ range n, c_1 s j • nb s j
  obtain ⟨n, hn⟩ := exists_nat_subset_range (c.support.image Prod.snd)
  --> n : ℕ;  hn : image Prod.snd c.support ⊆ range n
  refine ⟨c.support.image Prod.fst, n, fun s j => c (s, j), ?_⟩
  --> ⊢ (c.sum fun i a => a • nb i.1 i.2) = ∑ s ∈ image Prod.fst c.support, ∑ j ∈ range n, (fun s j => c (s, j)) s j • nb s j
  rw [Finsupp.sum_of_support_subset c (subset_product.trans (product_subset_product_right hn)) _ (by simp), sum_product]

lemma FF_sum {V : C3 → ℝ} (hV : Tame V) {ι : Type} (S : Finset ι) (c : ι → ℂ) (b : ι → Pol) :
    FF V (∑ i ∈ S, c i • b i) (∑ i ∈ S, c i • b i) = ∑ i ∈ S, ∑ j ∈ S, conj (c i) * c j * FF V (b i) (b j) := by
  rw [← sum_product']
  --> ⊢ … = ∑ x ∈ S ×ˢ S, (starRingEnd ℂ) (c x.1) * c x.2 * FF V (b x.1) (b x.2)
  simp only [FF, ← integral_const_mul]
  --> ⊢ ∫ (z : C3), (starRingEnd ℂ) (ev (∑ i ∈ S, c i • b i) z) * ev (∑ i ∈ S, c i • b i) z * ↑(V z * Real.exp (-QQ 0 0 0 z)) = ∑ x ∈ S ×ˢ S, ∫ (a : C3), (starRingEnd ℂ) (c x.1) * c x.2 * ((starRingEnd ℂ) (ev (b x.1) a) * ev (b x.2) a * ↑(V a * Real.exp (-QQ 0 0 0 a)))
  rw [← integral_finsetSum _ fun i _ => (FF_int hV _ _).const_mul _]
  --> ⊢ … = ∫ (a : C3), ∑ i ∈ S ×ˢ S, (starRingEnd ℂ) (c i.1) * c i.2 * ((starRingEnd ℂ) (ev (b i.1) a) * ev (b i.2) a * ↑(V a * Real.exp (-QQ 0 0 0 a)))
  congr 1; ext z
  --> z : C3
  --> ⊢ … = ∑ i ∈ S ×ˢ S, (starRingEnd ℂ) (c i.1) * c i.2 * ((starRingEnd ℂ) (ev (b i.1) z) * ev (b i.2) z * ↑(V z * Real.exp (-QQ 0 0 0 z)))
  simp only [ev, map_sum, smul_eval, map_mul, sum_product]
  --> ⊢ ((∑ x ∈ S, (starRingEnd ℂ) (c x) * (starRingEnd ℂ) ((eval (pt z)) (b x))) * ∑ x ∈ S, c x * (eval (pt z)) (b x)) * ↑(V z * Real.exp (-QQ 0 0 0 z)) = ∑ x ∈ S, ∑ x_1 ∈ S, (starRingEnd ℂ) (c x) * c x_1 * ((starRingEnd ℂ) ((eval (pt z)) (b x)) * (eval (pt z)) (b x_1) * ↑(V z * Real.exp (-QQ 0 0 0 z)))
  rw [sum_mul_sum]; simp only [sum_mul]
  --> ⊢ ∑ x ∈ S, ∑ i ∈ S, … * (c i * (eval (pt z)) (b i)) * ↑(V z * Real.exp (-QQ 0 0 0 z)) = …
  exact sum_congr rfl fun _ _ => sum_congr rfl fun _ _ => by ring

def mask (β : ℕ) (x : ℕ → ℝ) (j : ℕ) : ℝ := if (j+β)%2 = 0 then 0 else x j
def QS (d E : ℝ) (L : ℤ) (n : ℕ) (x : ℕ → ℝ) : ℝ := Qf d L.natAbs L.toNat E n (mask L.toNat x) (mask L.toNat x)

lemma FF_expand (d E : ℝ) (S : Finset (ℕ × ℤ)) (n : ℕ) (c : ℕ × ℤ → ℕ → ℂ) {p : Pol} (hp : p = ∑ s ∈ S, ∑ j ∈ range n, c s j • nb s j) :
    (FF (pot d E) p p).re = ∑ s ∈ S, cs s * (QS d E s.2 n (fun j => (c s j).re) + QS d E s.2 n (fun j => (c s j).im)) := by
  rw [hp, ← sum_product']
  --> ⊢ (FF (pot d E) (∑ x ∈ S ×ˢ range n, c x.1 x.2 • nb x.1 x.2) (∑ x ∈ S ×ˢ range n, c x.1 x.2 • nb x.1 x.2)).re = …
  simp only [nb, smul_smul]
  --> ⊢ (FF (pot d E) (∑ x ∈ S ×ˢ range n, (c x.1 x.2 * if (x.2 + x.1.2.toNat) % 2 = 0 then 0 else 1 / ↑x.2!) • bs x.1 x.2) (∑ x ∈ S ×ˢ range n, (c x.1 x.2 * if (x.2 + x.1.2.toNat) % 2 = 0 then 0 else 1 / ↑x.2!) • bs x.1 x.2)).re = …
  rw [FF_sum (pot_tame d E)]
  --> ⊢ (∑ i ∈ S ×ˢ range n, ∑ j ∈ S ×ˢ range n, (starRingEnd ℂ) (c i.1 i.2 * if (i.2 + i.1.2.toNat) % 2 = 0 then 0 else 1 / ↑i.2!) * (c j.1 j.2 * if (j.2 + j.1.2.toNat) % 2 = 0 then 0 else 1 / ↑j.2!) * FF (pot d E) (bs i.1 i.2) (bs j.1 j.2)).re = …
  simp only [sum_product, Complex.re_sum, QS, Qf_eq, ← sum_add_distrib, mul_sum]
  refine sum_congr rfl fun s hs => sum_congr rfl fun i _ => ?_
  --> s : ℕ × ℤ;  hs : s ∈ S;  i : ℕ;  x✝ : i ∈ range n  ⊢ (long)
  rw [sum_comm]
  refine sum_congr rfl fun j _ => ?_
  --> j : ℕ;  x✝ : j ∈ range n  ⊢ (long)
  by_cases hi : (i+s.2.toNat)%2 = 0
  --> hi : (i + s.2.toNat) % 2 = 0  ⊢ (long)
  · simp [hi, mask]
  --> hi : ¬(i + s.2.toNat) % 2 = 0  ⊢ (long)
  rw [sum_eq_single_of_mem s hs fun s' _ h => ?_]
  --> ⊢ ((starRingEnd ℂ) (c s i * if (i + s.2.toNat) % 2 = 0 then 0 else 1 / ↑i !) * (c s j * if (j + s.2.toNat) % 2 = 0 then 0 else 1 / ↑j !) * FF (pot d E) (bs s i) (bs s j)).re = cs s * (mask s.2.toNat (fun j => (c s j).re) i * mask s.2.toNat (fun j => (c s j).re) j * HH d s.2.natAbs s.2.toNat E i j + mask s.2.toNat (fun j => (c s j).im) i * mask s.2.toNat (fun j => (c s j).im) j * HH d s.2.natAbs s.2.toNat E i j)
  · by_cases hj : (j+s.2.toNat)%2 = 0
    --> hj : (j + s.2.toNat) % 2 = 0
    · simp [hj, mask]
    --> hj : ¬(j + s.2.toNat) % 2 = 0
    rw [FF_bs d E s s hi hj]
    --> ⊢ (… * ↑(if s = s then cs s * ↑i ! * ↑j ! * HH d s.2.natAbs s.2.toNat E i j else 0)).re = …
    simp only [if_neg hi, if_neg hj, mask]; simp; /-> ⊢ ((c s i).re * (↑i !)⁻¹ * ((c s j).re * (↑j !)⁻¹) + (c s i).im * (↑i !)⁻¹ * ((c s j).im * (↑j !)⁻¹)) * (cs s * ↑i ! * ↑j ! * HH d s.2.natAbs s.2.toNat E i j) = cs s * ((c s i).re * (c s j).re * HH d s.2.natAbs s.2.toNat E i j + (c s i).im * (c s j).im * HH d s.2.natAbs s.2.toNat E i j) -/ field_simp
  --> s' : ℕ × ℤ;  x✝ : s' ∈ S;  h : s' ≠ s
  --> ⊢ ((starRingEnd ℂ) (c s i * if (i + s.2.toNat) % 2 = 0 then 0 else 1 / ↑i !) * (c s' j * if (j + s'.2.toNat) % 2 = 0 then 0 else 1 / ↑j !) * FF (pot d E) (bs s i) (bs s' j)).re = 0
  · by_cases hj : (j+s'.2.toNat)%2 = 0
    --> hj : (j + s'.2.toNat) % 2 = 0
    · simp [hj]
    --> hj : ¬(j + s'.2.toNat) % 2 = 0
    rw [FF_bs d E s s' hi hj, if_neg h.symm]; /-> ⊢ (… * ↑0).re = 0 -/ simp

lemma SC_iff (d E : ℝ) : SC d E ↔ ∀ p, IsOdd p → 0 ≤ (FF (pot d E) p p).re := by
  have hc : ∀ s, 0 < cs s := fun s => by unfold cs; /-> s : ℕ × ℤ  ⊢ 0 < 16 * Real.pi ^ 3 * 2 ^ s.1 * ↑s.1! * ↑s.2.natAbs ! -/ positivity
  constructor
  --> ⊢ SC d E → ∀ (p : Pol), IsOdd p → 0 ≤ (FF (pot d E) p p).re
  · intro h p hp
    --> h : SC d E;  p : Pol;  hp : IsOdd p
    obtain ⟨S, n, c, e⟩ := odd_span hp
    --> S : Finset (ℕ × ℤ);  n : ℕ;  c : ℕ × ℤ → ℕ → ℂ;  e : p = ∑ s ∈ S, ∑ j ∈ range n, c s j • nb s j
    have : ∀ L x, 0 ≤ QS d E L n x := fun L x => h _ _ _ _ (by omega) fun j hj => if_pos hj
    rw [FF_expand d E S n c e]
    --> ⊢ 0 ≤ ∑ s ∈ S, cs s * ((QS d E s.2 n fun j => (c s j).re) + QS d E s.2 n fun j => (c s j).im)
    exact sum_nonneg fun s _ => mul_nonneg (hc s).le (add_nonneg (this _ _) (this _ _))
  --> ⊢ (∀ (p : Pol), IsOdd p → 0 ≤ (FF (pot d E) p p).re) → SC d E
  · intro h α β n x hβ hx
    --> h : ∀ (p : Pol), IsOdd p → 0 ≤ (FF (pot d E) p p).re;  α β n : ℕ;  x : ℕ → ℝ;  hβ : β = 0 ∨ β = α
    --> hx : ∀ (j : ℕ), (j + β) % 2 = 0 → x j = 0  ⊢ 0 ≤ Qf d α β E n x x
    obtain ⟨L, rfl, rfl⟩ : ∃ L : ℤ, L.natAbs = α ∧ L.toNat = β := by
      rcases hβ with h | h; /-> h : β = 0 -/ exacts [⟨-α, by omega⟩, ⟨α, by omega⟩]
    --> ⊢ 0 ≤ Qf d L.natAbs L.toNat E n x x
    have := h (∑ s ∈ {(0, L)}, ∑ j ∈ range n, (x j : ℂ) • nb s j) fun r y w => by
      --> r y w : ℂ
      --> ⊢ (eval ![r, -y, w]) (∑ s ∈ {(0, L)}, ∑ j ∈ range n, ↑(x j) • nb s j) = -(eval ![r, y, w]) (∑ s ∈ {(0, L)}, ∑ j ∈ range n, ↑(x j) • nb s j)
      simp only [map_sum, smul_eval, nb_odd _ _ r y w, mul_neg, sum_neg_distrib]
    --> this : 0 ≤ (FF (pot d E) (∑ s ∈ {(0, L)}, ∑ j ∈ range n, ↑(x j) • nb s j) (∑ s ∈ {(0, L)}, ∑ j ∈ range n, ↑(x j) • nb s j)).re
    have e : mask L.toNat x = x := funext fun j => by unfold mask; split_ifs with h; /-> j : ℕ;  h : (j + L.toNat) % 2 = 0  ⊢ 0 = x j -/ exacts [(hx j h).symm, rfl]
    rw [FF_expand d E _ n (fun _ j => x j) rfl, sum_singleton] at this
    --> this : 0 ≤ cs (0, L) * ((QS d E (0, L).2 n fun j => (↑(x j)).re) + QS d E (0, L).2 n fun j => (↑(x j)).im)
    have := nonneg_of_mul_nonneg_right this (hc _)
    --> this : 0 ≤ (QS d E (0, L).2 n fun j => (↑(x j)).re) + QS d E (0, L).2 n fun j => (↑(x j)).im
    simp only [Complex.ofReal_re, Complex.ofReal_im, QS, e] at this
    --> this : 0 ≤ Qf d L.natAbs L.toNat E n x x + Qf d L.natAbs L.toNat E n (mask L.toNat fun j => 0) (mask L.toNat fun j => 0)
    simpa [Qf, mask] using this

def Cl (d E c : ℝ) : Prop :=
  ∀ p, IsOdd p → 0 ≤ ∫ z, ‖ev p z * Complex.exp (c*(pt z 0*pt z 2))‖^2 * (pot d E z * Real.exp (-(1/2)*nsq z))

lemma Cl_one (d E : ℝ) : Cl d E 1 ↔ SC d E := by
  rw [SC_iff]
  --> ⊢ Cl d E 1 ↔ ∀ (p : Pol), IsOdd p → 0 ≤ (FF (pot d E) p p).re
  refine forall₂_congr fun p _ => iff_of_eq (congrArg _ ?_)
  --> p : Pol;  x✝ : IsOdd p
  --> ⊢ ∫ (z : C3), ‖ev p z * Complex.exp (↑1 * (pt z 0 * pt z 2))‖ ^ 2 * (pot d E z * Real.exp (-(1 / 2) * nsq z)) = (FF (pot d E) p p).re
  rw [← Complex.ofReal_re (∫ z, _), ← integral_complex_ofReal, FF]
  --> ⊢ (∫ (x : C3), ↑(‖ev p x * Complex.exp (↑1 * (pt x 0 * pt x 2))‖ ^ 2 * (pot d E x * Real.exp (-(1 / 2) * nsq x)))).re = (∫ (z : C3), (starRingEnd ℂ) (ev p z) * ev p z * ↑(pot d E z * Real.exp (-QQ 0 0 0 z))).re
  congr 2; ext z
  --> z : C3
  --> ⊢ ↑(‖ev p z * Complex.exp (↑1 * (pt z 0 * pt z 2))‖ ^ 2 * (pot d E z * Real.exp (-(1 / 2) * nsq z))) = …
  rw [Complex.conj_mul', ← Complex.ofReal_pow, ← Complex.ofReal_mul]; congr 1
  --> ⊢ … * … = ‖ev p z‖ ^ 2 * …
  have : Real.exp (-QQ 0 0 0 z) = ‖Complex.exp ((1:ℝ)*(pt z 0*pt z 2))‖^2 * Real.exp (-(1/2)*nsq z) := by
    rw [Complex.norm_exp, sq, ← Real.exp_add, ← Real.exp_add]; congr 1
    --> ⊢ -QQ 0 0 0 z = (↑1 * (pt z 0 * pt z 2)).re + (↑1 * (pt z 0 * pt z 2)).re + -(1 / 2) * nsq z
    simp only [QQ, nsq, nrm]; simp [pt, cR, cX]; ring
  rw [this, norm_mul]; /-> ⊢ (‖ev p z‖ * ‖…‖) ^ 2 * … = ‖ev p z‖ ^ 2 * (pot d E z * (‖Complex.exp (↑1 * (pt z 0 * pt z 2))‖ ^ 2 * Real.exp (-(1 / 2) * nsq z))) -/ ring

lemma Cl_step {d E c c' : ℝ} (hc : |c|+|c'-c| ≤ 1.4) (h : Cl d E c) : Cl d E c' := fun p hp => by
  --> ⊢ 0 ≤ ∫ (z : C3), ‖ev p z * Complex.exp (↑c' * (pt z 0 * pt z 2))‖ ^ 2 * (pot d E z * Real.exp (-(1 / 2) * nsq z))
  let S : ℕ → C3 → ℂ := fun n z => ∑ k ∈ range n, ((c'-c : ℝ)*(pt z 0*pt z 2))^k/(k ! : ℂ)
  have hS : ∀ n, 0 ≤ ∫ z, ‖ev p z * S n z * Complex.exp (c*(pt z 0*pt z 2))‖^2 * (pot d E z * Real.exp (-(1/2)*nsq z)) := fun n => by
    --> n : ℕ  ⊢ 0 ≤ ∫ (z : C3), ‖ev p z * S n z * Complex.exp (↑c * (pt z 0 * pt z 2))‖ ^ 2 * …
    have := h (p * ∑ k ∈ range n, (C ((c'-c : ℝ) : ℂ)*(X 0*X 2))^k * C (k ! : ℂ)⁻¹) fun r x w => by simp [hp r x w]
    --> this : 0 ≤ ∫ (z : C3), ‖ev (p * ∑ k ∈ range n, (C ↑(c' - c) * (X 0 * X 2)) ^ k * C (↑k !)⁻¹) z * Complex.exp (↑c * (pt z 0 * pt z 2))‖ ^ 2 * (pot d E z * Real.exp (-(1 / 2) * nsq z))
    simpa only [ev, map_mul, map_sum, map_pow, eval_C, eval_X, S, div_eq_mul_inv] using this
  refine ge_of_tendsto' (x := atTop) (tendsto_integral_of_dominated_convergence _ (fun n => ?_)
    ((pot_tame d E).int (ev2_temp p p) (Q := fun z => 0.005*nsq z) (by fun_prop) (by norm_num) fun _ => le_rfl).norm
    (fun n => ae_of_all _ fun z => ?_) (ae_of_all _ fun z => ?_)) hS
  --> n : ℕ
  --> ⊢ AEStronglyMeasurable (fun a => ‖ev p a * S n a * Complex.exp (↑c * (pt a 0 * pt a 2))‖ ^ 2 * (pot d E a * Real.exp (-(1 / 2) * nsq a))) volume
  · refine AEStronglyMeasurable.mul (Continuous.aestronglyMeasurable ?_) (pot_tame d E _ (by norm_num)).1
    --> ⊢ Continuous fun a => ‖ev p a * S n a * Complex.exp (↑c * (pt a 0 * pt a 2))‖ ^ 2
    simp only [S, pt, Matrix.cons_val]; /-> ⊢ Continuous fun a => ‖(ev p a * ∑ k ∈ range n, (↑(c' - c) * (cR a * ((starRingEnd ℂ) (a 2) / 2))) ^ k / ↑k !) * Complex.exp (↑c * (cR a * ((starRingEnd ℂ) (a 2) / 2)))‖ ^ 2 -/ fun_prop
  --> n : ℕ;  z : C3
  --> ⊢ ‖‖ev p z * S n z * Complex.exp (↑c * (pt z 0 * pt z 2))‖ ^ 2 * …‖ ≤ ‖(starRingEnd ℂ) (ev p z) * ev p z * ↑(pot d E z * Real.exp (-(5e-3 * nsq z)))‖
  · have hu : 2.8*‖pt z 0*pt z 2‖ ≤ 0.495*nsq z := by
      simp [pt, cR, nsq]
      --> ⊢ 2.8 * (‖z 0 + z 1‖ / 2 * (‖z 2‖ / 2)) ≤ 0.495 * (‖z 0‖ ^ 2 + ‖z 1‖ ^ 2 + ‖z 2‖ ^ 2)
      nlinarith [mul_le_mul_of_nonneg_right (norm_add_le (z 0) (z 1)) (norm_nonneg (z 2)), sq_nonneg (99*‖z 0‖-70*‖z 2‖), sq_nonneg (99*‖z 1‖-70*‖z 2‖), sq_nonneg ‖z 2‖]
    simp only [S]
    --> ⊢ ‖‖(ev p z * ∑ k ∈ range n, (↑(c' - c) * (pt z 0 * pt z 2)) ^ k / ↑k !) * …‖ ^ 2 * …‖ ≤ …
    generalize pt z 0*pt z 2 = u at *
    --> u : ℂ;  hu : 2.8 * ‖u‖ ≤ 0.495 * nsq z
    --> ⊢ ‖‖(ev p z * ∑ k ∈ range n, (↑(c' - c) * u) ^ k / ↑k !) * Complex.exp (↑c * u)‖ ^ 2 * …‖ ≤ …
    have b1 : ‖∑ k ∈ range n, ((c'-c : ℝ)*u)^k/(k ! : ℂ)‖ ≤ Real.exp (|c'-c| * ‖u‖) :=
      (norm_sum_le _ _).trans (le_trans (by simp only [norm_div, norm_pow, norm_mul, Complex.norm_real, Complex.norm_natCast]; rfl) (Real.sum_le_exp_of_nonneg (by positivity) n))
    have b2 : ‖Complex.exp (c*u)‖ ≤ Real.exp (|c| * ‖u‖) := (Complex.norm_exp_le_exp_norm _).trans (by simp)
    simp only [norm_mul, norm_pow, norm_norm, Complex.norm_real, Complex.norm_conj, Real.norm_of_nonneg (Real.exp_pos _).le]
    --> ⊢ (‖ev p z‖ * ‖…‖ * ‖Complex.exp (↑c * u)‖) ^ 2 * (‖pot d E z‖ * Real.exp (-(1 / 2) * nsq z)) ≤ ‖ev p z‖ * ‖ev p z‖ * (‖pot d E z‖ * Real.exp (-(5e-3 * nsq z)))
    calc _ ≤ (‖ev p z‖ * Real.exp (|c'-c| * ‖u‖) * Real.exp (|c| * ‖u‖))^2 * (‖pot d E z‖ * Real.exp (-(1/2)*nsq z)) := by gcongr
      _ = ‖ev p z‖ * ‖ev p z‖ * (‖pot d E z‖ * Real.exp ((2:ℕ)*(|c'-c| * ‖u‖ + |c| * ‖u‖) + -(1/2)*nsq z)) := by
        rw [Real.exp_add, Real.exp_nat_mul, Real.exp_add]; /-> ⊢ … = ‖ev p z‖ * ‖ev p z‖ * (‖pot d E z‖ * ((Real.exp (|c' - c| * ‖u‖) * Real.exp (|c| * ‖u‖)) ^ 2 * Real.exp (-(1 / 2) * nsq z))) -/ ring
      _ ≤ _ := by gcongr; push_cast; /-> ⊢ 2 * (|c' - c| * ‖u‖ + |c| * ‖u‖) + -(1 / 2) * nsq z ≤ -(5e-3 * nsq z) -/ nlinarith [norm_nonneg u]
  --> z : C3
  --> ⊢ Tendsto (fun n => ‖ev p z * S n z * Complex.exp (↑c * (pt z 0 * pt z 2))‖ ^ 2 * …) atTop (𝓝 (‖ev p z * Complex.exp (↑c' * (pt z 0 * pt z 2))‖ ^ 2 * (pot d E z * Real.exp (-(1 / 2) * nsq z))))
  · have := (NormedSpace.expSeries_div_hasSum_exp (((c'-c : ℝ) : ℂ)*(pt z 0*pt z 2))).tendsto_sum_nat
    --> this : Tendsto (fun n => ∑ i ∈ range n, (↑(c' - c) * (pt z 0 * pt z 2)) ^ i / ↑i !) atTop (𝓝 (NormedSpace.exp (↑(c' - c) * (pt z 0 * pt z 2))))
    rw [← Complex.exp_eq_exp_ℂ] at this
    --> this : Tendsto … atTop (𝓝 (Complex.exp (↑(c' - c) * (pt z 0 * pt z 2))))
    refine ((Tendsto.norm ?_).pow 2).mul_const _
    --> ⊢ Tendsto (fun n => …) atTop (𝓝 (ev p z * …))
    convert (this.const_mul (ev p z)).mul_const (Complex.exp (c*(pt z 0*pt z 2))) using 2
    --> ⊢ ev p z * … = ev p z * Complex.exp (↑(c' - c) * (pt z 0 * pt z 2)) * Complex.exp (↑c * (pt z 0 * pt z 2))
    rw [mul_assoc, ← Complex.exp_add]; push_cast; /-> ⊢ … = ev p z * Complex.exp ((↑c' - ↑c) * (pt z 0 * pt z 2) + ↑c * (pt z 0 * pt z 2)) -/ ring_nf

lemma Cl_zero (d E : ℝ) : Cl d E 0 ↔ SC d E := by
  rw [← Cl_one]
  --> ⊢ Cl d E 0 ↔ Cl d E 1
  exact ⟨Cl_step (by norm_num), fun h => Cl_step (c := 0.6) (by norm_num) (Cl_step (by norm_num) h)⟩

lemma eval_subst (p : Pol) (a b c : Pol) (z : C3) : eval z (aeval ![a,b,c] p) = eval ![eval z a, eval z b, eval z c] p := by
  induction p using MvPolynomial.induction_on with
  --> a : ℂ  ⊢ (eval z) ((aeval ![a✝, b, c]) (C a)) = (eval ![(eval z) a✝, (eval z) b, (eval z) c]) (C a)
  | C a => simp
  --> p q : MvPolynomial (Fin 3) ℂ
  --> hp : (eval z) ((aeval ![a, b, c]) p) = (eval ![(eval z) a, (eval z) b, (eval z) c]) p
  --> hq : (eval z) ((aeval ![a, b, c]) q) = (eval ![(eval z) a, (eval z) b, (eval z) c]) q
  --> ⊢ (eval z) ((aeval ![a, b, c]) (p + q)) = (eval ![(eval z) a, (eval z) b, (eval z) c]) (p + q)
  | add p q hp hq => simp only [map_add, hp, hq]
  --> p : MvPolynomial (Fin 3) ℂ;  i : Fin 3
  --> hp : (eval z) ((aeval ![a, b, c]) p) = (eval ![(eval z) a, (eval z) b, (eval z) c]) p
  --> ⊢ (eval z) ((aeval ![a, b, c]) (p * X i)) = (eval ![(eval z) a, (eval z) b, (eval z) c]) (p * X i)
  | mul_X p i hp => simp only [map_mul, hp]; /-> ⊢ … p * (eval z) ((aeval ![a, b, c]) (X i)) = (eval ![(eval z) a, (eval z) b, (eval z) c]) p * (eval ![(eval z) a, (eval z) b, (eval z) c]) (X i) -/ fin_cases i <;> simp

lemma anti_iff (p : Pol) : rename (Equiv.swap 0 1) p = -p ↔ ∀ a b c, eval ![b,a,c] p = -eval ![a,b,c] p := by
  have e : ∀ a b c : ℂ, ![a,b,c] ∘ Equiv.swap 0 1 = ![b,a,c] := fun a b c => by ext i; /-> a b c : ℂ;  i : Fin (Nat.succ 0).succ.succ  ⊢ (![a, b, c] ∘ ⇑(Equiv.swap 0 1)) i = ![b, a, c] i -/ fin_cases i <;> rfl
  refine ⟨fun h a b c => by rw [← e, ← eval_rename, h, map_neg], fun h => MvPolynomial.funext fun z => ?_⟩
  --> h : ∀ (a b c : ℂ), (eval ![b, a, c]) p = -(eval ![a, b, c]) p;  z : Fin 3 → ℂ
  --> ⊢ (eval z) ((rename ⇑(Equiv.swap 0 1)) p) = (eval z) (-p)
  rw [show z = ![z 0, z 1, z 2] by ext i; fin_cases i <;> rfl, eval_rename, e, h, map_neg]

theorem reduction (d E : ℝ) (ρ : Pol → C3 → ℝ) (V : C3 → ℝ)
    (hρ : ∀ p z, ρ p z = ‖eval ![z 0, z 1, star (z 2)] p‖^2 * Real.exp (-(∑ i, ‖z i‖^2)/2))
    (hV : ∀ z, V z = 1/‖z 0-z 1‖ - 1/√(‖z 0-z 2‖^2+d^2) - 1/√(‖z 1-z 2‖^2+d^2)) :
    (∀ p : Pol, rename (Equiv.swap 0 1) p = -p → E * ∫ z, ρ p z ≤ ∫ z, V z * ρ p z) ↔ SC d E := by
  have key : ∀ p q : Pol, (∀ r x w, eval ![r,x,w] q = eval ![r+x,r-x,2*w] p) → ((E * ∫ z, ρ p z ≤ ∫ z, V z * ρ p z) ↔
      0 ≤ ∫ z, ‖ev q z * Complex.exp ((0:ℝ)*(pt z 0*pt z 2))‖^2 * (pot d E z * Real.exp (-(1/2)*nsq z))) := fun p q h => by
    --> p q : Pol;  h : ∀ (r x w : ℂ), (eval ![r, x, w]) q = (eval ![r + x, r - x, 2 * w]) p
    --> ⊢ … ↔ 0 ≤ ∫ (z : C3), ‖ev q z * Complex.exp (↑0 * (pt z 0 * pt z 2))‖ ^ 2 * (pot d E z * Real.exp (-(1 / 2) * nsq z))
    have e1 : ∀ z, ρ p z = ‖ev q z‖^2 * Real.exp (-(1/2*nsq z)) := fun z => by
      --> z : C3  ⊢ ρ p z = ‖ev q z‖ ^ 2 * Real.exp (-(1 / 2 * nsq z))
      rw [hρ, ev, pt, h, Fin.sum_univ_three, nsq, cR, cX, Complex.star_def]; /-> ⊢ ‖(eval ![z 0, z 1, (starRingEnd ℂ) (z 2)]) p‖ ^ 2 * Real.exp (-(‖z 0‖ ^ 2 + ‖z 1‖ ^ 2 + ‖z 2‖ ^ 2) / 2) = ‖(eval ![(z 0 + z 1) / 2 + (z 0 - z 1) / 2, (z 0 + z 1) / 2 - (z 0 - z 1) / 2, 2 * ((starRingEnd ℂ) (z 2) / 2)]) p‖ ^ 2 * Real.exp (-(1 / 2 * (‖z 0‖ ^ 2 + ‖z 1‖ ^ 2 + ‖z 2‖ ^ 2))) -/ ring_nf
    have e2 : ∀ E z, pot d E z = V z - E := fun E z => by
      --> z : C3  ⊢ pot d E z = V z - E
      rw [hV]; simp only [pot, Cb]
      --> ⊢ 1 / √(‖ell 2 0 z‖ ^ 2 + 0 ^ 2) - 1 / √(‖ell 1 1 z‖ ^ 2 + d ^ 2) - 1 / √(‖ell (-1) 1 z‖ ^ 2 + d ^ 2) - E = 1 / ‖z 0 - z 1‖ - 1 / √(‖z 0 - z 2‖ ^ 2 + d ^ 2) - 1 / √(‖z 1 - z 2‖ ^ 2 + d ^ 2) - E
      rw [show ell 2 0 z = z 0-z 1 by simp [ell, cX]; ring, show ell 1 1 z = z 0-z 2 by simp [ell, cX, cR]; /-> ⊢ (z 0 - z 1) / 2 + ((z 0 + z 1) / 2 - z 2) = z 0 - z 2 -/ ring,
        show ell (-1) 1 z = z 1-z 2 by simp [ell, cX, cR]; ring]; /-> ⊢ 1 / √(‖z 0 - z 1‖ ^ 2 + 0 ^ 2) - 1 / √(‖z 0 - z 2‖ ^ 2 + d ^ 2) - 1 / √(‖z 1 - z 2‖ ^ 2 + d ^ 2) - E = … -/ simp
    have hi : ∀ W, Tame W → Integrable fun z => W z * ρ p z := fun W hW =>
      (hW.int (ev2_temp q q) (Q := fun z => 1/2*nsq z) (by fun_prop) (by norm_num) fun _ => le_rfl).re.congr (ae_of_all _ fun z => by
        --> W : C3 → ℝ;  hW : Tame W;  z : C3
        --> ⊢ (fun x => RCLike.re ((starRingEnd ℂ) (ev q x) * ev q x * ↑(W x * Real.exp (-(1 / 2 * nsq x))))) z = (fun z => W z * ρ p z) z
        simp only [Complex.conj_mul', ← Complex.ofReal_pow, ← Complex.ofReal_mul, RCLike.re_to_complex, Complex.ofReal_re, e1]; /-> ⊢ ‖ev q z‖ ^ 2 * (W z * Real.exp (-(1 / 2 * nsq z))) = W z * (‖ev q z‖ ^ 2 * Real.exp (-(1 / 2 * nsq z))) -/ ring)
    rw [← sub_nonneg, ← integral_const_mul, ← integral_sub (hi V (by convert pot_tame d 0; ext z; simp [e2])) (hi _ (tame_const E))]
    --> ⊢ 0 ≤ ∫ (a : C3), V a * ρ p a - E * ρ p a ∂volume ↔ …
    apply iff_of_eq; congr 2; ext z; rw [e1, e2]; simp; /-> z : C3  ⊢ V z * (‖ev q z‖ ^ 2 * Real.exp (-(2⁻¹ * nsq z))) - E * (‖ev q z‖ ^ 2 * Real.exp (-(2⁻¹ * nsq z))) = ‖ev q z‖ ^ 2 * ((V z - E) * Real.exp (-(2⁻¹ * nsq z))) -/ ring
  rw [← Cl_zero]
  --> ⊢ (∀ (p : Pol), (rename ⇑(Equiv.swap 0 1)) p = -p → E * ∫ (z : C3), ρ p z ≤ ∫ (z : C3), V z * ρ p z) ↔ Cl d E 0
  constructor
  --> ⊢ (∀ (p : Pol), (rename ⇑(Equiv.swap 0 1)) p = -p → E * ∫ (z : C3), ρ p z ≤ ∫ (z : C3), V z * ρ p z) → Cl d E 0
  · intro h q hq
    --> h : ∀ (p : Pol), (rename ⇑(Equiv.swap 0 1)) p = -p → E * ∫ (z : C3), ρ p z ≤ ∫ (z : C3), V z * ρ p z
    --> q : Pol;  hq : IsOdd q
    --> ⊢ 0 ≤ ∫ (z : C3), ‖ev q z * Complex.exp (↑0 * (pt z 0 * pt z 2))‖ ^ 2 * (pot d E z * Real.exp (-(1 / 2) * nsq z))
    refine (key (aeval ![C (1/2)*(X 0+X 1), C (1/2)*(X 0-X 1), C (1/2)*X 2] q) q fun r x w => ?_).1 (h _ ((anti_iff _).2 fun a b c => ?_))
    --> r x w : ℂ
    --> ⊢ (eval ![r, x, w]) q = (eval ![r + x, r - x, 2 * w]) ((aeval ![C (1 / 2) * (X 0 + X 1), C (1 / 2) * (X 0 - X 1), C (1 / 2) * X 2]) q)
    · rw [eval_subst]; simp; /-> ⊢ (eval ![r, x, w]) q = (eval ![2⁻¹ * (r + r), 2⁻¹ * (x + x), w]) q -/ ring_nf
    --> a b c : ℂ
    --> ⊢ (eval ![b, a, c]) ((aeval ![C (1 / 2) * (X 0 + X 1), C (1 / 2) * (X 0 - X 1), C (1 / 2) * X 2]) q) = -(eval ![a, b, c]) ((aeval ![C (1 / 2) * (X 0 + X 1), C (1 / 2) * (X 0 - X 1), C (1 / 2) * X 2]) q)
    · rw [eval_subst, eval_subst, ← hq]; simp; /-> ⊢ (eval ![2⁻¹ * (b + a), 2⁻¹ * (b - a), 2⁻¹ * c]) q = (eval ![2⁻¹ * (a + b), -(2⁻¹ * (a - b)), 2⁻¹ * c]) q -/ ring_nf
  --> ⊢ Cl d E 0 → ∀ (p : Pol), (rename ⇑(Equiv.swap 0 1)) p = -p → E * ∫ (z : C3), ρ p z ≤ ∫ (z : C3), V z * ρ p z
  · intro h p hp
    --> h : Cl d E 0;  p : Pol;  hp : (rename ⇑(Equiv.swap 0 1)) p = -p
    refine (key p (aeval ![X 0+X 1, X 0-X 1, 2*X 2] p) fun r x w => ?_).2 (h _ fun r x w => ?_)
    --> r x w : ℂ
    --> ⊢ (eval ![r, x, w]) ((aeval ![X 0 + X 1, X 0 - X 1, 2 * X 2]) p) = (eval ![r + x, r - x, 2 * w]) p
    · rw [eval_subst]; /-> ⊢ (eval ![(eval ![r, x, w]) (X 0 + X 1), (eval ![r, x, w]) (X 0 - X 1), (eval ![r, x, w]) (2 * X 2)]) p = (eval ![r + x, r - x, 2 * w]) p -/ simp
    --> r x w : ℂ
    --> ⊢ (eval ![r, -x, w]) ((aeval ![X 0 + X 1, X 0 - X 1, 2 * X 2]) p) = -(eval ![r, x, w]) ((aeval ![X 0 + X 1, X 0 - X 1, 2 * X 2]) p)
    · rw [eval_subst, eval_subst, ← (anti_iff p).1 hp]; simp; /-> ⊢ (eval ![r + -x, r + x, 2 * w]) p = (eval ![r - x, r + x, 2 * w]) p -/ ring_nf

end Trion
end

/-! The trial state, its residual, and Temple's inequality. -/
noncomputable section
namespace Trion
open MeasureTheory Finset Filter Topology

/-- `r = (H - E) ψ`, on the even indices. -/
structure Trial (d : ℝ) (α : ℕ) (E : ℝ) (ψ r : ℕ → ℝ) : Prop where
  odd : ∀ j, j%2 ≠ 0 → ψ j = 0
  sum : Summable fun j => ww α j * ψ j
  act : ∀ j, j%2 = 0 → Tendsto (fun n => (Vee (j+α) - E)*ψ j - 2*∑ i ∈ range n, KK d α j i * ψ i) atTop (𝓝 (r j))

variable {d E : ℝ} {α : ℕ}

lemma Trial.lim {ψ r x : ℕ → ℝ} (h : Trial d α E ψ r) (ho : ∀ j, j%2 ≠ 0 → x j = 0) (hs : Summable fun j => ww α j * x j) :
    Tendsto (fun n => Qf d α α E n x ψ - ∑ j ∈ range n, ww α j * x j * r j) atTop (𝓝 0) := by
  obtain ⟨M, hM⟩ : ∃ M, ∀ j, |ψ j| ≤ M := ⟨_, fun j => le_trans (by
    --> j : ℕ  ⊢ |ψ j| ≤ |ww α j * ψ j|
    rw [abs_mul]; exact le_mul_of_one_le_left (abs_nonneg _) ((ww_one α j).trans (le_abs_self _))) (h.sum.abs.le_tsum j fun _ _ => abs_nonneg _)⟩
  have M0 := (abs_nonneg _).trans (hM 0)
  --> M0 : 0 ≤ M
  obtain ⟨B, hB⟩ : ∃ B, ∀ j n, |(Vee (j+α) - E)*ψ j - 2*∑ i ∈ range n, KK d α j i * ψ i| ≤ B := ⟨(Vee 0+|E|)*M + 2*(V0 d*M), fun j n => by
    --> j n : ℕ
    --> ⊢ |(Vee (j + α) - E) * ψ j - 2 * ∑ i ∈ range n, KK d α j i * ψ i| ≤ (Vee 0 + |E|) * M + 2 * (V0 d * M)
    refine (abs_sub _ _).trans (add_le_add ?_ ?_) <;> rw [abs_mul]
    --> ⊢ |Vee (j + α) - E| * |ψ j| ≤ (Vee 0 + |E|) * M
    · have := Vee_nonneg 0
      --> this : 0 ≤ Vee 0
      gcongr
      --> ⊢ |Vee (j + α) - E| ≤ Vee 0 + |E|
      exacts [(abs_sub _ _).trans (by rw [abs_of_nonneg (Vee_nonneg _)]; linarith [Vee_anti (Nat.zero_le (j+α))]), hM j]
    --> ⊢ |2| * |∑ i ∈ range n, KK d α j i * ψ i| ≤ 2 * (V0 d * M)
    · rw [abs_two]; gcongr
      --> ⊢ |∑ i ∈ range n, KK d α j i * ψ i| ≤ V0 d * M
      refine (abs_sum_le_sum_abs _ _).trans (le_trans ?_ (mul_le_mul_of_nonneg_right (KK_partial d α j n) M0))
      --> ⊢ ∑ i ∈ range n, |KK d α j i * ψ i| ≤ (∑ i ∈ range n, KK d α j i) * M
      rw [sum_mul]; refine sum_le_sum fun i _ => ?_
      --> i : ℕ;  x✝ : i ∈ range n  ⊢ |KK d α j i * ψ i| ≤ KK d α j i * M
      rw [abs_mul, abs_of_nonneg (KK_nonneg ..)]; /-> ⊢ KK d α j i * |ψ i| ≤ KK d α j i * M -/ exact mul_le_mul_of_nonneg_left (hM i) (KK_nonneg ..)⟩
  have B0 := (abs_nonneg _).trans (hB 0 0)
  --> B0 : 0 ≤ B
  have := tendsto_tsum_of_dominated_convergence (𝓕 := atTop) (g := fun _ => 0)
    (f := fun n j => if j < n then ww α j * x j * ((Vee (j+α) - E)*ψ j - 2*∑ i ∈ range n, KK d α j i * ψ i - r j) else 0)
    (hs.abs.mul_right (B+B)) (fun j => ?_) (Eventually.of_forall fun n j => ?_)
  --> this : Tendsto (fun x_1 => ∑' (k : ℕ), if k < x_1 then ww α k * x k * ((Vee (k + α) - E) * ψ k - 2 * ∑ i ∈ range x_1, KK d α k i * ψ i - r k) else 0) atTop (𝓝 (∑' (k : ℕ), 0))
  · rw [tsum_zero] at this
    --> this : Tendsto … atTop (𝓝 0)
    refine this.congr fun n => ?_
    --> n : ℕ
    --> ⊢ (∑' (k : ℕ), if k < n then ww α k * x k * ((Vee (k + α) - E) * ψ k - 2 * ∑ i ∈ range n, KK d α k i * ψ i - r k) else 0) = …
    rw [tsum_eq_sum (s := range n) fun j hj => if_neg (by simpa using hj), Qf, ← sum_sub_distrib]
    --> ⊢ (∑ b ∈ range n, if b < n then ww α b * x b * ((Vee (b + α) - E) * ψ b - 2 * ∑ i ∈ range n, KK d α b i * ψ i - r b) else 0) = ∑ x_1 ∈ range n, (ww α x_1 * x x_1 * ((Vee (x_1 + α) - E) * ψ x_1 - 2 * ∑ i ∈ range n, KK d α x_1 i * ψ i) - ww α x_1 * x x_1 * r x_1)
    exact sum_congr rfl fun j hj => by rw [if_pos (mem_range.1 hj), mul_sub]
  --> j : ℕ
  --> ⊢ Tendsto (fun x_1 => if j < x_1 then ww α j * x j * ((Vee (j + α) - E) * ψ j - 2 * ∑ i ∈ range x_1, KK d α j i * ψ i - r j) else 0) atTop (𝓝 0)
  · by_cases hj : j%2 = 0
    swap; /-> hj : ¬j % 2 = 0 -/ · simp [ho j hj]
    --> hj : j % 2 = 0
    have := ((h.act j hj).sub_const (r j)).const_mul (ww α j*x j)
    --> this : Tendsto (fun x_1 => ww α j * x j * ((Vee (j + α) - E) * ψ j - 2 * ∑ i ∈ range x_1, KK d α j i * ψ i - r j)) atTop (𝓝 (ww α j * x j * (r j - r j)))
    rw [sub_self, mul_zero] at this
    --> this : Tendsto … atTop (𝓝 0)
    exact this.congr' ((eventually_gt_atTop j).mono fun n hn => (if_pos hn).symm)
  --> n j : ℕ
  --> ⊢ ‖if j < n then ww α j * x j * ((Vee (j + α) - E) * ψ j - 2 * ∑ i ∈ range n, KK d α j i * ψ i - r j) else 0‖ ≤ |ww α j * x j| * (B + B)
  · by_cases hj : j%2 = 0
    swap; · simp [ho j hj]
    --> hj : j % 2 = 0
    split_ifs
    --> h✝ : j < n  ⊢ ‖…‖ ≤ |ww α j * x j| * (B + B)
    · rw [Real.norm_eq_abs, abs_mul]; gcongr
      --> ⊢ |(Vee (j + α) - E) * ψ j - 2 * ∑ i ∈ range n, KK d α j i * ψ i - r j| ≤ B + B
      exact (abs_sub _ _).trans (add_le_add (hB j n) (le_of_tendsto' (h.act j hj).abs (hB j)))
    --> h✝ : ¬j < n  ⊢ ‖0‖ ≤ |ww α j * x j| * (B + B)
    · rw [norm_zero]; /-> ⊢ 0 ≤ |ww α j * x j| * (B + B) -/ positivity

lemma Trial.self {ψ r : ℕ → ℝ} (h : Trial d α E ψ r) {q : ℝ} (hq : HasSum (fun j => ww α j * ψ j * r j) q) :
    Tendsto (fun n => Qf d α α E n ψ ψ) atTop (𝓝 q) := by
  simpa using (h.lim h.odd h.sum).add hq.tendsto_sum_nat

lemma head_le (α : ℕ) (x : ℕ → ℝ) {n : ℕ} (hn : 0 < n) : x 0^2 ≤ ∑ j ∈ range n, ww α j * x j^2 :=
  le_trans (by simp [ww]) (single_le_sum (f := fun j => ww α j * x j^2) (fun j _ => by have := ww_pos α j; positivity) (mem_range.2 hn))

lemma Trial.upper {ψ r : ℕ → ℝ} (h : Trial d α E ψ r) (hα : α%2 = 1) {q U : ℝ} (hq : HasSum (fun j => ww α j * ψ j * r j) q)
    (hU : E ≤ U) (h1 : q < (U-E)*ψ 0^2) : ¬SC d U := fun hs => by
  --> ⊢ False
  refine h1.not_ge (ge_of_tendsto (h.self hq) ((eventually_gt_atTop 0).mono fun n hn => ?_))
  --> n : ℕ;  hn : 0 < n  ⊢ (U - E) * ψ 0 ^ 2 ≤ Qf d α α E n ψ ψ
  rw [Qf_shift d α α E U]
  --> ⊢ (U - E) * ψ 0 ^ 2 ≤ Qf d α α U n ψ ψ + (U - E) * ∑ j ∈ range n, ww α j * ψ j ^ 2
  nlinarith [hs α α n ψ (Or.inr rfl) fun j hj => h.odd j (by omega), head_le α ψ hn]

lemma Trial.lower {ψ r : ℕ → ℝ} (h : Trial d α E ψ r) {q R E1 L : ℝ} (hq : HasSum (fun j => ww α j * ψ j * r j) q)
    (hR : ∀ n, ∑ j ∈ range n, (if j%2 = 0 then ww α j * r j^2 else 0) ≤ R) (hE : E < E1) (hL : L ≤ E) (h0 : 0 < ψ 0)
    (gap : ∀ n (x : ℕ → ℝ), (∀ j, j%2 ≠ 0 → x j = 0) → x 0 = 0 → 0 ≤ Qf d α α E1 n x x)
    (h1 : R/(E1-E) - q ≤ (E-L)*ψ 0^2) (m : ℕ) (z : ℕ → ℝ) (hz : ∀ j, j%2 ≠ 0 → z j = 0) : 0 ≤ Qf d α α L m z z := by
  rcases m.eq_zero_or_pos with rfl | hm
  --> ⊢ 0 ≤ Qf d α α L 0 z z
  · simp [Qf]
  --> hm : m > 0
  let x : ℕ → ℝ := fun j => if j ∈ range m then z j else 0
  obtain ⟨a, ha⟩ : ∃ a, z 0 = a*ψ 0 := ⟨z 0/ψ 0, by field_simp⟩
  let y : ℕ → ℝ := fun j => x j - a*ψ j
  have yo : ∀ j, j%2 ≠ 0 → y j = 0 := fun j hj => by simp [y, x, hz j hj, h.odd j hj]
  have ys : Summable fun j => ww α j * y j :=
    ((summable_of_ne_finset_zero (s := range m) (f := fun j => ww α j * x j) fun j hj => by simp only [x, if_neg hj, mul_zero]).sub
      (h.sum.mul_left a)).congr fun j => by simp only [y]; /-> j : ℕ  ⊢ ww α j * x j - a * (ww α j * ψ j) = ww α j * (x j - a * ψ j) -/ ring
  have hγ := sub_pos.2 hE
  --> hγ : 0 < E1 - E
  have key : 2*a*0 + a^2*(q - R/(E1-E)) ≤ Qf d α α E m z z := by
    refine le_of_tendsto (((h.lim yo ys).const_mul _).add (((h.self hq).sub_const _).const_mul _)) ((eventually_ge_atTop m).mono fun n hn => ?_)
    --> n : ℕ;  hn : m ≤ n
    --> ⊢ 2 * a * (Qf d α α E n y ψ - ∑ j ∈ range n, ww α j * y j * r j) + a ^ 2 * (Qf d α α E n ψ ψ - R / (E1 - E)) ≤ Qf d α α E m z z
    have e1 : Qf d α α E m z z = Qf d α α E n x x := by
      simp only [Qf_eq, x, mul_assoc, ← mul_sum]
      --> ⊢ ∑ x ∈ range m, z x * ∑ i ∈ range m, z i * HH d α α E x i = ∑ x ∈ range n, (if x ∈ range m then z x else 0) * ∑ i ∈ range n, (if i ∈ range m then z i else 0) * HH d α α E x i
      simp only [ite_mul, zero_mul, sum_ite_mem, inter_eq_right.2 (range_subset_range.2 hn)]
    have e2 : Qf d α α E n x x = Qf d α α E n y y + a*Qf d α α E n y ψ + a*Qf d α α E n ψ y + a^2*Qf d α α E n ψ ψ := by
      simp only [Qf_eq, mul_sum, ← sum_add_distrib, y]
      --> ⊢ ∑ j ∈ range n, ∑ i ∈ range n, x j * x i * HH d α α E j i = ∑ x_1 ∈ range n, ∑ x_2 ∈ range n, ((x x_1 - a * ψ x_1) * (x x_2 - a * ψ x_2) * HH d α α E x_1 x_2 + a * ((x x_1 - a * ψ x_1) * ψ x_2 * HH d α α E x_1 x_2) + a * (ψ x_1 * (x x_2 - a * ψ x_2) * HH d α α E x_1 x_2) + a ^ 2 * (ψ x_1 * ψ x_2 * HH d α α E x_1 x_2))
      exact sum_congr rfl fun _ _ => sum_congr rfl fun _ _ => by ring
    have e3 : Qf d α α E n ψ y = Qf d α α E n y ψ := by
      rw [Qf_eq, Qf_eq, sum_comm]
      --> ⊢ ∑ y_1 ∈ range n, ∑ x ∈ range n, ψ x * y y_1 * HH d α α E x y_1 = ∑ j ∈ range n, ∑ i ∈ range n, y j * ψ i * HH d α α E j i
      exact sum_congr rfl fun _ _ => sum_congr rfl fun _ _ => by rw [HH_symm]; /-> x✝² : x✝³ ∈ range n;  x✝ : x✝¹ ∈ range n  ⊢ ψ x✝¹ * y x✝³ * HH d α α E x✝³ x✝¹ = y x✝³ * ψ x✝¹ * HH d α α E x✝³ x✝¹ -/ ring
    have e4 : 0 ≤ (E1-E)*∑ j ∈ range n, ww α j * y j^2 + 2*a*∑ j ∈ range n, ww α j * y j * r j
        + a^2/(E1-E)*∑ j ∈ range n, (if j%2 = 0 then ww α j * r j^2 else 0) := by
      simp only [mul_sum, ← sum_add_distrib]
      --> ⊢ 0 ≤ ∑ x ∈ range n, ((E1 - E) * (ww α x * y x ^ 2) + 2 * a * (ww α x * y x * r x) + a ^ 2 / (E1 - E) * if x % 2 = 0 then ww α x * r x ^ 2 else 0)
      refine sum_nonneg fun j _ => ?_
      --> j : ℕ;  x✝ : j ∈ range n
      --> ⊢ 0 ≤ (E1 - E) * (ww α j * y j ^ 2) + 2 * a * (ww α j * y j * r j) + a ^ 2 / (E1 - E) * if j % 2 = 0 then ww α j * r j ^ 2 else 0
      have := ww_pos α j
      --> this : 0 < ww α j
      split_ifs with hj
      --> hj : j % 2 = 0
      --> ⊢ 0 ≤ (E1 - E) * (ww α j * y j ^ 2) + 2 * a * (ww α j * y j * r j) + a ^ 2 / (E1 - E) * (ww α j * r j ^ 2)
      · exact (by positivity : 0 ≤ ww α j * ((E1-E)*y j + a*r j)^2/(E1-E)).trans_eq (by field_simp; /-> ⊢ ((E1 - E) * y j + a * r j) ^ 2 = (E1 - E) * y j * ((E1 - E) * y j + a * r j * 2) + a ^ 2 * r j ^ 2 -/ ring)
      --> hj : ¬j % 2 = 0
      --> ⊢ 0 ≤ (E1 - E) * (ww α j * y j ^ 2) + 2 * a * (ww α j * y j * r j) + a ^ 2 / (E1 - E) * 0
      · simp [yo j hj]
    have e5 := gap n y yo (by simp [y, x, hm, ha])
    --> e5 : 0 ≤ Qf d α α E1 n y y
    have e6 := mul_le_mul_of_nonneg_left (hR n) (by positivity : 0 ≤ a^2/(E1-E))
    --> e6 : (a ^ 2 / (E1 - E) * ∑ j ∈ range n, if j % 2 = 0 then ww α j * r j ^ 2 else 0) ≤ a ^ 2 / (E1 - E) * R
    rw [e1, e2, e3, Qf_shift d α α E E1 n y]
    --> ⊢ … ≤ Qf d α α E1 n y y + (E1 - E) * ∑ j ∈ range n, ww α j * y j ^ 2 + a * Qf d α α E n y ψ + a * Qf d α α E n y ψ + a ^ 2 * Qf d α α E n ψ ψ
    linarith [show a^2/(E1-E)*R = a^2*(R/(E1-E)) by ring]
  rw [Qf_shift d α α L E]
  --> ⊢ 0 ≤ Qf d α α E m z z + (E - L) * ∑ j ∈ range m, ww α j * z j ^ 2
  have := mul_le_mul_of_nonneg_left (head_le α z hm) (sub_nonneg.2 hL)
  --> this : (E - L) * z 0 ^ 2 ≤ (E - L) * ∑ j ∈ range m, ww α j * z j ^ 2
  rw [ha] at this
  --> this : (E - L) * (a * ψ 0) ^ 2 ≤ (E - L) * ∑ j ∈ range m, ww α j * z j ^ 2
  linarith [mul_le_mul_of_nonneg_left h1 (sq_nonneg a)]

/-- `H - E` turns the geometric sequence of ratio `t` into this mixture of geometric sequences. -/
def Rf (d : ℝ) (α : ℕ) (E t : ℝ) (f : ℝ → ℝ) : ℝ :=
  (∫ a, tau a^α/(1+2*a) * f (tau a*t) ∂mu 0) - E * f t
    - (∫ a, AA t a^(α+1) * f (phi t a) ∂mu d) - ∫ a, AA (-t) a^(α+1) * f (phi (-t) a) ∂mu d
def tm (t : ℝ) : ℝ := (1+t)/(3-t)

lemma tm_mem {t : ℝ} (ht : 0 < t ∧ t < 1) : t ≤ tm t ∧ tm t < 1 :=
  ⟨(le_div_iff₀ (by linarith)).2 (by nlinarith), (div_lt_one (by linarith)).2 (by linarith)⟩

lemma Rf_mul (t c : ℝ) (f : ℝ → ℝ) : Rf d α E t (fun s => c * f s) = c * Rf d α E t f := by
  simp only [Rf, mul_left_comm _ c, integral_const_mul]; /-> ⊢ c * ∫ (a : ℝ), tau a ^ α / (1 + 2 * a) * f (tau a * t) ∂mu 0 - c * (E * f t) - c * ∫ (a : ℝ), AA t a ^ (α + 1) * f (phi t a) ∂mu d - c * ∫ (a : ℝ), AA (-t) a ^ (α + 1) * f (phi (-t) a) ∂mu d = c * (∫ (a : ℝ), tau a ^ α / (1 + 2 * a) * f (tau a * t) ∂mu 0 - E * f t - ∫ (a : ℝ), AA t a ^ (α + 1) * f (phi t a) ∂mu d - ∫ (a : ℝ), AA (-t) a ^ (α + 1) * f (phi (-t) a) ∂mu d) -/ ring

lemma tau_t {t a : ℝ} (ht : 0 < t ∧ t < 1) (h0 : 0 ≤ a) (h1 : a ≤ 1/2) : |tau a^α/(1+2*a)| ≤ 1/(1+2*a) ∧ |tau a*t| ≤ tm t := by
  obtain ⟨a0, a1⟩ := tau_mem h0 h1
  --> a0 : 0 ≤ tau a;  a1 : tau a ≤ 1
  have := ht.1
  --> this : 0 < t
  rw [abs_of_nonneg (by positivity), abs_of_nonneg (by positivity)]
  --> ⊢ tau a ^ α / (1 + 2 * a) ≤ 1 / (1 + 2 * a) ∧ tau a * t ≤ tm t
  exact ⟨by gcongr; exact pow_le_one₀ a0 a1, by nlinarith [(tm_mem ht).1]⟩

lemma phi_t {s t a : ℝ} (ht : 0 < t ∧ t < 1) (hs : |s| = |t|) (h0 : 0 ≤ a) (h1 : a ≤ 1/2) : |AA s a^(α+1)| ≤ 1 ∧ |phi s a| ≤ tm t := by
  rw [abs_of_pos ht.1] at hs
  --> hs : |s| = t
  obtain ⟨a0, a1⟩ := AA_mem (t := s) (by linarith [le_abs_self s]) h0
  --> a0 : 0 < AA s a;  a1 : AA s a ≤ 1
  exact ⟨by rw [abs_of_nonneg (by positivity)]; exact pow_le_one₀ a0.le a1, phi_le hs.le ht.2.le h0 h1⟩

lemma Rf_bound {t m : ℝ} (ht : 0 < t ∧ t < 1) {f : ℝ → ℝ} (h : ∀ s, |s| ≤ tm t → |f s| ≤ m) :
    |Rf d α E t f| ≤ (Vee 0 + 2*V0 d + |E|)*m := by
  have b0 := h t (by rw [abs_of_pos ht.1]; /-> ⊢ t ≤ tm t -/ exact (tm_mem ht).1)
  --> b0 : |f t| ≤ m
  have b1 : ∀ s, |s| = |t| → |∫ a, AA s a^(α+1) * f (phi s a) ∂mu d| ≤ m*V0 d := fun s hs => mu_abs fun a h0 h1 => by
    --> s : ℝ;  hs : |s| = |t|;  a : ℝ;  h0 : 0 ≤ a;  h1 : a ≤ 1 / 2  ⊢ |AA s a ^ (α + 1) * f (phi s a)| ≤ m
    obtain ⟨c1, c2⟩ := phi_t (α := α) ht hs h0 h1
    --> c1 : |AA s a ^ (α + 1)| ≤ 1;  c2 : |phi s a| ≤ tm t
    rw [abs_mul]; /-> ⊢ |AA s a ^ (α + 1)| * |f (phi s a)| ≤ m -/ exact (mul_le_of_le_one_left (abs_nonneg _) c1).trans (h _ c2)
  have b2 : ‖∫ a, tau a^α/(1+2*a) * f (tau a*t) ∂mu 0‖ ≤ Vee 0*m := by
    rw [Vee, ← integral_mul_const]
    --> ⊢ ‖∫ (a : ℝ), tau a ^ α / (1 + 2 * a) * f (tau a * t) ∂mu 0‖ ≤ ∫ (a : ℝ), tau a ^ 0 / (1 + 2 * a) * m ∂mu 0
    refine norm_integral_le_of_norm_le (by unfold tau; mint) (mu_all fun a h0 h1 => ?_)
    --> a : ℝ;  h0 : 0 ≤ a;  h1 : a ≤ 1 / 2
    --> ⊢ ‖tau a ^ α / (1 + 2 * a) * f (tau a * t)‖ ≤ tau a ^ 0 / (1 + 2 * a) * m
    obtain ⟨c1, c2⟩ := tau_t (α := α) ht h0 h1
    --> c1 : |tau a ^ α / (1 + 2 * a)| ≤ 1 / (1 + 2 * a);  c2 : |tau a * t| ≤ tm t
    rw [norm_mul, pow_zero]; /-> ⊢ ‖tau a ^ α / (1 + 2 * a)‖ * ‖f (tau a * t)‖ ≤ 1 / (1 + 2 * a) * m -/ exact mul_le_mul c1 (h _ c2) (norm_nonneg _) (by positivity)
  have b3 : |E*f t| ≤ |E| * m := by rw [abs_mul]; /-> ⊢ |E| * |f t| ≤ |E| * m -/ gcongr
  have b4 := b1 t rfl; have b5 := b1 (-t) (abs_neg t)
  --> b4 : |∫ (a : ℝ), AA t a ^ (α + 1) * f (phi t a) ∂mu d| ≤ m * V0 d
  --> b5 : |∫ (a : ℝ), AA (-t) a ^ (α + 1) * f (phi (-t) a) ∂mu d| ≤ m * V0 d
  rw [Real.norm_eq_abs] at b2
  --> b2 : |∫ (a : ℝ), tau a ^ α / (1 + 2 * a) * f (tau a * t) ∂mu 0| ≤ Vee 0 * m
  rw [abs_le] at b2 b3 b4 b5 ⊢
  --> b2 : -(Vee 0 * m) ≤ … ∧ ∫ (a : ℝ), tau a ^ α / (1 + 2 * a) * f (tau a * t) ∂mu 0 ≤ Vee 0 * m
  --> b3 : -(|E| * m) ≤ E * f t ∧ E * f t ≤ |E| * m
  --> b4 : -(m * V0 d) ≤ … ∧ ∫ (a : ℝ), AA t a ^ (α + 1) * f (phi t a) ∂mu d ≤ m * V0 d
  --> b5 : -(m * V0 d) ≤ … ∧ ∫ (a : ℝ), AA (-t) a ^ (α + 1) * f (phi (-t) a) ∂mu d ≤ m * V0 d
  --> ⊢ -((Vee 0 + 2 * V0 d + |E|) * m) ≤ Rf d α E t f ∧ Rf d α E t f ≤ (Vee 0 + 2 * V0 d + |E|) * m
  unfold Rf; /-> ⊢ -((Vee 0 + 2 * V0 d + |E|) * m) ≤ ∫ (a : ℝ), tau a ^ α / (1 + 2 * a) * f (tau a * t) ∂mu 0 - E * f t - ∫ (a : ℝ), AA t a ^ (α + 1) * f (phi t a) ∂mu d - ∫ (a : ℝ), AA (-t) a ^ (α + 1) * f (phi (-t) a) ∂mu d ∧ ∫ (a : ℝ), tau a ^ α / (1 + 2 * a) * f (tau a * t) ∂mu 0 - E * f t - ∫ (a : ℝ), AA t a ^ (α + 1) * f (phi t a) ∂mu d - ∫ (a : ℝ), AA (-t) a ^ (α + 1) * f (phi (-t) a) ∂mu d ≤ (Vee 0 + 2 * V0 d + |E|) * m -/ constructor <;> linarith [b2.1, b2.2, b3.1, b3.2, b4.1, b4.2, b5.1, b5.2]

lemma Rf_sum {t : ℝ} (ht : 0 < t ∧ t < 1) (b : ℕ → ℝ) (e : ℕ → ℕ) {f : ℝ → ℝ} (h : ∀ s, |s| < 1 → HasSum (fun j => b j * s^e j) (f s)) :
    HasSum (fun j => b j * Rf d α E t (·^e j)) (Rf d α E t f) := by
  obtain ⟨t1, t2⟩ := tm_mem ht
  --> t1 : t ≤ tm t;  t2 : tm t < 1
  have t0 := ht.1.trans_le t1
  --> t0 : 0 < tm t
  have k : ∀ (d : ℝ) (A φ : ℝ → ℝ), Measurable A → Measurable φ → (∀ a, 0 ≤ a → a ≤ 1/2 → |A a| ≤ 1 ∧ |φ a| ≤ tm t) →
      HasSum (fun j => ∫ a, A a * (b j * φ a^e j) ∂mu d) (∫ a, A a * f (φ a) ∂mu d) := fun d A φ mA mφ hb => by
    --> A φ : ℝ → ℝ;  mA : Measurable A;  mφ : Measurable φ
    --> hb : ∀ (a : ℝ), 0 ≤ a → a ≤ 1 / 2 → |A a| ≤ 1 ∧ |φ a| ≤ tm t
    --> ⊢ HasSum (fun j => ∫ (a : ℝ), A a * (b j * φ a ^ e j) ∂mu d) (∫ (a : ℝ), A a * f (φ a) ∂mu d)
    refine hasSum_integral_of_dominated_convergence (fun j _ => |b j * tm t^e j|) (fun j => Measurable.aestronglyMeasurable (by fun_prop))
      (fun j => mu_all fun a h0 h1 => ?_) (ae_of_all _ fun _ => (h _ (by rwa [abs_of_pos t0])).summable.abs) (integrable_const _)
      (mu_all fun a h0 h1 => (h _ ((hb a h0 h1).2.trans_lt t2)).mul_left _)
    --> j : ℕ;  a : ℝ;  h0 : 0 ≤ a;  h1 : a ≤ 1 / 2  ⊢ ‖A a * (b j * φ a ^ e j)‖ ≤ |b j * tm t ^ e j|
    simp only [Real.norm_eq_abs, abs_mul, abs_pow, abs_of_pos t0]
    --> ⊢ |A a| * (|b j| * |φ a| ^ e j) ≤ |b j| * tm t ^ e j
    refine (mul_le_of_le_one_left (by positivity) (hb a h0 h1).1).trans ?_
    --> ⊢ |b j| * |φ a| ^ e j ≤ |b j| * tm t ^ e j
    gcongr; /-> ⊢ |φ a| ≤ tm t -/ exact (hb a h0 h1).2
  simp only [← Rf_mul]
  --> ⊢ HasSum (fun j => Rf d α E t fun s => b j * s ^ e j) (Rf d α E t f)
  refine (((k 0 _ _ ?_ ?_ fun a h0 h1 => ⟨(tau_t ht h0 h1).1.trans ((div_le_one (by positivity)).2 (by linarith)), (tau_t (α := α) ht h0 h1).2⟩).sub
    ((h t (by rw [abs_of_pos ht.1]; exact ht.2)).mul_left E)).sub (k d _ _ ?_ ?_ fun a => phi_t ht rfl)).sub (k d _ _ ?_ ?_ fun a => phi_t ht (abs_neg t))
  --> ⊢ Measurable fun a => tau a ^ α / (1 + 2 * a)
  all_goals (first | unfold tau | unfold AA | unfold phi); fun_prop

/-- Half of a matrix element between two Gaussians, in closed form. -/
def att (d : ℝ) (n : ℕ) (x z : ℝ) : ℝ := (∑ k ∈ range (n+1), (n.choose k : ℝ) * ((1-x/z)^k * JJ d (x/z) k))/z^(n+1)
def Hk (d : ℝ) (α : ℕ) (E s t : ℝ) : ℝ :=
  (JJ 0 ((1-s*t)/2) α/2^(α+1) - E/(1-s*t)^(α+1) - att d α (1-s*t) (1-s*t+(1-s)*(1-t)/2) - att d α (1-s*t) (1-s*t+(1+s)*(1+t)/2))/2

lemma Hk_sum {s t : ℝ} (ht : 0 < t ∧ t < 1) (hs : |s| < 1) : HasSum (fun j => ww α j * s^j * Rf d α E t (·^j))
    (JJ 0 ((1-s*t)/2) α/2^(α+1) - E/(1-s*t)^(α+1) - att d α (1-s*t) (1-s*t+(1-s)*(1-t)/2) - att d α (1-s* -t) (1-s* -t+(1-s)*(1- -t)/2)) := by
  have := Rf_sum (d := d) (α := α) (E := E) ht (fun j => ww α j * s^j) (fun j => j) (f := fun x => 1/(1-s*x)^(α+1)) fun x hx => by
    --> x : ℝ;  hx : |x| < 1  ⊢ HasSum (fun j => ww α j * s ^ j * x ^ j) (1 / (1 - s * x) ^ (α + 1))
    simpa only [ww, mul_pow, mul_assoc] using hasSum_choose_mul_geometric_of_norm_lt_one α (r := s*x) (by
      --> ⊢ ‖s * x‖ < 1
      rw [Real.norm_eq_abs, abs_mul]; /-> ⊢ |s| * |x| < 1 -/ nlinarith [abs_nonneg s, abs_nonneg x])
  --> this : HasSum (fun j => ww α j * s ^ j * Rf d α E t fun x => x ^ j) (Rf d α E t fun x => 1 / (1 - s * x) ^ (α + 1))
  obtain ⟨s1, s2⟩ := abs_lt.1 hs
  --> s1 : -1 < s;  s2 : s < 1
  have hx : 0 < 1-s*t := by nlinarith
  have k : ∀ u : ℝ, -1 < u → u < 1 → ∫ a, AA u a^(α+1) * (1/(1-s*phi u a)^(α+1)) ∂mu d = att d α (1-s*u) (1-s*u+(1-s)*(1-u)/2) := fun u u1 u2 => by
    --> u : ℝ;  u1 : -1 < u;  u2 : u < 1
    --> ⊢ ∫ (a : ℝ), AA u a ^ (α + 1) * (1 / (1 - s * phi u a) ^ (α + 1)) ∂mu d = att d α (1 - s * u) (1 - s * u + (1 - s) * (1 - u) / 2)
    have hx : 0 < 1-s*u := by nlinarith
    have u3 := sub_pos.2 u2; have s3 := sub_pos.2 s2
    --> u3 : 0 < 1 - u;  s3 : 0 < 1 - s
    rw [att, ← attraction_eq d hx (by positivity)]
    --> ⊢ … = ∫ (a : ℝ), (1 / (1 - s * u + 2 * (1 - s * u + (1 - s) * (1 - u) / 2 - (1 - s * u)) * a)) ^ (α + 1) ∂mu d
    refine mu_congr fun a h0 h1 => ?_
    --> a : ℝ;  h0 : 0 ≤ a;  h1 : a ≤ 1 / 2
    --> ⊢ AA u a ^ (α + 1) * (1 / (1 - s * phi u a) ^ (α + 1)) = (1 / (1 - s * u + 2 * (1 - s * u + (1 - s) * (1 - u) / 2 - (1 - s * u)) * a)) ^ (α + 1)
    rw [← one_div_pow, ← mul_pow, AA, one_div_mul_one_div, phi]; congr 2; field_simp; /-> ⊢ 1 + a * (1 - u) - s * (u + a * (1 - u)) = 1 - u * s + a * ((1 - u * s) * 2 + (1 - u) * (1 - s) - (1 - u * s) * 2) -/ ring
  rw [← k t (by linarith) ht.2, ← k (-t) (by linarith) (by linarith), ← repulsion_eq hx]
  --> ⊢ HasSum … (∫ (a : ℝ), tau a ^ α / (1 + 2 * a) * (1 / (1 - tau a * (1 - (1 - s * t))) ^ (α + 1)) ∂mu 0 - E / (1 - s * t) ^ (α + 1) - ∫ (a : ℝ), AA t a ^ (α + 1) * (1 / (1 - s * phi t a) ^ (α + 1)) ∂mu d - ∫ (a : ℝ), AA (-t) a ^ (α + 1) * (1 / (1 - s * phi (-t) a) ^ (α + 1)) ∂mu d)
  simpa only [Rf, sub_sub_cancel, mul_left_comm s, mul_one_div E] using this

lemma even_sum {f : ℕ → ℝ} {a : ℝ} : HasSum (fun i => f (2*i)) a ↔ HasSum (fun j => if j%2 = 0 then f j else 0) a := by
  rw [← Function.Injective.hasSum_iff (g := fun i : ℕ => 2*i) (f := fun j => if j%2 = 0 then f j else 0) (fun a b h => by simpa using h)
    fun j hj => if_neg fun h => hj ⟨j/2, by simp only; /-> j : ℕ;  hj : j ∉ Set.range fun i => 2 * i;  h : j % 2 = 0  ⊢ 2 * (j / 2) = j -/ omega⟩]
  --> ⊢ HasSum (fun i => f (2 * i)) a ↔ HasSum ((fun j => if j % 2 = 0 then f j else 0) ∘ fun i => 2 * i) a
  simp [Function.comp_def]

lemma even_pow (t : ℝ) (j : ℕ) : (t^j+(-t)^j)/2 = if j%2 = 0 then t^j else 0 := by
  split_ifs with h
  --> h : j % 2 = 0  ⊢ (t ^ j + (-t) ^ j) / 2 = t ^ j
  · rw [(Nat.even_iff.2 h).neg_pow]; /-> ⊢ (t ^ j + t ^ j) / 2 = t ^ j -/ ring
  --> h : ¬j % 2 = 0  ⊢ (t ^ j + (-t) ^ j) / 2 = 0
  · rw [(Nat.odd_iff.2 (by omega : j%2 = 1)).neg_pow]; /-> ⊢ (t ^ j + -t ^ j) / 2 = 0 -/ ring

def psi (n : ℕ) (c t : ℕ → ℝ) (j : ℕ) : ℝ := ∑ l ∈ range n, c l * ((t l^j+(-t l)^j)/2)
def res (d : ℝ) (α : ℕ) (E : ℝ) (n : ℕ) (c t : ℕ → ℝ) (j : ℕ) : ℝ := ∑ l ∈ range n, c l * Rf d α E (t l) (·^j)
def FG (d : ℝ) (α : ℕ) (E : ℝ) (n : ℕ) (c t : ℕ → ℝ) (s : ℝ) : ℝ := ∑ l ∈ range n, c l * (Hk d α E s (t l) + Hk d α E s (-t l))

variable {n : ℕ} {c t : ℕ → ℝ}

lemma trial (ht : ∀ l ∈ range n, 0 < t l ∧ t l < 1) : Trial d α E (psi n c t) (res d α E n c t) where
  odd j hj := by simp only [psi, even_pow, if_neg hj]; /-> ⊢ ∑ x ∈ range n, c x * 0 = 0 -/ simp
  sum := by
    --> ⊢ Summable fun j => ww α j * psi n c t j
    simp only [psi, mul_sum]
    --> ⊢ Summable fun j => ∑ i ∈ range n, ww α j * (c i * ((t i ^ j + (-t i) ^ j) / 2))
    refine summable_sum fun l hl => ?_
    --> l : ℕ;  hl : l ∈ range n  ⊢ Summable fun j => ww α j * (c l * ((t l ^ j + (-t l) ^ j) / 2))
    have h : ‖t l‖ < 1 := by rw [Real.norm_of_nonneg (ht l hl).1.le]; /-> ⊢ t l < 1 -/ exact (ht l hl).2
    exact (((hasSum_choose_mul_geometric_of_norm_lt_one α h).add (hasSum_choose_mul_geometric_of_norm_lt_one α (r := -t l)
      (by rwa [norm_neg]))).mul_left (c l/2)).summable.congr fun j => by unfold ww; /-> j : ℕ  ⊢ c l / 2 * (↑((j + α).choose α) * t l ^ j + ↑((j + α).choose α) * (-t l) ^ j) = ↑((j + α).choose α) * … -/ ring
  act j hj := by
    --> ⊢ Tendsto (fun n_1 => (Vee (j + α) - E) * psi n c t j - 2 * ∑ i ∈ range n_1, KK d α j i * psi n c t i) atTop (𝓝 (res d α E n c t j))
    have h : HasSum (fun i => KK d α j i * psi n c t i) (((Vee (j+α) - E)*psi n c t j - res d α E n c t j)/2) := by
      simp only [psi, res, mul_sum, ← sum_sub_distrib, sum_div]
      --> ⊢ HasSum (fun i => ∑ i_1 ∈ range n, KK d α j i * (c i_1 * ((t i_1 ^ i + (-t i_1) ^ i) / 2))) (∑ i ∈ range n, ((Vee (j + α) - E) * (c i * ((t i ^ j + (-t i) ^ j) / 2)) - c i * Rf d α E (t i) fun x => x ^ j) / 2)
      refine hasSum_sum fun l hl => ?_
      --> l : ℕ;  hl : l ∈ range n
      --> ⊢ HasSum (fun i => KK d α j i * (c l * ((t l ^ i + (-t l) ^ i) / 2))) (((Vee (j + α) - E) * (c l * ((t l ^ j + (-t l) ^ j) / 2)) - c l * Rf d α E (t l) fun x => x ^ j) / 2)
      have h : |t l| ≤ 1 := by rw [abs_of_pos (ht l hl).1]; /-> ⊢ t l ≤ 1 -/ exact (ht l hl).2.le
      have e : ∫ a, tau a^α/(1+2*a) * (tau a*t l)^j ∂mu 0 = Vee (j+α) * t l^j := by
        rw [Vee, ← integral_mul_const]; congr 1; ext a; /-> a : ℝ  ⊢ tau a ^ α / (1 + 2 * a) * (tau a * t l) ^ j = tau a ^ (j + α) / (1 + 2 * a) * t l ^ j -/ ring
      have := ((KK_sum d α j h).add (KK_sum d α j (t := -t l) (by rwa [abs_neg]))).mul_left (c l/2)
      --> this : HasSum (fun i => c l / 2 * (KK d α j i * t l ^ i + KK d α j i * (-t l) ^ i)) (c l / 2 * (∫ (a : ℝ), AA (t l) a ^ (α + 1) * phi (t l) a ^ j ∂mu d + ∫ (a : ℝ), AA (-t l) a ^ (α + 1) * phi (-t l) a ^ j ∂mu d))
      refine (congrArg₂ (HasSum · ·) (funext fun i => by ring) ?_).mp this
      --> ⊢ c l / 2 * (∫ (a : ℝ), AA (t l) a ^ (α + 1) * phi (t l) a ^ j ∂mu d + ∫ (a : ℝ), AA (-t l) a ^ (α + 1) * phi (-t l) a ^ j ∂mu d) = … / 2
      rw [even_pow, if_pos hj, Rf, e]; /-> ⊢ … = ((Vee (j + α) - E) * (c l * t l ^ j) - c l * (Vee (j + α) * t l ^ j - E * t l ^ j - ∫ (a : ℝ), AA (t l) a ^ (α + 1) * phi (t l) a ^ j ∂mu d - ∫ (a : ℝ), AA (-t l) a ^ (α + 1) * phi (-t l) a ^ j ∂mu d)) / 2 -/ ring
    convert (h.tendsto_sum_nat.const_mul 2).const_sub ((Vee (j+α) - E)*psi n c t j) using 2; /-> ⊢ res d α E n c t j = (Vee (j + α) - E) * psi n c t j - 2 * (((Vee (j + α) - E) * psi n c t j - res d α E n c t j) / 2) -/ ring

lemma FG_sum (ht : ∀ l ∈ range n, 0 < t l ∧ t l < 1) {s : ℝ} (hs : 0 < s ∧ s < 1) :
    HasSum (fun j => ww α j * res d α E n c t j * ((s^j+(-s)^j)/2)) (FG d α E n c t s) := by
  have h : |s| < 1 := by rw [abs_of_pos hs.1]; /-> ⊢ s < 1 -/ exact hs.2
  simp only [res, FG, mul_sum, sum_mul]
  --> ⊢ HasSum (fun j => ∑ i ∈ range n, ww α j * (c i * Rf d α E (t i) fun x => x ^ j) * ((s ^ j + (-s) ^ j) / 2)) (∑ l ∈ range n, c l * (Hk d α E s (t l) + Hk d α E s (-t l)))
  refine hasSum_sum fun l hl => ?_
  --> l : ℕ;  hl : l ∈ range n
  --> ⊢ HasSum (fun j => ww α j * (c l * Rf d α E (t l) fun x => x ^ j) * ((s ^ j + (-s) ^ j) / 2)) (c l * …)
  have := ((Hk_sum (d := d) (α := α) (E := E) (ht l hl) h).add (Hk_sum (d := d) (α := α) (E := E) (s := -s) (ht l hl) (by rwa [abs_neg]))).mul_left (c l/2)
  refine (congrArg₂ (HasSum · ·) (funext fun i => by ring) ?_).mp this
  simp only [Hk, neg_mul, mul_neg, neg_neg, sub_neg_eq_add, ← sub_eq_add_neg]; ring

lemma excess_sum (ht : ∀ l ∈ range n, 0 < t l ∧ t l < 1) :
    HasSum (fun j => ww α j * psi n c t j * res d α E n c t j) (∑ l ∈ range n, c l * FG d α E n c t (t l)) := by
  simp only [psi, mul_sum, sum_mul]
  --> ⊢ HasSum (fun j => ∑ i ∈ range n, ww α j * (c i * ((t i ^ j + (-t i) ^ j) / 2)) * res d α E n c t j) …
  exact hasSum_sum fun l hl => ((FG_sum ht (ht l hl)).mul_left (c l)).congr_fun fun j => by ring

lemma res_bound {N : ℕ} (hn : n ≤ N) (ht : ∀ l ∈ range N, 0 < t l ∧ t l < 1) {y : ℕ → ℝ} (hy : ∀ k, y k = t k^2) (hinj : Set.InjOn y (range N))
    (ξ F B : ℕ → ℝ) (hF : ∀ k ∈ range N, F k = FG d α E n c t (t k)) {θ K δ : ℝ} (θ0 : 0 < θ) (θ1 : θ < 1) (J : ℕ) (hK : K = Vee 0 + 2*V0 d + |E|)
    (hθ : ∀ l ∈ range n, tm (t l)^2 ≤ θ^4) (B0 : ∀ l, 0 ≤ B l)
    (hB : ∀ l ∈ range n, ∀ x, 0 ≤ x → x ≤ tm (t l)^2 → ∏ k ∈ range N, |x-y k|/(1-y k*x) ≤ B l)
    (hδ : inside N y ξ F + K * (∑ l ∈ range n, |c l| * B l)/√(1-(θ^4)^2) ≤ δ)
    (hJ : (K * (∑ l ∈ range n, |c l|)/(1-θ)^(α+1))^2 * (θ^2)^J/(1-θ^2) ≤ δ^2) (m : ℕ) :
    ∑ j ∈ range m, (if j%2 = 0 then ww α j * res d α E n c t j^2 else 0) ≤ (ww α (2*J)+1)*δ^2 := by
  have ht' : ∀ l ∈ range n, 0 < t l ∧ t l < 1 := fun l hl => ht l (range_subset_range.2 hn hl)
  have K0 : 0 ≤ K := by have := Vee_nonneg 0; have := V0_nonneg d; rw [hK]; /-> this✝ : 0 ≤ Vee 0;  this : 0 ≤ V0 d  ⊢ 0 ≤ Vee 0 + 2 * V0 d + |E| -/ positivity
  have θ4 : θ^4 < 1 := pow_lt_one₀ θ0.le θ1 (by norm_num)
  have sq_le : ∀ {s u : ℝ}, |s| ≤ u → s^2 ≤ u^2 := fun h => by rw [← sq_abs]; /-> h : |s✝| ≤ u✝  ⊢ |s✝| ^ 2 ≤ u✝ ^ 2 -/ gcongr
  suffices ∃ S, HasSum (fun i => ww α (2*i) * res d α E n c t (2*i)^2) S ∧ S ≤ (ww α (2*J)+1)*δ^2 by
    --> this : ∃ S, HasSum (fun i => ww α (2 * i) * res d α E n c t (2 * i) ^ 2) S ∧ S ≤ (ww α (2 * J) + 1) * δ ^ 2
    obtain ⟨S, s1, s2⟩ := this
    --> S : ℝ;  s1 : HasSum (fun i => ww α (2 * i) * res d α E n c t (2 * i) ^ 2) S
    --> s2 : S ≤ (ww α (2 * J) + 1) * δ ^ 2
    exact (sum_le_hasSum _ (fun j _ => by have := ww_pos α j; positivity) ((even_sum (f := fun j => ww α j * res d α E n c t j^2)).1 s1)).trans s2
  refine residual_norm (fun k hk => by rw [hy]; obtain ⟨a, b⟩ := ht k hk; constructor <;> nlinarith) hinj (fun i => res d α E n c t (2*i)) (fun i => ww α (2*i)) ξ F
    (fun _ => ww_one _ _) (fun a b h => Nat.cast_le.2 (Nat.choose_le_choose _ (by omega))) ⟨sq_nonneg θ, by nlinarith⟩ J (fun i => ?_) (fun k hk => ?_)
    (div_nonneg (mul_nonneg K0 (sum_nonneg fun l _ => mul_nonneg (abs_nonneg _) (B0 l))) (Real.sqrt_nonneg _)) (fun a f A M M0 _ hf => ?_) hδ hJ
  --> i : ℕ
  --> ⊢ |ww α (2 * i) * res d α E n c t (2 * i)| ≤ (K * ∑ l ∈ range n, |c l|) / (1 - θ) ^ (α + 1) * (θ ^ 2) ^ i
  · have h1 : |res d α E n c t (2*i)| ≤ (∑ l ∈ range n, |c l|) * (K*(θ^4)^i) := by
      rw [sum_mul, hK]
      --> ⊢ |res d α E n c t (2 * i)| ≤ ∑ i_1 ∈ range n, |c i_1| * ((Vee 0 + 2 * V0 d + |E|) * (θ ^ 4) ^ i)
      refine (abs_sum_le_sum_abs _ _).trans (sum_le_sum fun l hl => ?_)
      --> l : ℕ;  hl : l ∈ range n
      --> ⊢ |c l * Rf d α E (t l) fun x => x ^ (2 * i)| ≤ |c l| * ((Vee 0 + 2 * V0 d + |E|) * (θ ^ 4) ^ i)
      rw [abs_mul]; gcongr
      --> ⊢ |Rf d α E (t l) fun x => x ^ (2 * i)| ≤ (Vee 0 + 2 * V0 d + |E|) * (θ ^ 4) ^ i
      exact Rf_bound (ht' l hl) fun s hs => by rw [pow_mul, abs_of_nonneg (by positivity)]; gcongr ?_^i; /-> s : ℝ;  hs : |s| ≤ tm (t l)  ⊢ s ^ 2 ≤ θ ^ 4 -/ exact (sq_le hs).trans (hθ l hl)
    have h2 : ww α (2*i) * θ^(2*i) ≤ 1/(1-θ)^(α+1) :=
      le_hasSum (hasSum_choose_mul_geometric_of_norm_lt_one α (r := θ) (by rwa [Real.norm_of_nonneg θ0.le])) (2*i) fun _ _ => by positivity
    rw [abs_mul, abs_of_pos (ww_pos _ _)]
    --> ⊢ ww α (2 * i) * |res d α E n c t (2 * i)| ≤ (K * ∑ l ∈ range n, |c l|) / (1 - θ) ^ (α + 1) * (θ ^ 2) ^ i
    calc _ ≤ _ := mul_le_mul_of_nonneg_left h1 (ww_pos _ _).le
      _ = K * (∑ l ∈ range n, |c l|) * (ww α (2*i) * θ^(2*i)) * (θ^2)^i := by ring
      _ ≤ K * (∑ l ∈ range n, |c l|) * (1/(1-θ)^(α+1)) * (θ^2)^i := by gcongr
      _ = _ := by rw [mul_one_div]
  --> k : ℕ;  hk : k ∈ range N  ⊢ HasSum (fun i => ww α (2 * i) * res d α E n c t (2 * i) * y k ^ i) (F k)
  · simp only [hF k hk, hy, ← pow_mul]
    --> ⊢ HasSum (fun i => ww α (2 * i) * res d α E n c t (2 * i) * t k ^ (2 * i)) (FG d α E n c t (t k))
    rw [even_sum (f := fun j => ww α j * res d α E n c t j * t k^j)]
    --> ⊢ HasSum (fun j => if j % 2 = 0 then ww α j * res d α E n c t j * t k ^ j else 0) (FG d α E n c t (t k))
    simpa only [even_pow, mul_ite, mul_zero] using FG_sum ht' (ht k hk)
  --> a : ℕ → ℝ;  f : ℝ → ℝ;  A M : ℝ;  M0 : 0 ≤ M;  x✝ : ∀ (i : ℕ), |a i| ≤ A
  --> hf : ∀ x ∈ Set.Ico 0 1, HasSum (fun i => a i * x ^ i) (f x) ∧ |f x| ≤ (∏ k ∈ range N, |x - y k| / (1 - y k * x)) * (M / √(1 - x ^ 2))
  --> ⊢ ∃ S, HasSum (fun i => a i * res d α E n c t (2 * i)) S ∧ S ≤ (K * ∑ i ∈ range n, |c i| * B i) / √(1 - (θ ^ 4) ^ 2) * M
  · refine ⟨∑ l ∈ range n, c l * Rf d α E (t l) fun s => f (s^2), ?_, ?_⟩
    --> ⊢ HasSum (fun i => a i * res d α E n c t (2 * i)) (∑ l ∈ range n, c l * Rf d α E (t l) fun s => f (s ^ 2))
    · simp only [res, mul_sum, mul_left_comm (a _)]
      --> ⊢ HasSum (fun i => ∑ x ∈ range n, c x * (a i * Rf d α E (t x) fun x => x ^ (2 * i))) …
      refine hasSum_sum fun l hl => (Rf_sum (ht' l hl) a (2*·) fun s hs => ?_).mul_left _
      --> l : ℕ;  hl : l ∈ range n;  s : ℝ;  hs : |s| < 1  ⊢ HasSum (fun j => a j * s ^ (2 * j)) (f (s ^ 2))
      simpa only [pow_mul] using (hf (s^2) ⟨sq_nonneg s, (sq_lt_one_iff_abs_lt_one s).2 hs⟩).1
    --> ⊢ (∑ l ∈ range n, c l * Rf d α E (t l) fun s => f (s ^ 2)) ≤ …
    · rw [mul_sum, sum_div, sum_mul]
      --> ⊢ … ≤ ∑ i ∈ range n, K * (|c i| * B i) / √(1 - (θ ^ 4) ^ 2) * M
      refine sum_le_sum fun l hl => (le_abs_self _).trans ?_
      --> l : ℕ;  hl : l ∈ range n
      --> ⊢ |c l * Rf d α E (t l) fun s => f (s ^ 2)| ≤ K * (|c l| * B l) / √(1 - (θ ^ 4) ^ 2) * M
      have : |Rf d α E (t l) fun s => f (s^2)| ≤ K * (B l * (M/√(1-(θ^4)^2))) := hK ▸ Rf_bound (ht' l hl) fun s hs => by
        --> s : ℝ;  hs : |s| ≤ tm (t l)  ⊢ |f (s ^ 2)| ≤ B l * (M / √(1 - (θ ^ 4) ^ 2))
        have h := (sq_le hs).trans (hθ l hl)
        --> h : s ^ 2 ≤ θ ^ 4
        have : 0 < 1-(θ^4)^2 := sub_pos.2 (pow_lt_one₀ (by positivity) θ4 two_ne_zero)
        exact (hf _ ⟨sq_nonneg s, h.trans_lt θ4⟩).2.trans (mul_le_mul (hB l hl _ (sq_nonneg s) (sq_le hs)) (by gcongr M/√(1-?_^2)) (by positivity) (B0 l))
      rw [abs_mul]; /-> ⊢ |c l| * |Rf d α E (t l) fun s => f (s ^ 2)| ≤ K * (|c l| * B l) / √(1 - (θ ^ 4) ^ 2) * M -/ exact (mul_le_mul_of_nonneg_left this (abs_nonneg _)).trans (le_of_eq (by ring))

end Trion
end

/-! From the numerical facts to the floor under every sector. -/
noncomputable section
namespace Numerics
open MeasureTheory Finset
open Trion (JJ mu Vee KK ut PS Qf SC Hk FG)
attribute [local irreducible] sep alpha isBound lower upper trialE floorE

lemma J0_eq {d c : ℝ} (hd : 0 ≤ d) (hc : 0 < c) : J0 d c = JJ d c 0 := (Trion.JJ_zero hd hc).symm

lemma J_rec {d c : ℝ} (hd : 0 ≤ d) (hc : 0 < c) (f : ℕ → ℝ)
    (h : ∀ n, f n = if n = 0 then J0 d c else ((2*n-1-d^2*c)*f (n-1) + if n = 1 then d else d^2*f (n-2))/(2*n*c)) (n : ℕ) : f n = JJ d c n := by
  induction n using Nat.strong_induction_on with
  | _ n ih =>
    --> ih : ∀ m < n, f m = JJ d c m
    rw [h]; rcases n with _ | n
    --> ih : ∀ m < 0, f m = JJ d c m
    --> ⊢ (if 0 = 0 then J0 d c else ((2 * ↑0 - 1 - d ^ 2 * c) * f (0 - 1) + if 0 = 1 then d else d ^ 2 * f (0 - 2)) / (2 * ↑0 * c)) = JJ d c 0
    · exact J0_eq hd hc
    --> ih : ∀ m < n + 1, f m = JJ d c m
    --> ⊢ (if n + 1 = 0 then J0 d c else ((2 * ↑(n + 1) - 1 - d ^ 2 * c) * f (n + 1 - 1) + if n + 1 = 1 then d else d ^ 2 * f (n + 1 - 2)) / (2 * ↑(n + 1) * c)) = JJ d c (n + 1)
    · rw [ih _ (by omega), ih _ (by omega), Trion.JJ_succ hd hc n]; /-> ⊢ (if n + 1 = 0 then J0 d c else ((2 * ↑(n + 1) - 1 - d ^ 2 * c) * JJ d c (n + 1 - 1) + if n + 1 = 1 then d else d ^ 2 * JJ d c (n + 1 - 2)) / (2 * ↑(n + 1) * c)) = ((2 * (↑n + 1) - 1 - d ^ 2 * c) * JJ d c n + if n = 0 then d else d ^ 2 * JJ d c (n - 1)) / (2 * (↑n + 1) * c) -/ simp

lemma J_eq {d c : ℝ} (hd : 0 ≤ d) (hc : 0 < c) (n : ℕ) : J d c (J0 d c) n = JJ d c n := J_rec hd hc _ (fun n => by rw [J]) n

lemma repulsion_eq (n : ℕ) {x : ℝ} (hx : 0 < x) : repulsion n x = JJ 0 (x/2) n/2^(n+1) := by
  rw [repulsion, J_eq le_rfl (by positivity)]

lemma vee_eq (m : ℕ) : vee m = Vee m := by
  induction m with
  --> ⊢ vee 0 = Vee 0
  | zero => rw [vee, if_pos rfl, repulsion_eq _ one_pos, Trion.Vee_eq]
  --> ih : vee m = Vee m  ⊢ vee (m + 1) = Vee (m + 1)
  | succ m ih => rw [vee, Trion.Vee_succ]; /-> ⊢ (if m + 1 = 0 then repulsion 0 1 else (2 * ↑(m + 1) - 1) * vee (m + 1 - 1) / (2 * ↑(m + 1))) = (2 * (↑m + 1) - 1) * Vee m / (2 * (↑m + 1)) -/ simp [ih]

lemma profile_eq (m : ℕ) : profile m = ut m := by
  induction m with
  --> ⊢ profile 0 = ut 0
  | zero => rw [profile, if_pos rfl, Trion.ut_zero]
  --> ih : profile m = ut m  ⊢ profile (m + 1) = ut (m + 1)
  | succ m ih => rw [profile, Trion.ut_succ]; /-> ⊢ (if m + 1 = 0 then 1 else 2 * ↑(m + 1) * profile (m + 1 - 1) / (2 * ↑(m + 1) + 1)) = 2 * (↑m + 1) * ut m / (2 * (↑m + 1) + 1) -/ simp [ih]

lemma cell (g : ℕ → ℝ) {x : ℝ} (h0 : g 0 ≤ x) (n : ℕ) (h : x < g n) : ∃ i < n, g i ≤ x ∧ x ≤ g (i+1) := by
  induction n with
  | zero => linarith
  | succ n ih =>
    rcases lt_or_ge x (g n) with h' | h'
    · obtain ⟨i, a, b⟩ := ih h'; exact ⟨i, by omega, b⟩
    · exact ⟨n, by omega, h', h.le⟩

variable (hd : 0 ≤ sep)
include hd

lemma V0_eq : V0 = Trion.V0 sep := by rw [V0, J0_eq hd one_pos, Trion.V0_eq]

lemma attraction_eq (n : ℕ) {x z : ℝ} (hx : 0 < x) (hz : 0 < z) : attraction n x z = Trion.att sep n x z := by
  simp only [attraction, Trion.att, J_eq hd (div_pos hx hz)]

lemma mom_eq (n : ℕ) : mom n = Trion.mom sep n := by
  have := Trion.attraction_eq sep one_pos (z := 3/2) (by norm_num) n
  --> this : ∫ (a : ℝ), (1 / (1 + 2 * (3 / 2 - 1) * a)) ^ (n + 1) ∂mu sep = (∑ k ∈ range (n + 1), ↑(n.choose k) * ((1 - 1 / (3 / 2)) ^ k * JJ sep (1 / (3 / 2)) k)) / (3 / 2) ^ (n + 1)
  rw [show (2:ℝ)*(3/2-1) = 1 by norm_num, show (1:ℝ)/(3/2) = 2/3 by norm_num, show (1:ℝ)-2/3 = 1/3 by norm_num] at this
  --> this : ∫ (a : ℝ), (1 / (1 + 1 * a)) ^ (n + 1) ∂mu sep = (∑ k ∈ range (n + 1), ↑(n.choose k) * ((1 / 3) ^ k * JJ sep (2 / 3) k)) / (3 / 2) ^ (n + 1)
  simp only [one_mul] at this
  --> this : ∫ (a : ℝ), (1 / (1 + a)) ^ (n + 1) ∂mu sep = …
  simp only [Trion.mom, this, mom, Jscaled, J_rec hd (c := 2/3) (by norm_num) Jq (fun n => by rw [Jq]), mul_sum, overFactorial]
  --> ⊢ (∑ i ∈ range (n + 1), ↑n.factorial * (1 / ↑(n - i).factorial * ((1 / 3) ^ i * JJ sep (2 / 3) i * (1 / ↑i.factorial)))) / (3 / 2) ^ (n + 1) = (∑ k ∈ range (n + 1), ↑(n.choose k) * ((1 / 3) ^ k * JJ sep (2 / 3) k)) / (3 / 2) ^ (n + 1)
  congr 1
  --> ⊢ ∑ i ∈ range (n + 1), … = ∑ k ∈ range (n + 1), …
  exact sum_congr rfl fun k hk => by rw [Nat.cast_choose ℝ (mem_range_succ_iff.1 hk)]; /-> k : ℕ;  hk : k ∈ range (n + 1)  ⊢ ↑n.factorial * (1 / ↑(n - k).factorial * ((1 / 3) ^ k * JJ sep (2 / 3) k * (1 / ↑k.factorial))) = ↑n.factorial / (↑k.factorial * ↑(n - k).factorial) * ((1 / 3) ^ k * JJ sep (2 / 3) k) -/ ring

omit hd in
lemma binom_eq (n k : ℕ) : binom n k = n.choose k := by
  induction n generalizing k with
  --> ⊢ binom 0 k = ↑(Nat.choose 0 k)
  | zero => cases k <;> rw [binom] <;> simp
  --> ih : ∀ (k : ℕ), binom n k = ↑(n.choose k)  ⊢ binom (n + 1) k = ↑((n + 1).choose k)
  | succ n ih => cases k <;> rw [binom] <;> simp [ih, Nat.choose_succ_succ]

lemma mom2_eq (i n : ℕ) (h : i+n < nM) : mom2 i n = ∫ a, (a/(1+a))^i * (1/(1+a))^(n+1) ∂mu sep := by
  induction i generalizing n with
  --> h : 0 + n < nM  ⊢ mom2 0 n = ∫ (a : ℝ), (a / (1 + a)) ^ 0 * (1 / (1 + a)) ^ (n + 1) ∂mu sep
  | zero => rw [mom2, if_pos rfl, mom_eq hd]; /-> ⊢ Trion.mom sep n = ∫ (a : ℝ), (a / (1 + a)) ^ 0 * (1 / (1 + a)) ^ (n + 1) ∂mu sep -/ simp only [Trion.mom, pow_zero, one_mul]
  | succ i ih =>
    --> ih : ∀ (n : ℕ), i + n < nM → mom2 i n = ∫ (a : ℝ), (a / (1 + a)) ^ i * (1 / (1 + a)) ^ (n + 1) ∂mu sep
    --> h : i + 1 + n < nM
    --> ⊢ mom2 (i + 1) n = ∫ (a : ℝ), (a / (1 + a)) ^ (i + 1) * (1 / (1 + a)) ^ (n + 1) ∂mu sep
    rw [mom2, if_neg (by omega), if_pos h, Nat.add_sub_cancel, ih _ (by omega), ih _ (by omega), ← integral_sub (by mint) (by mint)]
    --> ⊢ ∫ (a : ℝ), (a / (1 + a)) ^ i * (1 / (1 + a)) ^ (n + 1) - (a / (1 + a)) ^ i * (1 / (1 + a)) ^ (n + 1 + 1) ∂mu sep = …
    refine Trion.mu_congr fun a h0 _ => ?_
    --> a : ℝ;  h0 : 0 ≤ a;  x✝ : a ≤ 1 / 2
    --> ⊢ (a / (1 + a)) ^ i * (1 / (1 + a)) ^ (n + 1) - (a / (1 + a)) ^ i * (1 / (1 + a)) ^ (n + 1 + 1) = (a / (1 + a)) ^ (i + 1) * (1 / (1 + a)) ^ (n + 1)
    rw [show a/(1+a) = 1-1/(1+a) by field_simp; ring]; /-> ⊢ (1 - 1 / (1 + a)) ^ i * (1 / (1 + a)) ^ (n + 1) - (1 - 1 / (1 + a)) ^ i * (1 / (1 + a)) ^ (n + 1 + 1) = (1 - 1 / (1 + a)) ^ (i + 1) * (1 / (1 + a)) ^ (n + 1) -/ ring

lemma hop_eq (a j i : ℕ) (h : j+i+a < nM) : hop a j i = KK sep a j i := by
  simp only [KK, Trion.TT_min, hop, binom_eq]
  --> ⊢ ∑ x ∈ range (min j i + 1), ↑(j.choose x) * ↑((i + a).choose (x + a)) * mom2 (j - x + (i - x)) (2 * x + a) = ∫ (a_1 : ℝ), ∑ k ∈ range (min j i + 1), ↑(j.choose k) * ↑((i + a).choose (k + a)) * ((a_1 / (1 + a_1)) ^ (j - k + (i - k)) * (1 / (1 + a_1)) ^ (2 * k + a + 1)) ∂mu sep
  rw [integral_finsetSum _ fun k _ => by mint]
  --> ⊢ … = ∑ i_1 ∈ range (min j i + 1), ∫ (a_1 : ℝ), ↑(j.choose i_1) * ↑((i + a).choose (i_1 + a)) * ((a_1 / (1 + a_1)) ^ (j - i_1 + (i - i_1)) * (1 / (1 + a_1)) ^ (2 * i_1 + a + 1)) ∂mu sep
  refine sum_congr rfl fun k hk => ?_
  --> k : ℕ;  hk : k ∈ range (min j i + 1)
  --> ⊢ ↑(j.choose k) * ↑((i + a).choose (k + a)) * mom2 (j - k + (i - k)) (2 * k + a) = ∫ (a_1 : ℝ), ↑(j.choose k) * ↑((i + a).choose (k + a)) * ((a_1 / (1 + a_1)) ^ (j - k + (i - k)) * (1 / (1 + a_1)) ^ (2 * k + a + 1)) ∂mu sep
  rw [mem_range] at hk
  --> hk : k < min j i + 1
  rw [integral_const_mul, mom2_eq hd _ _ (by omega)]

omit hd

lemma gap (h : Facts) {a : ℕ} (ha : a ≠ 0) (n : ℕ) (x : ℕ → ℝ) (hx : ∀ j, (j+a)%2 = 0 → x j = 0) (x0 : isBound = 1 → a = alpha → x 0 = 0) :
    0 ≤ Qf sep a a floorE n x x := by
  obtain ⟨⟨hE, p1, p2⟩, f1, f2, ⟨A0, f3⟩, f4, ⟨hd, -⟩, -⟩ := h
  --> hE : floorE ≤ -V0;  p1 : 0 < mean1;  p2 : 0 < mean2
  --> f1 : ∀ a < exactSectors, 2 * exactRows a + extraColumns a + a ≤ nM ∧ ∀ j < exactRows a, a = 0 ∨ (j + a) % 2 = 0 ∨ 0 ≤ profile j + bump a j ∧ (isBound = 1 ∧ a = alpha ∧ j = 0 ∨ 0 < profile j + bump a j ∧ 2 * (V0 + ∑ i ∈ range (exactRows a + extraColumns a), hop a j i * ((if (j + i) % 2 = 0 then profile i + bump a i else 0) - 1)) ≤ (vee (j + a) - floorE) * (profile j + bump a j))
  --> f2 : ∀ a < nA, ∀ j < nJ, a = 0 ∨ (j + a) % 2 = 0 ∨ j < exactRows a ∨ V0 + mom (4 * j + a) + (mom a + 2 * leak a * V0) * decay j ≤ vee (j + a) - floorE + gain a j
  --> A0 : 0 < nA;  f3 : ∀ j < nJ, V0 + mom (4 * j + nA) + mom nA * decay j ≤ gain nA j - floorE
  --> f4 : ∀ a < nA, mean1 * (2 * ↑nJ + 3) * (max (3 / 2) (4 - sep ^ 2) * vee (nJ - 1) / (2 * (2 * ↑nJ - 3)) + 2 * ((1 + 2 * leak a) * V0 * decay nJ)) + 3 * mean2 * (vee (nJ - 1) + (1 + 2 * leak a) * V0 * decay nJ) ≤ mean1 ^ 2
  --> hd : 0 ≤ sep
  have e1 : mean1 = ∫ a, a ∂mu sep := by rw [Trion.mean1_eq, mean1, V0, J_eq hd one_pos, J0_eq hd one_pos]
  have e2 : mean2 = ∫ a, a^2 ∂mu sep := by rw [Trion.mean2_eq, mean2, V0, J_eq hd one_pos, J_eq hd one_pos, J0_eq hd one_pos]
  have e3 : gain = Trion.gain mean1 mean2 := rfl
  have e4 : decay = Trion.decay := rfl
  simp only [V0_eq hd, vee_eq, mom_eq hd, profile_eq, e3, e4] at hE f1 f2 f3 f4
  --> hE : floorE ≤ -Trion.V0 sep
  --> f1 : ∀ a < exactSectors, … ∧ ∀ j < exactRows a, a = 0 ∨ (j + a) % 2 = 0 ∨ 0 ≤ ut j + bump a j ∧ (isBound = 1 ∧ a = alpha ∧ j = 0 ∨ 0 < ut j + bump a j ∧ 2 * (Trion.V0 sep + ∑ x ∈ …, hop a j x * ((if (j + x) % 2 = 0 then ut x + bump a x else 0) - 1)) ≤ (Vee (j + a) - floorE) * (ut j + bump a j))
  --> f2 : ∀ a < nA, ∀ j < nJ, a = 0 ∨ (j + a) % 2 = 0 ∨ j < exactRows a ∨ Trion.V0 sep + Trion.mom sep (4 * j + a) + (Trion.mom sep a + 2 * leak a * Trion.V0 sep) * Trion.decay j ≤ Vee (j + a) - floorE + Trion.gain mean1 mean2 a j
  --> f3 : ∀ j < nJ, Trion.V0 sep + Trion.mom sep (4 * j + nA) + Trion.mom sep nA * Trion.decay j ≤ Trion.gain mean1 mean2 nA j - floorE
  --> f4 : ∀ a < nA, mean1 * (2 * ↑nJ + 3) * (max (3 / 2) (4 - sep ^ 2) * Vee (nJ - 1) / (2 * (2 * ↑nJ - 3)) + 2 * ((1 + 2 * leak a) * Trion.V0 sep * Trion.decay nJ)) + 3 * mean2 * (Vee (nJ - 1) + (1 + 2 * leak a) * Trion.V0 sep * Trion.decay nJ) ≤ mean1 ^ 2
  have ex : ∀ j, j < exactRows a → a < exactSectors := fun j hj => by by_contra h; /-> j : ℕ;  hj : j < exactRows a;  h : ¬a < exactSectors  ⊢ False -/ simp [exactRows, h] at hj
  have b0 : ∀ j, ¬ j < exactRows a → bump a j = 0 := fun j hj => if_neg hj
  have l0 : ∀ a, 0 ≤ leak a := fun a => by unfold leak; /-> ha : a✝ ≠ 0;  hx : ∀ (j : ℕ), (j + a✝) % 2 = 0 → x j = 0;  x0 : isBound = 1 → a✝ = alpha → x 0 = 0;  ex : ∀ j < exactRows a✝, a✝ < exactSectors;  b0 : ∀ (j : ℕ), ¬j < exactRows a✝ → bump a✝ j = 0  ⊢ 0 ≤ ∑ j ∈ range (exactRows a), |bump a j| * 2 ^ j -/ positivity
  have hJ : 4 ≤ nJ := Nat.le_add_left _ _
  have D0 : ∀ j, 0 ≤ Trion.decay j := fun j => by unfold Trion.decay; /-> j : ℕ  ⊢ 0 ≤ (↑j + 1) * (3 / 5) ^ j -/ positivity
  rcases lt_or_ge a nA with hA | hA
  --> hA : a < nA
  · have u0 : ∀ j, (j+a)%2 ≠ 0 → 0 ≤ ut j + bump a j := fun j hj => by
      --> j : ℕ;  hj : (j + a) % 2 ≠ 0  ⊢ 0 ≤ ut j + bump a j
      by_cases h : j < exactRows a
      --> h : j < exactRows a
      · exact ((((f1 a (ex j h)).2 j h).resolve_left ha).resolve_left hj).1
      --> h : ¬j < exactRows a
      · rw [b0 j h, add_zero]; /-> ⊢ 0 ≤ ut j -/ exact (Trion.ut_pos j).le
    refine Trion.barta n (fun j => ut j + bump a j) hx u0 fun j hj => ?_
    --> j : ℕ;  hj : x j ≠ 0
    --> ⊢ 0 < ut j + bump a j ∧ PS sep a (fun j => ut j + bump a j) j n ≤ (Vee (j + a) - floorE) * (ut j + bump a j)
    have hp := mt (hx j) hj
    --> hp : ¬(j + a) % 2 = 0
    by_cases h : j < exactRows a
    --> h : j < exactRows a
    · obtain ⟨hM, f⟩ := f1 a (ex j h)
      --> hM : 2 * exactRows a + extraColumns a + a ≤ nM
      --> f : ∀ j < exactRows a, a = 0 ∨ (j + a) % 2 = 0 ∨ 0 ≤ ut j + bump a j ∧ (isBound = 1 ∧ a = alpha ∧ j = 0 ∨ 0 < ut j + bump a j ∧ 2 * (Trion.V0 sep + ∑ x ∈ range (exactRows a + extraColumns a), hop a j x * ((if (j + x) % 2 = 0 then ut x + bump a x else 0) - 1)) ≤ (Vee (j + a) - floorE) * (ut j + bump a j))
      obtain ⟨g1, g2⟩ := (((f j h).resolve_left ha).resolve_left hp).2.resolve_left fun h => hj (h.2.2 ▸ x0 h.1 h.2.1)
      --> g1 : 0 < ut j + bump a j
      --> g2 : 2 * (Trion.V0 sep + ∑ x ∈ range (exactRows a + extraColumns a), hop a j x * ((if (j + x) % 2 = 0 then ut x + bump a x else 0) - 1)) ≤ (Vee (j + a) - floorE) * (ut j + bump a j)
      refine ⟨g1, (Trion.PS_exact sep a j n (exactRows a + extraColumns a) (fun i hi => u0 i (by omega)) fun i hi => ?_).trans ?_⟩
      --> i : ℕ;  hi : exactRows a + extraColumns a ≤ i  ⊢ ut i + bump a i ≤ 1
      · rw [b0 i (by omega), add_zero]; /-> ⊢ ut i ≤ 1 -/ exact Trion.ut_le i
      --> ⊢ 2 * (Trion.V0 sep + ∑ i ∈ range (exactRows a + extraColumns a), KK sep a j i * ((if (j + i) % 2 = 0 then ut i + bump a i else 0) - 1)) ≤ …
      · rwa [sum_congr rfl fun i hi => by rw [hop_eq hd a j i (by have := mem_range.1 hi; omega)]] at g2
    --> h : ¬j < exactRows a
    · rw [b0 j h, add_zero]
      --> ⊢ 0 < ut j ∧ PS sep a (fun j => ut j + bump a j) j n ≤ (Vee (j + a) - floorE) * ut j
      refine ⟨Trion.ut_pos j, (Trion.PS_crude e1 e2 p1 p2 ha j n (l0 a) fun i => ?_).trans (mul_le_mul_of_nonneg_right ?_ (Trion.ut_pos j).le)⟩
      --> i : ℕ  ⊢ ut i + bump a i ≤ ut i + leak a * (1 / 2) ^ i
      · rw [add_le_add_iff_left, one_div_pow, mul_one_div, le_div_iff₀ (by positivity)]
        --> ⊢ bump a i * 2 ^ i ≤ leak a
        by_cases hi : i < exactRows a
        --> hi : i < exactRows a
        · exact le_trans (by gcongr; exact le_abs_self _) (single_le_sum (f := fun j => |bump a j| * 2^j) (fun _ _ => by positivity) (mem_range.2 hi))
        --> hi : ¬i < exactRows a
        · rw [b0 i hi, zero_mul]; /-> ⊢ 0 ≤ leak a -/ exact l0 a
      --> ⊢ Trion.V0 sep - Trion.gain mean1 mean2 a j + Trion.LL sep a j + (Trion.mom sep a + 2 * leak a * Trion.V0 sep) * Trion.decay j ≤ Vee (j + a) - floorE
      · rcases lt_or_ge j nJ with hj | hj
        --> hj : j < nJ
        · linarith [(((f2 a hA j hj).resolve_left ha).resolve_left hp).resolve_left h, Trion.LL_le_mom sep a j]
        --> hj : nJ ≤ j
        · linarith [Trion.far_rows p1 p2 (l0 a) ha hJ hj (f4 a hA)]
  --> hA : nA ≤ a
  · refine Trion.barta n ut hx (fun j _ => (Trion.ut_pos j).le) fun j _ => ⟨Trion.ut_pos j,
      (Trion.PS_crude e1 e2 p1 p2 ha j n (le_refl 0) (by simp)).trans (mul_le_mul_of_nonneg_right ?_ (Trion.ut_pos j).le)⟩
    --> j : ℕ;  x✝ : x j ≠ 0
    --> ⊢ Trion.V0 sep - Trion.gain mean1 mean2 a j + Trion.LL sep a j + (Trion.mom sep a + 2 * 0 * Trion.V0 sep) * Trion.decay j ≤ Vee (j + a) - floorE
    rcases lt_or_ge j nJ with hj | hj
    --> hj : j < nJ
    · linarith [f3 j hj, Trion.LL_le_mom sep a j, Trion.gain_mono p1 p2 A0.ne' hA j, Trion.mom_anti sep (Nat.add_le_add_left hA (4*j)),
        mul_le_mul_of_nonneg_right (Trion.mom_anti sep hA) (D0 j), Trion.Vee_nonneg (j+a)]
    --> hj : nJ ≤ j
    · have := D0 nJ; have := Trion.V0_nonneg sep; have := l0 0
      --> this✝¹ : 0 ≤ Trion.decay nJ;  this✝ : 0 ≤ Trion.V0 sep;  this : 0 ≤ leak 0
      linarith [Trion.far_rows (d := sep) p1 p2 (le_refl 0) ha hJ hj (le_trans (by gcongr) (f4 0 A0))]

end Numerics
end

/-! The attraction between Gaussians is a sum of exponentials, up to an explicit error. -/
noncomputable section
namespace Trion
open MeasureTheory Finset Filter Topology Real
open scoped FourierTransform

lemma sum_blocks (f : ℕ → ℝ) (r n : ℕ) : ∑ l ∈ range (r*n), f l = ∑ l ∈ range n, ∑ j ∈ range r, f (r*l+j) := by
  induction n with
  | zero => simp
  | succ n ih => rw [Nat.mul_succ, sum_range_add, ih, sum_range_succ]

lemma toom {r R : ℕ} (hr : 0 < r) (hR : R = 2*r-1) {U W : ℕ → ℕ → ℝ} {D : ℝ} (hD : 0 < D)
    (h : ∀ i < r, ∀ j < r, ∀ m < R, ∑ p ∈ range R, U p i * U p j * W p m = if m = i+j then D else 0) (A X : ℕ → ℝ) (n k : ℕ) :
    (∑ p ∈ range R, U p (k%r) * ∑ l ∈ range n, (∑ m ∈ range R, W p m * A (r*(k/r+l)+m)) * ∑ j ∈ range r, U p j * X (r*l+j))/D =
      ∑ l ∈ range (r*n), A (k+l) * X l := by
  rw [div_eq_iff hD.ne', sum_blocks]
  --> ⊢ ∑ p ∈ range R, … = (∑ l ∈ range n, ∑ j ∈ range r, A (k + (r * l + j)) * X (r * l + j)) * D
  simp only [mul_sum, sum_mul]
  --> ⊢ ∑ x ∈ range R, ∑ x_1 ∈ range n, ∑ x_2 ∈ range r, ∑ i ∈ range R, U x (k % r) * (W x i * A (r * (k / r + x_1) + i) * (U x x_2 * X (r * x_1 + x_2))) = ∑ x ∈ range n, ∑ i ∈ range r, A (k + (r * x + i)) * X (r * x + i) * D
  rw [sum_comm]; refine sum_congr rfl fun l _ => ?_
  --> l : ℕ;  x✝ : l ∈ range n
  --> ⊢ ∑ x ∈ range R, ∑ x_1 ∈ range r, ∑ i ∈ range R, U x (k % r) * (W x i * A (r * (k / r + l) + i) * (U x x_1 * X (r * l + x_1))) = ∑ i ∈ range r, A (k + (r * l + i)) * X (r * l + i) * D
  rw [sum_comm]; refine sum_congr rfl fun j hj => ?_
  --> j : ℕ;  hj : j ∈ range r
  --> ⊢ ∑ x ∈ range R, ∑ i ∈ range R, U x (k % r) * (W x i * A (r * (k / r + l) + i) * (U x j * X (r * l + j))) = A (k + (r * l + j)) * X (r * l + j) * D
  have hk := Nat.mod_lt k hr
  --> hk : k % r < r
  rw [mem_range] at hj
  --> hj : j < r
  rw [sum_comm, sum_congr rfl (g := fun m => A (r*(k/r+l)+m) * X (r*l+j) * if m = k%r+j then D else 0) fun m hm => by
    --> m : ℕ;  hm : m ∈ range R
    --> ⊢ ∑ x ∈ range R, U x (k % r) * (W x m * A (r * (k / r + l) + m) * (U x j * X (r * l + j))) = A (r * (k / r + l) + m) * X (r * l + j) * if m = k % r + j then D else 0
    rw [← h _ hk j hj m (mem_range.1 hm), mul_sum]; /-> ⊢ … = ∑ i ∈ range R, … * (U i (k % r) * U i j * W i m) -/ exact sum_congr rfl fun _ _ => by ring]
  --> ⊢ (∑ m ∈ range R, A (r * (k / r + l) + m) * X (r * l + j) * if m = k % r + j then D else 0) = …
  simp only [mul_ite, mul_zero, sum_ite_eq']
  --> ⊢ (if k % r + j ∈ range R then A (r * (k / r + l) + (k % r + j)) * X (r * l + j) * D else 0) = …
  rw [if_pos (mem_range.2 (by omega))]; congr 3; /-> ⊢ r * (k / r + l) + (k % r + j) = k + (r * l + j) -/ linarith [Nat.div_add_mod k r]

lemma gamma_le {w : ℝ} (hw : 1 ≤ w) : ‖Complex.Gamma (2+w*Complex.I)‖ ≤ 8*w^2*exp (-(π*w/2)) := by
  have w0 : (w:ℂ)*Complex.I ≠ 0 := by simp; /-> ⊢ ¬w = 0 -/ linarith
  have h1 := Complex.Gamma_mul_Gamma_one_sub (w*Complex.I)
  --> h1 : Complex.Gamma (↑w * Complex.I) * Complex.Gamma (1 - ↑w * Complex.I) = ↑π / Complex.sin (↑π * (↑w * Complex.I))
  rw [show 1-w*Complex.I = (starRingEnd ℂ) (w*Complex.I+1) by simp; ring, Complex.Gamma_conj, Complex.Gamma_add_one _ w0,
    ← mul_assoc (π:ℂ), Complex.sin_mul_I, ← Complex.ofReal_mul, ← Complex.ofReal_sinh] at h1
  --> h1 : Complex.Gamma (↑w * Complex.I) * (starRingEnd ℂ) (↑w * Complex.I * Complex.Gamma (↑w * Complex.I)) = ↑π / (↑(sinh (π * w)) * Complex.I)
  replace h1 := congrArg norm h1
  --> h1 : ‖…‖ = ‖↑π / (↑(sinh (π * w)) * Complex.I)‖
  have hs : exp (π*w)/4 ≤ sinh (π*w) := by
    rw [sinh_eq]; /-> ⊢ rexp (π * w) / 4 ≤ (rexp (π * w) - rexp (-(π * w))) / 2 -/ nlinarith [add_one_le_exp (π*w), exp_le_one_iff.2 (show -(π*w) ≤ 0 by nlinarith [pi_pos]), two_le_pi]
  rw [show 2+w*Complex.I = w*Complex.I+1+1 by ring, Complex.Gamma_add_one _ (by simp [Complex.ext_iff]), Complex.Gamma_add_one _ w0]
  --> ⊢ ‖(↑w * Complex.I + 1) * (↑w * Complex.I * Complex.Gamma (↑w * Complex.I))‖ ≤ 8 * w ^ 2 * rexp (-(π * w / 2))
  have hn : ‖w*Complex.I+1‖ ≤ 2*w := (norm_add_le _ _).trans (by simp [abs_of_pos (by linarith : 0 < w)]; /-> ⊢ w + 1 ≤ 2 * w -/ linarith)
  simp only [norm_mul, norm_div, Complex.norm_conj, Complex.norm_real, Complex.norm_I, mul_one, norm_of_nonneg pi_pos.le,
    norm_of_nonneg (by linarith : 0 ≤ w), norm_of_nonneg (le_trans (by positivity) hs)] at h1 ⊢
  --> h1 : ‖Complex.Gamma (↑w * Complex.I)‖ * (w * ‖Complex.Gamma (↑w * Complex.I)‖) = π / sinh (π * w)
  --> ⊢ ‖↑w * Complex.I + 1‖ * (w * ‖Complex.Gamma (↑w * Complex.I)‖) ≤ 8 * w ^ 2 * rexp (-(π * w / 2))
  refine le_of_sq_le_sq ?_ (by positivity)
  --> ⊢ (‖↑w * Complex.I + 1‖ * (w * ‖Complex.Gamma (↑w * Complex.I)‖)) ^ 2 ≤ (8 * w ^ 2 * rexp (-(π * w / 2))) ^ 2
  have e : exp (-(π*w/2))^2 = 1/exp (π*w) := by rw [sq, ← exp_add, one_div, ← exp_neg]; congr 1; /-> ⊢ -(π * w / 2) + -(π * w / 2) = -(π * w) -/ ring
  calc _ = ‖w*Complex.I+1‖^2*w*(π/sinh (π*w)) := by rw [← h1]; /-> ⊢ … = ‖↑w * Complex.I + 1‖ ^ 2 * w * (‖Complex.Gamma (↑w * Complex.I)‖ * (w * ‖Complex.Gamma (↑w * Complex.I)‖)) -/ ring
    _ ≤ (2*w)^2*w^2*(4/(exp (π*w)/4)) := by gcongr; /-> ⊢ w ≤ w ^ 2 -/ exacts [by nlinarith, pi_le_four]
    _ ≤ _ := by rw [mul_pow _ (exp _), e]; apply le_of_eq; field_simp; /-> ⊢ 2 ^ 2 * 4 ^ 2 = 8 ^ 2 -/ ring

lemma trapezoid {h η : ℝ} (h0 : 0 < h) (h1 : h ≤ 1) (hη : η = 4*(24*(2*π/h)^2*exp (-(π*(2*π/h)/2)))) (η1 : η < 1) (u : ℝ) :
    ∃ S, HasSum (fun n : ℤ => h*exp (h*(u+n))^2*exp (-exp (h*(u+n)))) S ∧ |S-1| ≤ η := by
  let f : ℝ → ℂ := fun x => (h*exp (h*x)^2*exp (-exp (h*x)) : ℝ)
  have hF : ∀ w : ℝ, 𝓕 f w = Complex.Gamma (2+(-w*(2*π/h) : ℝ)*Complex.I) := fun w => by
    --> w : ℝ  ⊢ 𝓕 f w = Complex.Gamma (2 + ↑(-w * (2 * π / h)) * Complex.I)
    have im : (fun x => exp (h*x)) '' Set.univ = Set.Ioi 0 := by
      ext y; refine ⟨by rintro ⟨x, -, rfl⟩; exact exp_pos _, fun hy => ⟨log y/h, trivial, ?_⟩⟩
      --> y : ℝ;  hy : y ∈ Set.Ioi 0  ⊢ (fun x => rexp (h * x)) (log y / h) = y
      simp only [mul_div_cancel₀ _ h0.ne', exp_log hy]
    rw [Complex.Gamma_eq_integral (by rw [Complex.add_re, Complex.mul_I_re, Complex.ofReal_im]; simp), Complex.GammaIntegral, ← im,
      integral_image_eq_integral_abs_deriv_smul MeasurableSet.univ (fun x _ => (((hasDerivAt_id' x).const_mul h).exp).hasDerivWithinAt)
        (fun x _ y _ e => by simpa [h0.ne'] using e), Measure.restrict_univ, fourier_real_eq_integral_exp_smul]
    --> ⊢ ∫ (v : ℝ), Complex.exp (↑(-2 * π * v * w) * Complex.I) • f v = ∫ (x : ℝ), |rexp (h * x) * (h * 1)| • (↑(rexp (-rexp (h * x))) * ↑(rexp (h * x)) ^ (2 + ↑(-w * (2 * π / h)) * Complex.I - 1))
    congr 1; ext x
    --> x : ℝ  ⊢ Complex.exp (↑(-2 * π * x * w) * Complex.I) • f x = …
    have : (h:ℂ) ≠ 0 := by exact_mod_cast h0.ne'
    rw [Complex.cpow_def_of_ne_zero (Complex.ofReal_ne_zero.2 (exp_ne_zero _)), ← Complex.ofReal_log (exp_pos _).le, log_exp, abs_of_pos (by positivity),
      show ((h*x : ℝ) : ℂ)*(2+(-w*(2*π/h) : ℝ)*Complex.I-1) = (h*x : ℝ) + (-2*π*x*w : ℝ)*Complex.I by push_cast; field_simp; ring, Complex.exp_add]
    --> ⊢ … = (rexp (h * x) * (h * 1)) • (↑(rexp (-rexp (h * x))) * (Complex.exp ↑(h * x) * Complex.exp (↑(-2 * π * x * w) * Complex.I)))
    simp only [f, Complex.real_smul, smul_eq_mul]; push_cast; /-> ⊢ Complex.exp (-2 * ↑π * ↑x * ↑w * Complex.I) * (↑h * Complex.exp (↑h * ↑x) ^ 2 * Complex.exp (-Complex.exp (↑h * ↑x))) = Complex.exp (↑h * ↑x) * (↑h * 1) * (Complex.exp (-Complex.exp (↑h * ↑x)) * (Complex.exp (↑h * ↑x) * Complex.exp (-2 * ↑π * ↑x * ↑w * Complex.I))) -/ ring
  have W1 : 1 ≤ 2*π/h := (le_div_iff₀ h0).2 (by linarith [two_le_pi])
  generalize 2*π/h = W at *
  --> W : ℝ;  hη : η = 4 * (24 * W ^ 2 * rexp (-(π * W / 2)))
  --> hF : ∀ (w : ℝ), 𝓕 f w = Complex.Gamma (2 + ↑(-w * W) * Complex.I);  W1 : 1 ≤ W
  obtain ⟨g, hg⟩ : ∃ g, g = 24*W^2*exp (-(π*W/2)) := ⟨_, rfl⟩
  have g0 : 0 ≤ g := by rw [hg]; /-> ⊢ 0 ≤ 24 * W ^ 2 * rexp (-(π * W / 2)) -/ positivity
  rw [← hg] at hη
  --> hη : η = 4 * g
  have b1 : ∀ n : ℕ, ‖Complex.Gamma (2+((n+1)*W : ℝ)*Complex.I)‖ ≤ g*g^n := fun n => by
    --> n : ℕ  ⊢ ‖Complex.Gamma (2 + ↑((↑n + 1) * W) * Complex.I)‖ ≤ g * g ^ n
    refine (gamma_le (by nlinarith [(Nat.cast_nonneg n : (0:ℝ) ≤ n)])).trans ?_
    --> ⊢ 8 * ((↑n + 1) * W) ^ 2 * rexp (-(π * ((↑n + 1) * W) / 2)) ≤ g * g ^ n
    induction n with
    --> ⊢ 8 * ((↑0 + 1) * W) ^ 2 * rexp (-(π * ((↑0 + 1) * W) / 2)) ≤ g * g ^ 0
    | zero => rw [hg]; simp only [Nat.cast_zero, zero_add, one_mul, pow_zero, mul_one]; gcongr; /-> ⊢ 8 ≤ 24 -/ norm_num
    | succ n ih =>
      --> ih : 8 * ((↑n + 1) * W) ^ 2 * rexp (-(π * ((↑n + 1) * W) / 2)) ≤ g * g ^ n
      --> ⊢ 8 * ((↑(n + 1) + 1) * W) ^ 2 * rexp (-(π * ((↑(n + 1) + 1) * W) / 2)) ≤ g * g ^ (n + 1)
      rw [pow_succ' g]; refine le_trans ?_ (mul_le_mul_of_nonneg_left ih g0)
      --> ⊢ … ≤ g * (8 * ((↑n + 1) * W) ^ 2 * rexp (-(π * ((↑n + 1) * W) / 2)))
      push_cast
      --> ⊢ 8 * ((↑n + 1 + 1) * W) ^ 2 * rexp (-(π * ((↑n + 1 + 1) * W) / 2)) ≤ …
      rw [show -(π*((n+1+1)*W)/2) = -(π*W/2) + -(π*((n+1)*W)/2) by ring, exp_add, hg]
      --> ⊢ 8 * ((↑n + 1 + 1) * W) ^ 2 * (rexp (-(π * W / 2)) * rexp (-(π * ((↑n + 1) * W) / 2))) ≤ 24 * W ^ 2 * rexp (-(π * W / 2)) * …
      have : (n+1+1:ℝ)^2 ≤ 24*W^2*(n+1)^2 := le_trans (b := 24*(1:ℝ)^2*(n+1:ℝ)^2) (by nlinarith [(Nat.cast_nonneg n : (0:ℝ) ≤ n)]) (by gcongr)
      linarith [mul_le_mul_of_nonneg_left this (by positivity : 0 ≤ W^2*exp (-(π*W/2))*exp (-(π*((n+1)*W)/2)))]
  have b2 : ∀ n : ℕ, ‖𝓕 f (-(n+1) : ℤ)‖ ≤ g*g^n := fun n => by rw [hF]; convert b1 n using 6; push_cast; /-> n : ℕ  ⊢ - -(↑n + 1) * W = (↑n + 1) * W -/ ring
  have b3 : ∀ n : ℕ, ‖𝓕 f (n+1 : ℤ)‖ ≤ g*g^n := fun n => by
    --> n : ℕ  ⊢ ‖𝓕 f ↑(↑n + 1)‖ ≤ g * g ^ n
    rw [hF, ← Complex.norm_conj, ← Complex.Gamma_conj]; convert b1 n using 3; simp [map_ofNat]; /-> ⊢ -((-1 + -↑n) * ↑W * Complex.I) = (↑n + 1) * ↑W * Complex.I -/ ring
  have geo := (hasSum_geometric_of_lt_one g0 (by linarith)).mul_left g
  --> geo : HasSum (fun i => g * g ^ i) (g * (1 - g)⁻¹)
  have hs := HasSum.of_add_one_of_neg_add_one (f := fun n : ℤ => 𝓕 f n) (Summable.of_norm_bounded geo.summable b3).hasSum (Summable.of_norm_bounded geo.summable b2).hasSum
  --> hs : HasSum (fun n => 𝓕 f ↑n) (∑' (b : ℕ), 𝓕 f ↑(↑b + 1) + 𝓕 f ↑0 + ∑' (b : ℕ), 𝓕 f ↑(-(↑b + 1)))
  have four : ∀ n : ℤ, ‖𝓕 f n * fourier n (u : UnitAddCircle)‖ = ‖𝓕 f n‖ := fun n => by rw [norm_mul, fourier_apply, Circle.norm_coe, mul_one]
  have c2 := fun n : ℕ => (four (-(n+1))).trans_le (b2 n)
  --> c2 : ∀ (n : ℕ), ‖𝓕 f ↑(-(↑n + 1)) * (fourier (-(↑n + 1))) ↑u‖ ≤ g * g ^ n
  have c3 := fun n : ℕ => (four (n+1)).trans_le (b3 n)
  --> c3 : ∀ (n : ℕ), ‖𝓕 f ↑(↑n + 1) * (fourier (↑n + 1)) ↑u‖ ≤ g * g ^ n
  have hs' := HasSum.of_add_one_of_neg_add_one (f := fun n : ℤ => 𝓕 f n * fourier n (u : UnitAddCircle))
    (Summable.of_norm_bounded geo.summable c3).hasSum (Summable.of_norm_bounded geo.summable c2).hasSum
  --> hs' : HasSum (fun n => 𝓕 f ↑n * (fourier n) ↑u) (∑' (b : ℕ), 𝓕 f ↑(↑b + 1) * (fourier (↑b + 1)) ↑u + 𝓕 f ↑0 * (fourier 0) ↑u + ∑' (b : ℕ), 𝓕 f ↑(-(↑b + 1)) * (fourier (-(↑b + 1))) ↑u)
  have dec : f =O[cocompact ℝ] fun x => |x|^(-2:ℝ) := by
    refine Asymptotics.IsBigO.of_bound (24/h) ?_
    --> ⊢ ∀ᶠ (x : ℝ) in cocompact ℝ, ‖f x‖ ≤ 24 / h * ‖|x| ^ (-2)‖
    filter_upwards [(isCompact_singleton (x := (0:ℝ))).compl_mem_cocompact] with x (hx : x ≠ 0)
    --> x : ℝ;  hx : x ≠ 0
    have k : ∀ v : ℝ, v^2*exp v^2*exp (-exp v) ≤ 24 := fun v => by
      --> v : ℝ  ⊢ v ^ 2 * rexp v ^ 2 * rexp (-rexp v) ≤ 24
      rcases le_total 0 v with hv | hv
      --> hv : 0 ≤ v
      · have := pow_div_factorial_le_exp _ (exp_pos v).le 4
        --> this : rexp v ^ 4 / ↑(Nat.factorial 4) ≤ rexp (rexp v)
        calc _ ≤ exp v^2*exp v^2*exp (-exp v) := by gcongr; /-> ⊢ v ≤ rexp v -/ linarith [add_one_le_exp v]
          _ ≤ _ := by rw [exp_neg, mul_inv_le_iff₀ (exp_pos _)]; norm_num [Nat.factorial] at this; /-> this : rexp v ^ 4 / 24 ≤ rexp (rexp v)  ⊢ rexp v ^ 2 * rexp v ^ 2 ≤ 24 * rexp (rexp v) -/ linarith
      --> hv : v ≤ 0
      · calc _ = (-v)^2*exp v^2*exp (-exp v) := by ring
          _ ≤ exp (-v)^2*exp v^2*exp 0 := by gcongr <;> linarith [add_one_le_exp (-v), exp_pos v]
          _ ≤ _ := by rw [← mul_pow, ← exp_add]; /-> ⊢ rexp (-v + v) ^ 2 * rexp 0 ≤ 24 -/ norm_num
    simp only [f]
    --> ⊢ ‖↑(h * rexp (h * x) ^ 2 * rexp (-rexp (h * x)))‖ ≤ 24 / h * ‖|x| ^ (-2)‖
    rw [Complex.norm_real, norm_of_nonneg (by positivity), norm_of_nonneg (by positivity), rpow_neg (abs_nonneg _), rpow_two, sq_abs,
      le_mul_inv_iff₀ (by positivity), le_div_iff₀ h0]
    --> ⊢ h * rexp (h * x) ^ 2 * rexp (-rexp (h * x)) * x ^ 2 * h ≤ 24
    linarith [k (h*x)]
  have P := (tsum_eq_tsum_fourier_of_rpow_decay_of_summable (f := f) (by fun_prop) one_lt_two dec hs.summable u).trans hs'.tsum_eq
  --> P : ∑' (n : ℤ), f (u + ↑n) = ∑' (b : ℕ), 𝓕 f ↑(↑b + 1) * (fourier (↑b + 1)) ↑u + 𝓕 f ↑0 * (fourier 0) ↑u + ∑' (b : ℕ), 𝓕 f ↑(-(↑b + 1)) * (fourier (-(↑b + 1))) ↑u
  have key : |∑' n : ℤ, h*exp (h*(u+n))^2*exp (-exp (h*(u+n))) - 1| ≤ η := by
    rw [← norm_eq_abs, ← Complex.norm_real, Complex.ofReal_sub, Complex.ofReal_tsum]
    --> ⊢ ‖∑' (a : ℤ), ↑(h * rexp (h * (u + ↑a)) ^ 2 * rexp (-rexp (h * (u + ↑a)))) - ↑1‖ ≤ η
    change ‖∑' n : ℤ, f (u+n) - 1‖ ≤ η
    rw [P, show 𝓕 f (0:ℤ) * fourier 0 (u : UnitAddCircle) = 1 by rw [hF]; simp, add_right_comm, add_sub_cancel_right]
    --> ⊢ ‖∑' (b : ℕ), 𝓕 f ↑(↑b + 1) * (fourier (↑b + 1)) ↑u + ∑' (b : ℕ), 𝓕 f ↑(-(↑b + 1)) * (fourier (-(↑b + 1))) ↑u‖ ≤ η
    refine (norm_add_le_of_le (tsum_of_norm_bounded geo c3) (tsum_of_norm_bounded geo c2)).trans ?_
    --> ⊢ g * (1 - g)⁻¹ + g * (1 - g)⁻¹ ≤ η
    have : g*(1-g)⁻¹ ≤ 2*g := by rw [mul_inv_le_iff₀ (by linarith)]; /-> ⊢ g ≤ 2 * g * (1 - g) -/ nlinarith
    linarith
  refine ⟨_, Summable.hasSum (by_contra fun hn => ?_), key⟩
  --> hn : ¬Summable fun n => h * rexp (h * (u + ↑n)) ^ 2 * rexp (-rexp (h * (u + ↑n)))  ⊢ False
  rw [tsum_eq_zero_of_not_summable hn] at key; norm_num at key; /-> key : 1 ≤ η -/ linarith

lemma exp_taylor {x y : ℝ} {n : ℕ} (h : |x| ≤ y) (hy : 2*y ≤ n+1) : |exp x - ∑ k ∈ range n, x^k/k.factorial| ≤ y^n/n.factorial*2 := by
  have := Complex.exp_bound' (x := x) (n := n) (by rw [div_le_iff₀ (by positivity)]; simp; /-> ⊢ |x| ≤ 2⁻¹ * (↑n + 1) -/ linarith)
  --> this : ‖Complex.exp ↑x - ∑ m ∈ range n, ↑x ^ m / ↑m.factorial‖ ≤ ‖↑x‖ ^ n / ↑n.factorial * 2
  refine le_trans (b := |x|^n/n.factorial*2) ?_ (by gcongr)
  --> ⊢ |rexp x - ∑ k ∈ range n, x ^ k / ↑k.factorial| ≤ |x| ^ n / ↑n.factorial * 2
  rw [← norm_eq_abs, ← norm_eq_abs, ← Complex.norm_real, ← Complex.norm_real]; push_cast; /-> ⊢ ‖Complex.exp ↑x - ∑ x_1 ∈ range n, ↑x ^ x_1 / ↑x_1.factorial‖ ≤ ‖↑x‖ ^ n / ↑n.factorial * 2 -/ exact this

lemma quad {h η o z0 Z z : ℝ} {x W m : ℕ → ℝ} {T M J : ℕ} (h0 : 0 < h) (h1 : h ≤ 1) (hη : η = 4*(24*(2*π/h)^2*exp (-(π*(2*π/h)/2)))) (η1 : η < 1)
    (hx : ∀ j, x j = exp ((j-o)*h)) (hW : ∀ j, T ≤ j → W j = h*x j^2) (hm : ∀ n, m n = h*x T^2*(Z*x T)^n/(exp h^(n+2)-1))
    (hT : T ≤ M) (hJ : 2*(Z*x T) ≤ J+1) (hM : 1 ≤ (z0*x M-2)*h) (z00 : 0 < z0) (hz0 : z0 ≤ z) (hZ : z ≤ Z) :
    |1/z^2 - ∑ j ∈ range M, W j*exp (-(z*x j))| ≤ η/z^2 + (∑ n ∈ range J, |∑ j ∈ range T, W j*(Z*x j)^n - m n|/n.factorial
      + (Z*x T)^J/J.factorial*2*(∑ j ∈ range T, |W j| + m 0) + 2*(h*x M^2*exp (-(z0*x M)))) := by
  have zp := z00.trans_le hz0
  --> zp : 0 < z
  have Zp := zp.trans_le hZ
  --> Zp : 0 < Z
  have xp : ∀ j, 0 < x j := fun j => hx j ▸ exp_pos _
  have xT := xp T; have xM := xp M
  --> xT : 0 < x T;  xM : 0 < x M
  let g : ℝ → ℝ := fun y => h*y^2*exp (-(z*y))
  obtain ⟨S, s1, s2⟩ := trapezoid h0 h1 hη η1 (log z/h+(T-o))
  --> S : ℝ
  --> s1 : HasSum (fun n => h * rexp (h * (log z / h + (↑T - o) + ↑n)) ^ 2 * rexp (-rexp (h * (log z / h + (↑T - o) + ↑n)))) S
  --> s2 : |S - 1| ≤ η
  have s3 : HasSum (fun n : ℤ => g (exp ((T+n-o)*h))) (S/z^2) := (s1.div_const (z^2)).congr_fun fun n => by
    --> n : ℤ
    --> ⊢ g (rexp ((↑T + ↑n - o) * h)) = h * rexp (h * (log z / h + (↑T - o) + ↑n)) ^ 2 * rexp (-rexp (h * (log z / h + (↑T - o) + ↑n))) / z ^ 2
    rw [show h*(log z/h+(T-o)+n) = log z+(T+n-o)*h by field_simp; ring, exp_add, exp_log zp]; simp only [g]; /-> ⊢ h * rexp ((↑T + ↑n - o) * h) ^ 2 * rexp (-(z * rexp ((↑T + ↑n - o) * h))) = h * (z * rexp ((↑T + ↑n - o) * h)) ^ 2 * rexp (-(z * rexp ((↑T + ↑n - o) * h))) / z ^ 2 -/ field_simp
  let y : ℕ → ℝ := fun n => x T*(exp h)⁻¹^(n+1)
  obtain ⟨A, hA⟩ := s3.summable.comp_injective (Nat.cast_injective (R := ℤ))
  --> A : ℝ;  hA : HasSum ((fun n => g (rexp ((↑T + ↑n - o) * h))) ∘ Nat.cast) A
  obtain ⟨B, hB⟩ := s3.summable.comp_injective (i := fun n : ℕ => -(n+1:ℤ)) fun a b e => by simpa using e
  --> B : ℝ;  hB : HasSum ((fun n => g (rexp ((↑T + ↑n - o) * h))) ∘ fun n => -(↑n + 1)) B
  have e0 := s3.unique (HasSum.of_nat_of_neg_add_one hA hB)
  --> e0 : S / z ^ 2 = A + B
  replace hA : HasSum (fun n => g (x (T+n))) A := hA.congr_fun fun n => by simp [hx]
  replace hB : HasSum (fun n => g (y n)) B := hB.congr_fun fun n => by
    --> n : ℕ  ⊢ g (y n) = ((fun n => g (rexp ((↑T + ↑n - o) * h))) ∘ fun n => -(↑n + 1)) n
    simp only [y, Function.comp]; rw [hx, ← exp_neg, ← exp_nat_mul, ← exp_add]; congr 2; push_cast; /-> ⊢ (↑T - o) * h + (↑n + 1) * -h = (↑T + -(↑n + 1) - o) * h -/ ring
  have e1 : |1/z^2-S/z^2| ≤ η/z^2 := by rw [← sub_div, abs_div, abs_sub_comm, abs_of_pos (pow_pos zp 2)]; /-> ⊢ |S - 1| / z ^ 2 ≤ η / z ^ 2 -/ gcongr
  have e2 : |A - ∑ n ∈ range (M-T), g (x (T+n))| ≤ h*x M^2*exp (-(z0*x M))*2 := by
    refine ((hasSum_nat_add_iff' (M-T)).2 hA).norm_le_of_bounded (hasSum_geometric_two.mul_left _) fun n => ?_
    --> n : ℕ  ⊢ ‖g (x (T + (n + (M - T))))‖ ≤ h * x M ^ 2 * rexp (-(z0 * x M)) * (1 / 2) ^ n
    have n0 : (0:ℝ) ≤ n := Nat.cast_nonneg n
    rw [show T+(n+(M-T)) = M+n by omega, show x (M+n) = x M*exp (n*h) by rw [hx, hx, ← exp_add]; congr 1; push_cast; /-> ⊢ (↑M + ↑n - o) * h = (↑M - o) * h + ↑n * h -/ ring]
    --> ⊢ ‖g (x M * rexp (↑n * h))‖ ≤ h * x M ^ 2 * rexp (-(z0 * x M)) * (1 / 2) ^ n
    simp only [g]; rw [norm_of_nonneg (by positivity)]
    --> ⊢ h * (x M * rexp (↑n * h)) ^ 2 * rexp (-(z * (x M * rexp (↑n * h)))) ≤ …
    calc _ ≤ h*(x M*exp (n*h))^2*exp (-(z0*(x M*(n*h+1)))) := by gcongr; /-> ⊢ ↑n * h + 1 ≤ rexp (↑n * h) -/ exact add_one_le_exp _
      _ = h*x M^2*exp (n*h+n*h + -(z0*(x M*(n*h+1)))) := by rw [exp_add, exp_add]; /-> ⊢ … = h * x M ^ 2 * (rexp (↑n * h) * rexp (↑n * h) * rexp (-(z0 * (x M * (↑n * h + 1))))) -/ ring
      _ ≤ h*x M^2*exp (-(z0*x M) + n*(-1)) := by gcongr h*x M^2*exp ?_; /-> ⊢ ↑n * h + ↑n * h + -(z0 * (x M * (↑n * h + 1))) ≤ -(z0 * x M) + ↑n * -1 -/ linarith [mul_le_mul_of_nonneg_left hM n0]
      _ ≤ _ := by rw [exp_add, exp_nat_mul, ← mul_assoc]; gcongr; /-> ⊢ rexp (-1) ≤ 1 / 2 -/ exact exp_neg_one_lt_half.le
  have q1 : (exp h)⁻¹ < 1 := inv_lt_one_of_one_lt₀ (one_lt_exp_iff.2 h0)
  have mo : ∀ k, HasSum (fun n => h*y n^2*(Z*y n)^k) (m k) := fun k => by
    --> k : ℕ  ⊢ HasSum (fun n => h * y n ^ 2 * (Z * y n) ^ k) (m k)
    have := (hasSum_geometric_of_lt_one (r := (exp h)⁻¹^(k+2)) (by positivity) (pow_lt_one₀ (by positivity) q1 (by omega))).mul_left (h*x T^2*(Z*x T)^k*(exp h)⁻¹^(k+2))
    --> this : HasSum (fun i => h * x T ^ 2 * (Z * x T) ^ k * (rexp h)⁻¹ ^ (k + 2) * ((rexp h)⁻¹ ^ (k + 2)) ^ i) (h * x T ^ 2 * (Z * x T) ^ k * (rexp h)⁻¹ ^ (k + 2) * (1 - (rexp h)⁻¹ ^ (k + 2))⁻¹)
    refine (congrArg₂ (HasSum · ·) (funext fun i => by simp only [y]; generalize (exp h)⁻¹ = q; ring) ?_).mp this
    --> ⊢ h * x T ^ 2 * (Z * x T) ^ k * (rexp h)⁻¹ ^ (k + 2) * (1 - (rexp h)⁻¹ ^ (k + 2))⁻¹ = m k
    rw [hm, mul_assoc, inv_pow, ← mul_inv, mul_sub, mul_inv_cancel₀ (by positivity), mul_one, div_eq_mul_inv]
  let P : ℝ → ℝ := fun v => ∑ k ∈ range J, (-z/Z)^k/k.factorial*(Z*v)^k
  have hP : ∀ v, 0 ≤ v → v ≤ x T → |exp (-(z*v)) - P v| ≤ (Z*x T)^J/J.factorial*2 := fun v v0 v1 => by
    --> v : ℝ;  v0 : 0 ≤ v;  v1 : v ≤ x T  ⊢ |rexp (-(z * v)) - P v| ≤ (Z * x T) ^ J / ↑J.factorial * 2
    rw [show P v = ∑ k ∈ range J, (-(z*v))^k/k.factorial from sum_congr rfl fun k _ => by rw [div_mul_eq_mul_div, ← mul_pow]; congr 2; /-> k : ℕ;  x✝ : k ∈ range J  ⊢ -z / Z * (Z * v) = -(z * v) -/ field_simp]
    --> ⊢ |rexp (-(z * v)) - ∑ k ∈ range J, (-(z * v)) ^ k / ↑k.factorial| ≤ (Z * x T) ^ J / ↑J.factorial * 2
    exact exp_taylor (by rw [abs_neg, abs_of_nonneg (by positivity)]; gcongr) hJ
  generalize (Z*x T)^J/J.factorial*2 = ε at *
  --> ε : ℝ;  hP : ∀ (v : ℝ), 0 ≤ v → v ≤ x T → |rexp (-(z * v)) - P v| ≤ ε
  --> ⊢ … ≤ η / z ^ 2 + (… + ε * (∑ j ∈ range T, |W j| + m 0) + …)
  have e3 : |B - ∑ k ∈ range J, (-z/Z)^k/k.factorial*m k| ≤ m 0*ε := by
    refine (hB.sub (hasSum_sum fun k _ => (mo k).mul_left _)).norm_le_of_bounded ((mo 0).mul_right ε) fun n => ?_
    --> n : ℕ
    --> ⊢ ‖g (y n) - ∑ i ∈ range J, (-z / Z) ^ i / ↑i.factorial * (h * y n ^ 2 * (Z * y n) ^ i)‖ ≤ h * y n ^ 2 * (Z * y n) ^ 0 * ε
    simp only [g, mul_left_comm _ (h*y n^2), ← mul_sum, ← mul_sub]
    --> ⊢ ‖h * y n ^ 2 * (rexp (-(z * y n)) - ∑ i ∈ range J, (-z / Z) ^ i / ↑i.factorial * (Z * y n) ^ i)‖ ≤ h * y n ^ 2 * (Z * y n) ^ 0 * ε
    rw [norm_mul, norm_of_nonneg (by positivity), pow_zero, mul_one]
    --> ⊢ h * y n ^ 2 * ‖rexp (-(z * y n)) - …‖ ≤ h * y n ^ 2 * ε
    exact mul_le_mul_of_nonneg_left (hP _ (by positivity) (mul_le_of_le_one_right xT.le (pow_le_one₀ (by positivity) q1.le))) (by positivity)
  have e4 : |∑ j ∈ range T, W j*exp (-(z*x j)) - ∑ j ∈ range T, W j*P (x j)| ≤ (∑ j ∈ range T, |W j|)*ε := by
    rw [← sum_sub_distrib, sum_mul]
    --> ⊢ |∑ x_1 ∈ range T, (W x_1 * rexp (-(z * x x_1)) - W x_1 * P (x x_1))| ≤ ∑ i ∈ range T, |W i| * ε
    refine (abs_sum_le_sum_abs _ _).trans (sum_le_sum fun j hj => ?_)
    --> j : ℕ;  hj : j ∈ range T  ⊢ |W j * rexp (-(z * x j)) - W j * P (x j)| ≤ |W j| * ε
    rw [← mul_sub, abs_mul]
    --> ⊢ |W j| * |rexp (-(z * x j)) - P (x j)| ≤ |W j| * ε
    exact mul_le_mul_of_nonneg_left (hP _ (xp j).le (by rw [hx, hx]; gcongr; exact (mem_range.1 hj).le)) (abs_nonneg _)
  have e5 : |∑ j ∈ range T, W j*P (x j) - ∑ k ∈ range J, (-z/Z)^k/k.factorial*m k| ≤ ∑ n ∈ range J, |∑ j ∈ range T, W j*(Z*x j)^n - m n|/n.factorial := by
    simp only [P, mul_sum, mul_left_comm (W _)]; rw [sum_comm, ← sum_sub_distrib]
    --> ⊢ |∑ x_1 ∈ range J, (∑ x_2 ∈ range T, (-z / Z) ^ x_1 / ↑x_1.factorial * (W x_2 * (Z * x x_2) ^ x_1) - (-z / Z) ^ x_1 / ↑x_1.factorial * m x_1)| ≤ …
    refine (abs_sum_le_sum_abs _ _).trans (sum_le_sum fun k _ => ?_)
    --> k : ℕ;  x✝ : k ∈ range J
    --> ⊢ |∑ x_1 ∈ range T, (-z / Z) ^ k / ↑k.factorial * (W x_1 * (Z * x x_1) ^ k) - (-z / Z) ^ k / ↑k.factorial * m k| ≤ |∑ j ∈ range T, W j * (Z * x j) ^ k - m k| / ↑k.factorial
    rw [← mul_sum, ← mul_sub, abs_mul, abs_div, abs_pow, Nat.abs_cast, div_mul_eq_mul_div, neg_div, abs_neg, abs_of_pos (div_pos zp Zp)]
    --> ⊢ (z / Z) ^ k * |∑ i ∈ range T, W i * (Z * x i) ^ k - m k| / ↑k.factorial ≤ …
    gcongr; /-> ⊢ (z / Z) ^ k * |∑ i ∈ range T, W i * (Z * x i) ^ k - m k| ≤ |∑ j ∈ range T, W j * (Z * x j) ^ k - m k| -/ exact mul_le_of_le_one_left (abs_nonneg _) (pow_le_one₀ (by positivity) ((div_le_one Zp).2 hZ))
  have e6 : ∑ j ∈ range M, W j*exp (-(z*x j)) = ∑ j ∈ range T, W j*exp (-(z*x j)) + ∑ n ∈ range (M-T), g (x (T+n)) := by
    conv_lhs => rw [← Nat.add_sub_cancel' hT, sum_range_add]
    --> ⊢ ∑ x_1 ∈ range T, W x_1 * rexp (-(z * x x_1)) + ∑ x_1 ∈ range (M - T), W (T + x_1) * rexp (-(z * x (T + x_1))) = …
    simp only [hW _ (Nat.le_add_right _ _), g]
  rw [abs_le] at e1 e2 e3 e4 e5 ⊢
  --> e1 : -(η / z ^ 2) ≤ 1 / z ^ 2 - S / z ^ 2 ∧ 1 / z ^ 2 - S / z ^ 2 ≤ η / z ^ 2
  --> e2 : -(h * x M ^ 2 * rexp (-(z0 * x M)) * 2) ≤ … ∧ A - ∑ n ∈ range (M - T), g (x (T + n)) ≤ …
  --> e3 : -(m 0 * ε) ≤ … ∧ B - ∑ k ∈ range J, (-z / Z) ^ k / ↑k.factorial * m k ≤ m 0 * ε
  --> e4 : -((∑ j ∈ range T, |W j|) * ε) ≤ … ∧ ∑ j ∈ range T, W j * rexp (-(z * x j)) - ∑ j ∈ range T, W j * P (x j) ≤ (∑ j ∈ range T, |W j|) * ε
  --> e5 : -… ≤ ∑ j ∈ range T, W j * P (x j) - ∑ k ∈ range J, (-z / Z) ^ k / ↑k.factorial * m k ∧ ∑ j ∈ range T, W j * P (x j) - ∑ k ∈ range J, (-z / Z) ^ k / ↑k.factorial * m k ≤ ∑ n ∈ range J, |∑ j ∈ range T, W j * (Z * x j) ^ n - m n| / ↑n.factorial
  --> ⊢ -(η / z ^ 2 + …) ≤ 1 / z ^ 2 - ∑ j ∈ range M, W j * rexp (-(z * x j)) ∧ 1 / z ^ 2 - ∑ j ∈ range M, W j * rexp (-(z * x j)) ≤ η / z ^ 2 + (∑ n ∈ range J, |∑ j ∈ range T, W j * (Z * x j) ^ n - m n| / ↑n.factorial + ε * (∑ j ∈ range T, |W j| + m 0) + 2 * (h * x M ^ 2 * rexp (-(z0 * x M))))
  constructor <;> linarith only [e0, e1.1, e1.2, e2.1, e2.2, e3.1, e3.2, e4.1, e4.2, e5.1, e5.2, e6]

/-- The exciton's binding energy at squared momentum `2 x`. -/
def Vx (d x : ℝ) : ℝ := ∫ a, exp (-(2*a*x)) ∂mu d

lemma JJ_one (d : ℝ) (n : ℕ) : ∫ a, (1-2*a)^n ∂mu d = JJ d 1 n := by
  rw [mu_eq d (by fun_prop), JJ]; congr 1; ext v
  --> v : ℝ  ⊢ gw d v / (1 + v ^ 2) * (1 - 2 * av v) ^ n = gw d v / (1 + v ^ 2) ^ (n + 1)
  rw [show 1-2*av v = 1/(1+v^2) by unfold av; field_simp; ring]; generalize 1+v^2 = w; /-> w : ℝ  ⊢ gw d v / w * (1 / w) ^ n = gw d v / w ^ (n + 1) -/ ring
lemma JJ_one_succ (n : ℕ) : JJ 0 1 (n+1) = JJ 0 1 n*(2*n+1)/(2*(n+1)) := by
  rw [JJ_succ le_rfl one_pos]; congr 1 <;> simp; /-> ⊢ (2 * (↑n + 1) - 1) * JJ 0 1 n = JJ 0 1 n * (2 * ↑n + 1) -/ ring
lemma JJ_flat {c : ℝ} (hc : 0 < c) : JJ 0 c 0 = √(π/2)/√c := by rw [JJ_zero le_rfl hc]; simp
lemma V0_flat : V0 0 = √(π/2) := by rw [V0_eq, JJ_flat one_pos]; /-> ⊢ √(π / 2) / √1 = √(π / 2) -/ simp

lemma JJ_one_pos (n : ℕ) : 0 < JJ 0 1 n := by
  induction n with
  --> ⊢ 0 < JJ 0 1 0
  | zero => rw [JJ_flat one_pos]; /-> ⊢ 0 < √(π / 2) / √1 -/ positivity
  --> ih : 0 < JJ 0 1 n  ⊢ 0 < JJ 0 1 (n + 1)
  | succ n ih => rw [JJ_one_succ]; /-> ⊢ 0 < JJ 0 1 n * (2 * ↑n + 1) / (2 * (↑n + 1)) -/ positivity

lemma Vx_small (d : ℝ) {c : ℕ → ℝ} (c0 : c 0 = 1) (c1 : ∀ n : ℕ, c (n+1) = c n*((2*n+1)/(2*(n+1)^2))) {x : ℝ} (hx : 0 < x) {n : ℕ} (hn : 2*x ≤ n+1) :
    |Vx d x - V0 0*exp (-x)*∑ k ∈ range n, JJ d 1 k/JJ 0 1 k*(c k*x^k)| ≤ exp (-x)*(x^n/n.factorial*2)*V0 d := by
  have hc : ∀ k, JJ 0 1 k = V0 0*c k*k.factorial := fun k => by
    --> k : ℕ  ⊢ JJ 0 1 k = V0 0 * c k * ↑k.factorial
    induction k with
    --> ⊢ JJ 0 1 0 = V0 0 * c 0 * ↑(Nat.factorial 0)
    | zero => simp [c0, V0_eq]
    --> ih : JJ 0 1 k = V0 0 * c k * ↑k.factorial  ⊢ JJ 0 1 (k + 1) = V0 0 * c (k + 1) * ↑(k + 1).factorial
    | succ k ih => rw [JJ_one_succ, ih, c1, Nat.factorial_succ]; push_cast; /-> ⊢ V0 0 * c k * ↑k.factorial * (2 * ↑k + 1) / (2 * (↑k + 1)) = V0 0 * (c k * ((2 * ↑k + 1) / (2 * (↑k + 1) ^ 2))) * ((↑k + 1) * ↑k.factorial) -/ field_simp
  have : V0 0*exp (-x)*∑ k ∈ range n, JJ d 1 k/JJ 0 1 k*(c k*x^k) = ∫ a, exp (-x)*∑ k ∈ range n, (x*(1-2*a))^k/k.factorial ∂mu d := by
    rw [integral_const_mul, integral_finsetSum _ fun k _ => by mint]
    --> ⊢ … = rexp (-x) * ∑ i ∈ range n, ∫ (a : ℝ), (x * (1 - 2 * a)) ^ i / ↑i.factorial ∂mu d
    simp only [integral_div, mul_pow, integral_const_mul, JJ_one, mul_sum]
    --> ⊢ ∑ i ∈ range n, V0 0 * rexp (-x) * (JJ d 1 i / JJ 0 1 i * (c i * x ^ i)) = ∑ i ∈ range n, rexp (-x) * (x ^ i * JJ d 1 i / ↑i.factorial)
    exact sum_congr rfl fun k _ => by have := JJ_one_pos k; field_simp; rw [hc]; /-> k : ℕ;  x✝ : k ∈ range n;  this : 0 < JJ 0 1 k  ⊢ V0 0 * JJ d 1 k * c k * ↑k.factorial = JJ d 1 k * (V0 0 * c k * ↑k.factorial) -/ ring
  rw [this, Vx, ← integral_sub (by mint) (mu_int fun _ _ _ => Continuous.continuousAt (by fun_prop))]
  --> ⊢ |∫ (a : ℝ), rexp (-(2 * a * x)) - rexp (-x) * ∑ k ∈ range n, (x * (1 - 2 * a)) ^ k / ↑k.factorial ∂mu d| ≤ …
  refine mu_abs fun a h0 h1 => ?_
  --> a : ℝ;  h0 : 0 ≤ a;  h1 : a ≤ 1 / 2
  --> ⊢ |rexp (-(2 * a * x)) - rexp (-x) * ∑ k ∈ range n, (x * (1 - 2 * a)) ^ k / ↑k.factorial| ≤ rexp (-x) * (x ^ n / ↑n.factorial * 2)
  rw [show -(2*a*x) = -x+x*(1-2*a) by ring, exp_add, ← mul_sub, abs_mul, abs_exp]
  --> ⊢ rexp (-x) * |rexp (x * (1 - 2 * a)) - …| ≤ …
  exact mul_le_mul_of_nonneg_left (exp_taylor (abs_le.2 ⟨by nlinarith, by nlinarith⟩) hn) (exp_pos _).le

lemma root_series {s : ℝ} (s0 : 0 ≤ s) (s1 : s ≤ 1) (n : ℕ) : |1 - √(1-s)/V0 0*∑ k ∈ range n, s^k*JJ 0 1 k| ≤ s^n := by
  rcases s1.eq_or_lt with rfl | s1
  --> s0 : 0 ≤ 1;  s1 : 1 ≤ 1  ⊢ |1 - √(1 - 1) / V0 0 * ∑ k ∈ range n, 1 ^ k * JJ 0 1 k| ≤ 1 ^ n
  · simp
  --> s1 : s < 1
  have hs := sub_pos.2 s1
  --> hs : 0 < 1 - s
  have hV : 0 < V0 0 := by rw [V0_flat]; /-> ⊢ 0 < √(π / 2) -/ positivity
  have i1 := fun k => (JJ_int 0 one_pos k).const_mul (s^k)
  --> i1 : ∀ (k : ℕ), Integrable (fun x => s ^ k * (gw 0 x / (1 + x ^ 2) ^ (k + 1))) (volume.restrict (Set.Ioi 0))
  have : ‖JJ 0 (1-s) 0 - ∑ k ∈ range n, s^k*JJ 0 1 k‖ ≤ s^n*JJ 0 (1-s) 0 := by
    simp only [JJ, ← integral_const_mul]
    --> ⊢ ‖(∫ (v : ℝ) in Set.Ioi 0, gw 0 v / (1 - s + v ^ 2) ^ (0 + 1)) - ∑ k ∈ range n, ∫ (a : ℝ) in Set.Ioi 0, s ^ k * (gw 0 a / (1 + a ^ 2) ^ (k + 1))‖ ≤ ∫ (a : ℝ) in Set.Ioi 0, s ^ n * (gw 0 a / (1 - s + a ^ 2) ^ (0 + 1))
    rw [← integral_finsetSum _ fun k _ => i1 k, ← integral_sub (JJ_int 0 hs 0) (integrable_finsetSum _ fun k _ => i1 k)]
    --> ⊢ ‖∫ (a : ℝ) in Set.Ioi 0, gw 0 a / (1 - s + a ^ 2) ^ (0 + 1) - ∑ i ∈ range n, s ^ i * (gw 0 a / (1 + a ^ 2) ^ (i + 1))‖ ≤ …
    refine norm_integral_le_of_norm_le ((JJ_int 0 hs 0).const_mul _) (ae_of_all _ fun v => ?_)
    --> v : ℝ
    --> ⊢ ‖gw 0 v / (1 - s + v ^ 2) ^ (0 + 1) - ∑ i ∈ range n, s ^ i * (gw 0 v / (1 + v ^ 2) ^ (i + 1))‖ ≤ s ^ n * (gw 0 v / (1 - s + v ^ 2) ^ (0 + 1))
    have e : gw 0 v/(1-s+v^2)^(0+1) - ∑ k ∈ range n, s^k*(gw 0 v/(1+v^2)^(k+1)) = (s/(1+v^2))^n*(gw 0 v/(1-s+v^2)^(0+1)) := by
      induction n with
      --> ⊢ gw 0 v / (1 - s + v ^ 2) ^ (0 + 1) - ∑ k ∈ range 0, … = (s / (1 + v ^ 2)) ^ 0 * …
      | zero => simp
      | succ n ih =>
        --> ih : gw 0 v / (1 - s + v ^ 2) ^ (0 + 1) - ∑ k ∈ range n, s ^ k * (gw 0 v / (1 + v ^ 2) ^ (k + 1)) = (s / (1 + v ^ 2)) ^ n * (gw 0 v / (1 - s + v ^ 2) ^ (0 + 1))
        --> ⊢ gw 0 v / (1 - s + v ^ 2) ^ (0 + 1) - ∑ k ∈ range (n + 1), … = (s / (1 + v ^ 2)) ^ (n + 1) * …
        have : 0 < 1-s+v^2 := by positivity
        rw [sum_range_succ, ← sub_sub, ih]; simp only [div_pow, zero_add, pow_one, pow_succ _ n]; field_simp; /-> ⊢ s ^ n * gw 0 v * (1 + v ^ 2 - (1 - s + v ^ 2)) = s ^ n * gw 0 v * s -/ ring
    have := gw_pos 0 v
    --> this : 0 < gw 0 v
    rw [e, norm_of_nonneg (by positivity)]; gcongr; /-> ⊢ s / (1 + v ^ 2) ≤ s -/ exact div_le_self s0 (by nlinarith)
  have := mul_le_mul_of_nonneg_left this (norm_nonneg (√(1-s)/V0 0))
  --> this : ‖√(1 - s) / V0 0‖ * … ≤ ‖√(1 - s) / V0 0‖ * (s ^ n * JJ 0 (1 - s) 0)
  have e : √(1-s)/V0 0*JJ 0 (1-s) 0 = 1 := by rw [JJ_flat hs, ← V0_flat]; /-> ⊢ √(1 - s) / V0 0 * (V0 0 / √(1 - s)) = 1 -/ field_simp
  rwa [← norm_mul, mul_sub, norm_of_nonneg (r := √(1-s)/V0 0) (by positivity), mul_left_comm, e, mul_one] at this

lemma root_subst {g : ℝ → ℝ} (hg : Continuous g) (g0 : ∀ w, 0 ≤ g (w^2)) : ∫ a, √(1-2*a)*g (2*a) ∂mu 0 = √(2/π)*∫ w in (0:ℝ)..1, g (w^2) := by
  have hc : Continuous fun w => g (w^2) := by fun_prop
  have lim : Tendsto (fun v => sin (arctan v)) atTop (𝓝 1) := by
    simpa [Function.comp_def] using (continuous_sin.tendsto _).comp (tendsto_arctan_atTop.mono_right nhdsWithin_le_nhds)
  have D := fun b => (hc.integral_hasStrictDerivAt 0 b).hasDerivAt
  --> D : ∀ (b : ℝ), HasDerivAt (fun u => ∫ (x : ℝ) in 0..u, g (x ^ 2)) (g (b ^ 2)) b
  have := integral_Ioi_of_hasDerivAt_of_nonneg' (a := 0) (fun v _ => (D _).comp v (hasDerivAt_arctan v).sin)
    (fun v _ => mul_nonneg (g0 _) (mul_nonneg (cos_arctan_pos v).le (by positivity))) ((D 1).continuousAt.tendsto.comp lim)
  --> this : ∫ (x : ℝ) in Set.Ioi 0, g (sin (arctan x) ^ 2) * (cos (arctan x) * (1 / (1 + x ^ 2))) = (∫ (x : ℝ) in 0..1, g (x ^ 2)) - ((fun u => ∫ (x : ℝ) in 0..u, g (x ^ 2)) ∘ fun x => sin (arctan x)) 0
  simp only [Function.comp, arctan_zero, sin_zero, intervalIntegral.integral_same, sub_zero] at this
  --> this : … = ∫ (x : ℝ) in 0..1, g (x ^ 2)
  rw [← this, mu_eq 0 (by fun_prop), ← integral_const_mul]; congr 1; ext v
  --> v : ℝ
  --> ⊢ gw 0 v / (1 + v ^ 2) * (√(1 - 2 * av v) * g (2 * av v)) = √(2 / π) * (g (sin (arctan v) ^ 2) * (cos (arctan v) * (1 / (1 + v ^ 2))))
  rw [gw_zero, sin_sq_arctan, cos_arctan, show 1-2*av v = (1+v^2)⁻¹ by unfold av; field_simp; /-> ⊢ 1 + v ^ 2 - v ^ 2 = 1 -/ ring,
    show 2*av v = v^2/(1+v^2) by unfold av; field_simp, sqrt_inv]; /-> ⊢ √(2 / π) / (1 + v ^ 2) * ((√(1 + v ^ 2))⁻¹ * g (v ^ 2 / (1 + v ^ 2))) = √(2 / π) * (g (v ^ 2 / (1 + v ^ 2)) * (1 / √(1 + v ^ 2) * (1 / (1 + v ^ 2)))) -/ ring

def He (d : ℝ) : ℕ → ℝ
  | 0 => 1
  | k+1 => d*He d k - k*He d (k-1)

lemma He_flat (k : ℕ) : He 0 (2*k) = (-2)^k*k.factorial*(JJ 0 1 k/V0 0) := by
  induction k with
  --> ⊢ He 0 (2 * 0) = (-2) ^ 0 * ↑(Nat.factorial 0) * (JJ 0 1 0 / V0 0)
  | zero => simp [He, V0_eq, (JJ_one_pos 0).ne']
  --> ih : He 0 (2 * k) = (-2) ^ k * ↑k.factorial * (JJ 0 1 k / V0 0)
  --> ⊢ He 0 (2 * (k + 1)) = (-2) ^ (k + 1) * ↑(k + 1).factorial * (JJ 0 1 (k + 1) / V0 0)
  | succ k ih => rw [show 2*(k+1) = 2*k+1+1 by ring, He, Nat.add_sub_cancel, ih, JJ_one_succ, Nat.factorial_succ]; push_cast; field_simp; /-> ⊢ 2 * (0 * He 0 (2 * k + 1) - (2 * ↑k + 1) * (-2) ^ k * ↑k.factorial * JJ 0 1 k / V0 0) = (2 * ↑k + 1) * ↑k.factorial * JJ 0 1 k * (-2) ^ (k + 1) / V0 0 -/ ring

def wave (d y : ℝ) : ℂ := Complex.exp (Complex.I*(-d : ℝ)*y)
lemma wave_norm (d y : ℝ) : ‖wave d y‖ = 1 := by simp [wave, Complex.norm_exp]
lemma wave_int (d : ℝ) {f : ℝ → ℝ} (hf : Integrable f) : Integrable fun y => wave d y*f y :=
  hf.ofReal.bdd_mul (Continuous.aestronglyMeasurable (by unfold wave; fun_prop)) (ae_of_all _ fun y => (wave_norm d y).le)
lemma wave_gauss (d : ℝ) {b : ℝ} (hb : 0 < b) : ∫ y, wave d y*(exp (-(b/2)*y^2) : ℝ) = (√(2*π)*(exp (-(d^2/2)/b)/√b) : ℝ) := by
  have := fourierIntegral_gaussian (b := (b/2 : ℝ)) (by rw [Complex.ofReal_re]; positivity) (-d : ℝ)
  --> this : ∫ (x : ℝ), Complex.exp (Complex.I * ↑(-d) * ↑x) * Complex.exp (-↑(b / 2) * ↑x ^ 2) = (↑π / ↑(b / 2)) ^ (1 / 2) * Complex.exp (-↑(-d) ^ 2 / (4 * ↑(b / 2)))
  rw [mul_div_left_comm, ← sqrt_div' _ hb.le, mul_comm (exp _), sqrt_eq_rpow, Complex.ofReal_mul, Complex.ofReal_cpow (by positivity)]
  --> ⊢ ∫ (y : ℝ), wave d y * ↑(rexp (-(b / 2) * y ^ 2)) = ↑(2 * π / b) ^ ↑(1 / 2) * ↑(rexp (-(d ^ 2 / 2) / b))
  unfold wave; push_cast at this ⊢; rw [this]; /-> this : ∫ (x : ℝ), Complex.exp (Complex.I * -↑d * ↑x) * Complex.exp (-(↑b / 2) * ↑x ^ 2) = (↑π / (↑b / 2)) ^ (1 / 2) * Complex.exp (-(-↑d) ^ 2 / (4 * (↑b / 2)))  ⊢ (↑π / (↑b / 2)) ^ (1 / 2) * Complex.exp (-(-↑d) ^ 2 / (4 * (↑b / 2))) = (2 * ↑π / ↑b) ^ (1 / 2) * Complex.exp (-(↑d ^ 2 / 2) / ↑b) -/ congr 2 <;> ring
lemma moment_int (k : ℕ) : Integrable fun y : ℝ => y^k*exp (-(1/2)*y^2) := by
  simpa only [rpow_natCast] using integrable_rpow_mul_exp_neg_mul_sq (b := 1/2) (by norm_num) (s := k) (by linarith [(Nat.cast_nonneg k : (0:ℝ) ≤ k)])

lemma wave_moment (d : ℝ) (k : ℕ) : ∫ y, wave d y*(y^k*exp (-(1/2)*y^2) : ℝ) = (-Complex.I)^k*(√(2*π)*exp (-(d^2/2))*He d k : ℝ) := by
  induction k using Nat.strong_induction_on with
  | _ k ih =>
    --> ih : ∀ m < k, ∫ (y : ℝ), wave d y * ↑(y ^ m * rexp (-(1 / 2) * y ^ 2)) = (-Complex.I) ^ m * ↑(√(2 * π) * rexp (-(d ^ 2 / 2)) * He d m)
    rcases k with _ | k
    --> ih : ∀ m < 0, ∫ (y : ℝ), wave d y * ↑(y ^ m * rexp (-(1 / 2) * y ^ 2)) = (-Complex.I) ^ m * ↑(√(2 * π) * rexp (-(d ^ 2 / 2)) * He d m)
    --> ⊢ ∫ (y : ℝ), wave d y * ↑(y ^ 0 * rexp (-(1 / 2) * y ^ 2)) = (-Complex.I) ^ 0 * ↑(√(2 * π) * rexp (-(d ^ 2 / 2)) * He d 0)
    · simp only [pow_zero, one_mul]; rw [wave_gauss d one_pos]; /-> ⊢ ↑(√(2 * π) * (rexp (-(d ^ 2 / 2) / 1) / √1)) = ↑(√(2 * π) * rexp (-(d ^ 2 / 2)) * He d 0) -/ simp [He]
    --> ih : ∀ m < k + 1, …
    --> ⊢ ∫ (y : ℝ), wave d y * ↑(y ^ (k + 1) * rexp (-(1 / 2) * y ^ 2)) = (-Complex.I) ^ (k + 1) * ↑(√(2 * π) * rexp (-(d ^ 2 / 2)) * He d (k + 1))
    have i := fun k => wave_int d (moment_int k)
    --> i : ∀ (k : ℕ), Integrable (fun y => wave d y * ↑(y ^ k * rexp (-(1 / 2) * y ^ 2))) volume
    have i2 := ((i k).const_mul (-Complex.I*d)).add ((i (k-1)).const_mul k)
    --> i2 : Integrable ((fun x => -Complex.I * ↑d * (wave d x * ↑(x ^ k * rexp (-(1 / 2) * x ^ 2)))) + fun x => ↑k * (wave d x * ↑(x ^ (k - 1) * rexp (-(1 / 2) * x ^ 2)))) volume
    have := integral_eq_zero_of_hasDerivAt_of_integrable (fun y => ?_) (i2.sub (i (k+1))) (i k)
    --> this : ∫ (x : ℝ), (((fun x => -Complex.I * ↑d * (wave d x * ↑(x ^ k * rexp (-(1 / 2) * x ^ 2)))) + fun x => ↑k * (wave d x * ↑(x ^ (k - 1) * rexp (-(1 / 2) * x ^ 2)))) - fun y => wave d y * ↑(y ^ (k + 1) * rexp (-(1 / 2) * y ^ 2))) x = 0
    · rw [integral_sub' i2 (i _), integral_add' ((i _).const_mul _) ((i _).const_mul _), integral_const_mul, integral_const_mul, ih k (by omega), ih (k-1) (by omega), sub_eq_zero] at this
      --> this : -Complex.I * ↑d * ((-Complex.I) ^ k * ↑(√(2 * π) * rexp (-(d ^ 2 / 2)) * He d k)) + ↑k * ((-Complex.I) ^ (k - 1) * ↑(√(2 * π) * rexp (-(d ^ 2 / 2)) * He d (k - 1))) = ∫ (a : ℝ), wave d a * ↑(a ^ (k + 1) * rexp (-(1 / 2) * a ^ 2))
      rw [← this, He]; push_cast
      --> ⊢ -Complex.I * ↑d * ((-Complex.I) ^ k * (↑√(2 * π) * Complex.exp (-(↑d ^ 2 / 2)) * ↑(He d k))) + ↑k * ((-Complex.I) ^ (k - 1) * (↑√(2 * π) * Complex.exp (-(↑d ^ 2 / 2)) * ↑(He d (k - 1)))) = (-Complex.I) ^ (k + 1) * (↑√(2 * π) * Complex.exp (-(↑d ^ 2 / 2)) * (↑d * ↑(He d k) - ↑k * ↑(He d (k - 1))))
      rcases k with _ | k
      --> ih : ∀ m < 0 + 1, …
      --> i2 : Integrable ((fun x => -Complex.I * ↑d * (wave d x * ↑(x ^ 0 * rexp (-(1 / 2) * x ^ 2)))) + fun x => ↑0 * (wave d x * ↑(x ^ (0 - 1) * rexp (-(1 / 2) * x ^ 2)))) volume
      --> this : -Complex.I * ↑d * ((-Complex.I) ^ 0 * ↑(√(2 * π) * rexp (-(d ^ 2 / 2)) * He d 0)) + ↑0 * ((-Complex.I) ^ (0 - 1) * ↑(√(2 * π) * rexp (-(d ^ 2 / 2)) * He d (0 - 1))) = ∫ (a : ℝ), wave d a * ↑(a ^ (0 + 1) * rexp (-(1 / 2) * a ^ 2))
      --> ⊢ -Complex.I * ↑d * ((-Complex.I) ^ 0 * (… * ↑(He d 0))) + ↑0 * ((-Complex.I) ^ (0 - 1) * (… * ↑(He d (0 - 1)))) = (-Complex.I) ^ (0 + 1) * (… * (↑d * ↑(He d 0) - ↑0 * ↑(He d (0 - 1))))
      · simp; /-> ⊢ Complex.I * ↑d * (↑√2 * ↑√π * Complex.exp (-(↑d ^ 2 / 2)) * ↑(He d 0)) = Complex.I * (↑√2 * ↑√π * Complex.exp (-(↑d ^ 2 / 2)) * (↑d * ↑(He d 0))) -/ ring
      --> ih : ∀ m < k + 1 + 1, …
      --> i2 : Integrable ((fun x => -Complex.I * ↑d * (wave d x * ↑(x ^ (k + 1) * rexp (-(1 / 2) * x ^ 2)))) + fun x => ↑(k + 1) * (wave d x * ↑(x ^ (k + 1 - 1) * rexp (-(1 / 2) * x ^ 2)))) volume
      --> this : -Complex.I * ↑d * ((-Complex.I) ^ (k + 1) * ↑(√(2 * π) * rexp (-(d ^ 2 / 2)) * He d (k + 1))) + ↑(k + 1) * ((-Complex.I) ^ (k + 1 - 1) * ↑(√(2 * π) * rexp (-(d ^ 2 / 2)) * He d (k + 1 - 1))) = ∫ (a : ℝ), wave d a * ↑(a ^ (k + 1 + 1) * rexp (-(1 / 2) * a ^ 2))
      --> ⊢ -Complex.I * ↑d * ((-Complex.I) ^ (k + 1) * (… * ↑(He d (k + 1)))) + ↑(k + 1) * ((-Complex.I) ^ (k + 1 - 1) * (… * ↑(He d (k + 1 - 1)))) = (-Complex.I) ^ (k + 1 + 1) * (… * (↑d * ↑(He d (k + 1)) - ↑(k + 1) * ↑(He d (k + 1 - 1))))
      · simp only [Nat.add_sub_cancel, show (-Complex.I)^(k+1+1) = -(-Complex.I)^k by simp [pow_succ, mul_assoc], pow_succ _ k]
        --> ⊢ -Complex.I * ↑d * ((-Complex.I) ^ k * -Complex.I * …) + ↑(k + 1) * ((-Complex.I) ^ k * (… * ↑(He d k))) = -(-Complex.I) ^ k * (… * (↑d * ↑(He d (k + 1)) - ↑(k + 1) * ↑(He d k)))
        linear_combination (d*(-Complex.I)^k*(√(2*π) : ℝ)*Complex.exp (-(d^2/2))*He d (k+1))*Complex.I_sq
    --> y : ℝ
    --> ⊢ HasDerivAt (fun y => wave d y * ↑(y ^ k * rexp (-(1 / 2) * y ^ 2))) ((((fun x => -Complex.I * ↑d * (wave d x * ↑(x ^ k * rexp (-(1 / 2) * x ^ 2)))) + fun x => ↑k * (wave d x * ↑(x ^ (k - 1) * rexp (-(1 / 2) * x ^ 2)))) - fun y => …) y) y
    · refine ((((hasDerivAt_id' y).ofReal_comp.const_mul (Complex.I*(-d : ℝ))).cexp).fun_mul
        ((hasDerivAt_pow k y).fun_mul ((hasDerivAt_pow 2 y).const_mul (-(1/2))).exp).ofReal_comp).congr_deriv ?_
      --> ⊢ Complex.exp (Complex.I * ↑(-d) * ↑y) * (Complex.I * ↑(-d) * ↑1) * ↑(y ^ k * rexp (-(1 / 2) * y ^ 2)) + Complex.exp (Complex.I * ↑(-d) * ↑y) * ↑(↑k * y ^ (k - 1) * rexp (-(1 / 2) * y ^ 2) + y ^ k * (rexp (-(1 / 2) * y ^ 2) * (-(1 / 2) * (↑2 * y ^ (2 - 1))))) = … y
      simp only [Pi.add_apply, Pi.sub_apply, wave]; push_cast; ring

lemma damped_series {d s K : ℝ} (hK : exp (d^2/2) ≤ K) (s0 : 0 ≤ s) (s1 : s ≤ 1) (n : ℕ) :
    |exp (-(d^2/2)*(s/(1-s))) - √(1-s)/V0 0*∑ k ∈ range n, He d (2*k)/He 0 (2*k)*(s^k*JJ 0 1 k)| ≤ K*s^n := by
  rcases s1.eq_or_lt with rfl | s1
  --> s0 : 0 ≤ 1;  s1 : 1 ≤ 1
  --> ⊢ |rexp (-(d ^ 2 / 2) * (1 / (1 - 1))) - √(1 - 1) / V0 0 * ∑ k ∈ range n, He d (2 * k) / He 0 (2 * k) * (1 ^ k * JJ 0 1 k)| ≤ K * 1 ^ n
  · simpa using (one_le_exp (by positivity)).trans hK
  --> s1 : s < 1
  have hs := sub_pos.2 s1
  --> hs : 0 < 1 - s
  have hV : 0 < V0 0 := by rw [V0_flat]; positivity
  let R : ℝ → ℝ := fun d => exp (-(d^2/2)*(s/(1-s))) - √(1-s)/V0 0*∑ k ∈ range n, He d (2*k)/He 0 (2*k)*(s^k*JJ 0 1 k)
  let f : ℝ → ℝ := fun y => exp (-((1-s)/2)*y^2) - ∑ k ∈ range n, (s/2)^k/k.factorial*(y^(2*k)*exp (-(1/2)*y^2))
  have f0 : ∀ y, 0 ≤ f y := fun y => by
    --> y : ℝ  ⊢ 0 ≤ f y
    simp only [f, pow_mul, ← mul_assoc, div_mul_eq_mul_div _ _ ((y^2)^_), ← mul_pow, ← sum_mul]
    --> ⊢ 0 ≤ rexp (-((1 - s) / 2) * y ^ 2) - (∑ x ∈ range n, (s / 2 * y ^ 2) ^ x / ↑x.factorial) * rexp (-(1 / 2) * y ^ 2)
    rw [sub_nonneg, show -((1-s)/2)*y^2 = s/2*y^2 + -(1/2)*y^2 by ring, exp_add]
    --> ⊢ … ≤ rexp (s / 2 * y ^ 2) * rexp (-(1 / 2) * y ^ 2)
    exact mul_le_mul_of_nonneg_right (sum_le_exp_of_nonneg (by positivity) n) (exp_pos _).le
  have key : ∀ d, ∫ y, wave d y*f y = (√(2*π)/√(1-s)*(exp (-(d^2/2))*R d) : ℝ) := fun d => by
    --> hK : rexp (d✝ ^ 2 / 2) ≤ K
    --> ⊢ ∫ (y : ℝ), wave d y * ↑(f y) = ↑(√(2 * π) / √(1 - s) * (rexp (-(d ^ 2 / 2)) * R d))
    have i := fun k : ℕ => (wave_int d (moment_int (2*k))).const_mul ((s/2)^k/k.factorial : ℝ)
    --> i : ∀ (k : ℕ), Integrable (fun x => ↑((s / 2) ^ k / ↑k.factorial) * (wave d x * ↑(x ^ (2 * k) * rexp (-(1 / 2) * x ^ 2)))) volume
    simp only [f, Complex.ofReal_sub, Complex.ofReal_sum, mul_sub, mul_sum, Complex.ofReal_mul ((s/2)^_/_), mul_left_comm (wave d _)]
    --> ⊢ ∫ (y : ℝ), wave d y * ↑(rexp (-((1 - s) / 2) * y ^ 2)) - ∑ x ∈ range n, ↑((s / 2) ^ x / ↑x.factorial) * (wave d y * ↑(y ^ (2 * x) * rexp (-(1 / 2) * y ^ 2))) = …
    rw [integral_sub (wave_int d (integrable_exp_neg_mul_sq (by positivity))) (integrable_finsetSum _ fun k _ => i k), integral_finsetSum _ fun k _ => i k, wave_gauss d hs]
    --> ⊢ ↑(√(2 * π) * (rexp (-(d ^ 2 / 2) / (1 - s)) / √(1 - s))) - ∑ i ∈ range n, ∫ (a : ℝ), ↑((s / 2) ^ i / ↑i.factorial) * (wave d a * ↑(a ^ (2 * i) * rexp (-(1 / 2) * a ^ 2))) = …
    simp only [integral_const_mul, wave_moment]
    --> ⊢ … - ∑ x ∈ range n, ↑((s / 2) ^ x / ↑x.factorial) * ((-Complex.I) ^ (2 * x) * ↑(√(2 * π) * rexp (-(d ^ 2 / 2)) * He d (2 * x))) = …
    simp only [pow_mul, show (-Complex.I)^2 = (-1:ℝ) by simp, ← Complex.ofReal_pow, ← Complex.ofReal_mul, ← Complex.ofReal_sum, ← Complex.ofReal_sub, R, mul_sub, mul_sum]
    --> ⊢ ↑(√(2 * π) * … - ∑ i ∈ range n, (s / 2) ^ i / ↑i.factorial * ((-1) ^ i * (√(2 * π) * rexp (-(d ^ 2 / 2)) * He d (2 * i)))) = ↑(√(2 * π) / √(1 - s) * (rexp (-(d ^ 2 / 2)) * rexp (-(d ^ 2 / 2) * (s / (1 - s)))) - ∑ i ∈ range n, √(2 * π) / √(1 - s) * (rexp (-(d ^ 2 / 2)) * (√(1 - s) / V0 0 * (He d (2 * i) / He 0 (2 * i) * (s ^ i * JJ 0 1 i)))))
    congr 2
    --> ⊢ √(2 * π) * (rexp (-(d ^ 2 / 2) / (1 - s)) / √(1 - s)) = √(2 * π) / √(1 - s) * (rexp (-(d ^ 2 / 2)) * rexp (-(d ^ 2 / 2) * (s / (1 - s))))
    · rw [← exp_add, show -(d^2/2) + -(d^2/2)*(s/(1-s)) = -(d^2/2)/(1-s) by field_simp; ring]; /-> ⊢ √(2 * π) * (rexp (-(d ^ 2 / 2) / (1 - s)) / √(1 - s)) = √(2 * π) / √(1 - s) * rexp (-(d ^ 2 / 2) / (1 - s)) -/ ring
    --> ⊢ ∑ i ∈ range n, (s / 2) ^ i / ↑i.factorial * ((-1) ^ i * (√(2 * π) * rexp (-(d ^ 2 / 2)) * He d (2 * i))) = ∑ i ∈ range n, √(2 * π) / √(1 - s) * (rexp (-(d ^ 2 / 2)) * (√(1 - s) / V0 0 * (He d (2 * i) / He 0 (2 * i) * (s ^ i * JJ 0 1 i))))
    · refine sum_congr rfl fun k _ => ?_
      --> k : ℕ;  x✝ : k ∈ range n
      --> ⊢ (s / 2) ^ k / ↑k.factorial * ((-1) ^ k * (√(2 * π) * rexp (-(d ^ 2 / 2)) * He d (2 * k))) = √(2 * π) / √(1 - s) * (rexp (-(d ^ 2 / 2)) * (√(1 - s) / V0 0 * (He d (2 * k) / He 0 (2 * k) * (s ^ k * JJ 0 1 k))))
      have := JJ_one_pos k
      --> this : 0 < JJ 0 1 k
      rw [He_flat, show s^k = (s/2)^k*(-1)^k*(-2)^k by rw [← mul_pow, ← mul_pow]; congr 1; ring]; /-> ⊢ … = √(2 * π) / √(1 - s) * (rexp (-(d ^ 2 / 2)) * (√(1 - s) / V0 0 * (He d (2 * k) / ((-2) ^ k * ↑k.factorial * (JJ 0 1 k / V0 0)) * ((s / 2) ^ k * (-1) ^ k * (-2) ^ k * JJ 0 1 k)))) -/ field_simp
  have r0 : R 0 ≤ s^n := (le_abs_self _).trans (le_trans (le_of_eq (by
    --> ⊢ |R 0| = |1 - √(1 - s) / V0 0 * ∑ k ∈ range n, s ^ k * JJ 0 1 k|
    have : ∀ k, He 0 (2*k) ≠ 0 := fun k => by have := JJ_one_pos k; rw [He_flat]; /-> k : ℕ;  this : 0 < JJ 0 1 k  ⊢ (-2) ^ k * ↑k.factorial * (JJ 0 1 k / V0 0) ≠ 0 -/ positivity
    simp [R, this])) (root_series s0 s1.le n))
  have k0 := key 0
  --> k0 : ∫ (y : ℝ), wave 0 y * ↑(f y) = ↑(√(2 * π) / √(1 - s) * (rexp (-(0 ^ 2 / 2)) * R 0))
  simp only [show ∀ y, wave 0 y = 1 by simp [wave], one_mul] at k0
  --> k0 : ∫ (y : ℝ), ↑(f y) = ↑(√(2 * π) / √(1 - s) * (rexp (-(0 ^ 2 / 2)) * R 0))
  rw [integral_complex_ofReal, Complex.ofReal_inj, show exp (-((0:ℝ)^2/2)) = 1 by simp, one_mul] at k0
  --> k0 : ∫ (x : ℝ), f x = √(2 * π) / √(1 - s) * R 0
  have := norm_integral_le_integral_norm (μ := volume) fun y => wave d y*f y
  --> this : ‖∫ (a : ℝ), wave d a * ↑(f a)‖ ≤ ∫ (a : ℝ), ‖wave d a * ↑(f a)‖
  rw [key, Complex.norm_real] at this
  --> this : ‖√(2 * π) / √(1 - s) * (rexp (-(d ^ 2 / 2)) * R d)‖ ≤ ∫ (a : ℝ), ‖wave d a * ↑(f a)‖
  simp only [norm_mul, wave_norm, one_mul, Complex.norm_real, norm_of_nonneg (f0 _)] at this
  --> this : ‖√(2 * π) / √(1 - s)‖ * (‖rexp (-(d ^ 2 / 2))‖ * ‖R d‖) ≤ ∫ (a : ℝ), f a
  rw [k0, norm_of_nonneg (by positivity), mul_le_mul_iff_right₀ (by positivity), norm_of_nonneg (exp_pos _).le, exp_neg, inv_mul_le_iff₀ (exp_pos _)] at this
  --> this : ‖R d‖ ≤ rexp (d ^ 2 / 2) * R 0
  exact this.trans ((mul_le_mul_of_nonneg_left r0 (exp_pos _).le).trans (by gcongr))

lemma asymptotic_term {c I : ℕ → ℝ} (c0 : c 0 = 1) (c1 : ∀ n : ℕ, c (n+1) = c n*((2*n+1)^2/(4*(n+1)))) {x : ℝ} (hx : 0 < x)
    (hI : ∀ k, I k = ∫ w in (0:ℝ)..1, (w^2)^k*exp (-(w^2*x))) (k : ℕ) (hk : k+1 ≤ x) :
    |JJ 0 1 k/V0 0*(√(2/π)*I k) - c k*(1/x)^k/√(2*x)| ≤ exp (-x) := by
  have hV : 0 < V0 0 := by rw [V0_flat]; positivity
  have h2 : ∀ k : ℕ, k+1 ≤ x → |JJ 0 1 k/V0 0*√(2/π)| ≤ 1 ∧ |JJ 0 1 k/V0 0*(√(2/π)*I k) - c k*(1/x)^k/√(2*x)| ≤ exp (-x) := fun k hk => by
    --> hk✝ : ↑k✝ + 1 ≤ x  ⊢ |JJ 0 1 k / V0 0 * √(2 / π)| ≤ 1 ∧ …
    induction k with
    | zero =>
      --> hk : ↑0 + 1 ≤ x
      --> ⊢ |JJ 0 1 0 / V0 0 * √(2 / π)| ≤ 1 ∧ |JJ 0 1 0 / V0 0 * (√(2 / π) * I 0) - c 0 * (1 / x) ^ 0 / √(2 * x)| ≤ rexp (-x)
      have p1 : |√(2/π)| ≤ 1 := by rw [abs_of_nonneg (sqrt_nonneg _), sqrt_le_one, div_le_one pi_pos]; /-> ⊢ 2 ≤ π -/ exact two_le_pi
      rw [← V0_eq, div_self hV.ne', one_mul, one_mul, c0]
      --> ⊢ |√(2 / π)| ≤ 1 ∧ |√(2 / π) * I 0 - 1 * (1 / x) ^ 0 / √(2 * x)| ≤ rexp (-x)
      have hg := integrable_exp_neg_mul_sq hx
      --> hg : Integrable (fun x_1 => rexp (-x * x_1 ^ 2)) volume
      have e := intervalIntegral.integral_interval_add_Ioi (a := 0) (b := 1) hg.integrableOn hg.integrableOn
      --> e : (∫ (x_1 : ℝ) in 0..1, rexp (-x * x_1 ^ 2)) + ∫ (x_1 : ℝ) in Set.Ioi 1, rexp (-x * x_1 ^ 2) ∂volume = ∫ (x_1 : ℝ) in Set.Ioi 0, rexp (-x * x_1 ^ 2) ∂volume
      have e2 : 1*(1/x)^0/√(2*x) = √(2/π)*(√(π/x)/2) := by
        rw [sqrt_div two_pos.le, sqrt_div pi_pos.le, sqrt_mul two_pos.le]; field_simp; /-> ⊢ 2 = √2 ^ 2 -/ simp
      have e3 : I 0 = ∫ w in (0:ℝ)..1, exp (-x*w^2) := by simp [hI, mul_comm]
      rw [e2, ← integral_gaussian_Ioi, ← e, e3, ← mul_sub, sub_add_cancel_left, abs_mul, abs_neg]
      --> ⊢ |√(2 / π)| ≤ 1 ∧ |√(2 / π)| * |∫ (x_1 : ℝ) in Set.Ioi 1, rexp (-x * x_1 ^ 2) ∂volume| ≤ rexp (-x)
      refine ⟨p1, (mul_le_of_le_one_left (abs_nonneg _) p1).trans ((norm_integral_le_of_norm_le (f := fun w => exp (-x*w^2))
        (integrable_mul_exp_neg_mul_sq hx).integrableOn (ae_restrict_of_forall_mem measurableSet_Ioi fun w (hw : 1 < w) => ?_)).trans ?_)⟩
      --> w : ℝ;  hw : 1 < w  ⊢ ‖rexp (-x * w ^ 2)‖ ≤ w * rexp (-x * w ^ 2)
      · rw [norm_of_nonneg (exp_pos _).le]; /-> ⊢ rexp (-x * w ^ 2) ≤ w * rexp (-x * w ^ 2) -/ exact le_mul_of_one_le_left (exp_pos _).le hw.le
      --> ⊢ ∫ (x_1 : ℝ) in Set.Ioi 1, x_1 * rexp (-x * x_1 ^ 2) ≤ rexp (-x)
      · rw [tail_gauss hx, one_pow, mul_one]; /-> ⊢ rexp (-x) / (2 * x) ≤ rexp (-x) -/ exact div_le_self (exp_pos _).le (by push_cast at hk; /-> hk : 0 + 1 ≤ x  ⊢ 1 ≤ 2 * x -/ linarith)
    | succ k ih =>
      --> ih : ↑k + 1 ≤ x → |JJ 0 1 k / V0 0 * √(2 / π)| ≤ 1 ∧ |JJ 0 1 k / V0 0 * (√(2 / π) * I k) - c k * (1 / x) ^ k / √(2 * x)| ≤ rexp (-x)
      --> hk : ↑(k + 1) + 1 ≤ x
      --> ⊢ |JJ 0 1 (k + 1) / V0 0 * √(2 / π)| ≤ 1 ∧ |JJ 0 1 (k + 1) / V0 0 * (√(2 / π) * I (k + 1)) - c (k + 1) * (1 / x) ^ (k + 1) / √(2 * x)| ≤ rexp (-x)
      push_cast at hk
      --> hk : ↑k + 1 + 1 ≤ x
      have k0 : (0:ℝ) ≤ k := Nat.cast_nonneg k
      obtain ⟨i1, i2⟩ := ih (by linarith)
      --> i1 : |JJ 0 1 k / V0 0 * √(2 / π)| ≤ 1
      --> i2 : |JJ 0 1 k / V0 0 * (√(2 / π) * I k) - c k * (1 / x) ^ k / √(2 * x)| ≤ rexp (-x)
      have e : I (k+1) = ((2*k+1)*I k - exp (-x))/(2*x) := by
        have := intervalIntegral.integral_eq_sub_of_hasDerivAt (a := 0) (b := 1) (f := fun w : ℝ => w^(2*k+1)*exp (-(w^2*x)))
          (f' := fun w => (2*k+1)*((w^2)^k*exp (-(w^2*x))) - 2*x*((w^2)^(k+1)*exp (-(w^2*x)))) (fun w _ =>
            ((hasDerivAt_pow (2*k+1) w).fun_mul ((hasDerivAt_pow 2 w).mul_const x).fun_neg.exp).congr_deriv (by simp; ring)) (Continuous.intervalIntegrable (by fun_prop) _ _)
        --> this : ∫ (y : ℝ) in 0..1, (2 * ↑k + 1) * ((y ^ 2) ^ k * rexp (-(y ^ 2 * x))) - 2 * x * ((y ^ 2) ^ (k + 1) * rexp (-(y ^ 2 * x))) = 1 ^ (2 * k + 1) * rexp (-(1 ^ 2 * x)) - 0 ^ (2 * k + 1) * rexp (-(0 ^ 2 * x))
        rw [intervalIntegral.integral_sub (Continuous.intervalIntegrable (by fun_prop) _ _) (Continuous.intervalIntegrable (by fun_prop) _ _)] at this
        --> this : (∫ (x_1 : ℝ) in 0..1, (2 * ↑k + 1) * ((x_1 ^ 2) ^ k * rexp (-(x_1 ^ 2 * x)))) - ∫ (x_1 : ℝ) in 0..1, 2 * x * ((x_1 ^ 2) ^ (k + 1) * rexp (-(x_1 ^ 2 * x))) = …
        simp at this
        --> this : ((2 * ↑k + 1) * ∫ (x_1 : ℝ) in 0..1, (x_1 ^ 2) ^ k * rexp (-(x_1 ^ 2 * x))) - 2 * x * ∫ (x_1 : ℝ) in 0..1, (x_1 ^ 2) ^ (k + 1) * rexp (-(x_1 ^ 2 * x)) = rexp (-x)
        rw [eq_div_iff (by positivity)]; simp only [hI]; /-> ⊢ (∫ (w : ℝ) in 0..1, (w ^ 2) ^ (k + 1) * rexp (-(w ^ 2 * x))) * (2 * x) = ((2 * ↑k + 1) * ∫ (w : ℝ) in 0..1, (w ^ 2) ^ k * rexp (-(w ^ 2 * x))) - rexp (-x) -/ linarith
      obtain ⟨ρ, hρ⟩ : ∃ ρ : ℝ, ρ = (2*k+1)/(2*(k+1)) := ⟨_, rfl⟩
      have ρ1 : |ρ| ≤ 1 := by rw [hρ, abs_of_pos (by positivity), div_le_one (by positivity)]; /-> ⊢ 2 * ↑k + 1 ≤ 2 * (↑k + 1) -/ linarith
      constructor
      --> ⊢ |JJ 0 1 (k + 1) / V0 0 * √(2 / π)| ≤ 1
      · rw [show JJ 0 1 (k+1)/V0 0*√(2/π) = ρ*(JJ 0 1 k/V0 0*√(2/π)) by rw [JJ_one_succ, hρ]; ring, abs_mul]
        --> ⊢ |ρ| * |JJ 0 1 k / V0 0 * √(2 / π)| ≤ 1
        exact mul_le_one₀ ρ1 (abs_nonneg _) i1
      --> ⊢ |JJ 0 1 (k + 1) / V0 0 * (√(2 / π) * I (k + 1)) - c (k + 1) * (1 / x) ^ (k + 1) / √(2 * x)| ≤ rexp (-x)
      · have : JJ 0 1 (k+1)/V0 0*(√(2/π)*I (k+1)) - c (k+1)*(1/x)^(k+1)/√(2*x) =
            ρ*(((2*k+1)*(JJ 0 1 k/V0 0*(√(2/π)*I k) - c k*(1/x)^k/√(2*x)) - exp (-x)*(JJ 0 1 k/V0 0*√(2/π)))/(2*x)) := by
          rw [JJ_one_succ, hρ, e, c1, pow_succ _ k]; field_simp; /-> ⊢ JJ 0 1 k * √(2 / π) * ((2 * ↑k + 1) * I k - rexp (-x)) * 4 * √(2 * x) - 2 ^ 2 * (2 * ↑k + 1) * V0 0 * c k * (1 / x) ^ k = 4 * ((2 * ↑k + 1) * (JJ 0 1 k * √(2 / π) * I k * √(2 * x) - V0 0 * c k * (1 / x) ^ k) - JJ 0 1 k * √(2 / π) * rexp (-x) * √(2 * x)) -/ ring
        rw [this, abs_mul]
        --> ⊢ |ρ| * |((2 * ↑k + 1) * (JJ 0 1 k / V0 0 * (√(2 / π) * I k) - c k * (1 / x) ^ k / √(2 * x)) - rexp (-x) * (JJ 0 1 k / V0 0 * √(2 / π))) / (2 * x)| ≤ rexp (-x)
        refine (mul_le_of_le_one_left (abs_nonneg _) ρ1).trans ?_
        --> ⊢ … ≤ rexp (-x)
        rw [abs_div, abs_of_pos (by positivity : 0 < 2*x), div_le_iff₀ (by positivity)]
        --> ⊢ |… - …| ≤ rexp (-x) * (2 * x)
        refine (abs_sub _ _).trans ?_
        --> ⊢ |…| + |…| ≤ rexp (-x) * (2 * x)
        rw [abs_mul, abs_mul (exp _), abs_exp, abs_of_pos (by positivity : (0:ℝ) < 2*k+1)]
        --> ⊢ (2 * ↑k + 1) * |JJ 0 1 k / V0 0 * (√(2 / π) * I k) - c k * (1 / x) ^ k / √(2 * x)| + rexp (-x) * |JJ 0 1 k / V0 0 * √(2 / π)| ≤ rexp (-x) * (2 * x)
        calc _ ≤ (2*k+1)*exp (-x) + exp (-x)*1 := by gcongr
          _ ≤ _ := by nlinarith only [exp_pos (-x), hk]
  exact (h2 k hk).2

lemma Vx_large {d K : ℝ} (hK : exp (d^2/2) ≤ K) {c : ℕ → ℝ} (c0 : c 0 = 1) (c1 : ∀ n : ℕ, c (n+1) = c n*((2*n+1)^2/(4*(n+1)))) {x : ℝ} (hx : 0 < x) {n : ℕ} (hn : n+1 ≤ x)
    (hρ : ∀ k ∈ range n, |He d (2*k)/He 0 (2*k)| ≤ K) :
    |Vx d x - (∑ k ∈ range n, He d (2*k)/He 0 (2*k)*(c k*(1/x)^k))/√(2*x)| ≤ K*(n.factorial/x^n)*V0 0 + n*(K*exp (-x)) := by
  have K0 := (exp_pos _).le.trans hK
  --> K0 : 0 ≤ K
  let I : ℕ → ℝ := fun k => ∫ w in (0:ℝ)..1, (w^2)^k*exp (-(w^2*x))
  have e0 : Vx d x = ∫ a, exp (-(d^2/2)*(2*a/(1-2*a)))*exp (-(2*a*x)) ∂mu 0 := by
    rw [Vx, mu_eq d (by fun_prop), mu_eq 0 (by fun_prop)]; congr 1; ext v
    --> v : ℝ
    --> ⊢ gw d v / (1 + v ^ 2) * rexp (-(2 * av v * x)) = gw 0 v / (1 + v ^ 2) * (rexp (-(d ^ 2 / 2) * (2 * av v / (1 - 2 * av v))) * rexp (-(2 * av v * x)))
    rw [show 1-2*av v = 1/(1+v^2) by unfold av; field_simp; ring, show 2*av v/(1/(1+v^2)) = v^2 by unfold av; field_simp, gw_zero, gw]; /-> ⊢ √(2 / π) * rexp (-(d ^ 2 / 2) * v ^ 2) / (1 + v ^ 2) * rexp (-(2 * av v * x)) = √(2 / π) / (1 + v ^ 2) * (rexp (-(d ^ 2 / 2) * v ^ 2) * rexp (-(2 * av v * x))) -/ ring
  have i0 : Integrable (fun a => exp (-(d^2/2)*(2*a/(1-2*a)))*exp (-(2*a*x))) (mu 0) :=
    Integrable.bdd_mul (c := 1) (by mint) (Measurable.aestronglyMeasurable (by fun_prop)) (mu_all fun a h0 h1 => by
      --> a : ℝ;  h0 : 0 ≤ a;  h1 : a ≤ 1 / 2  ⊢ ‖rexp (-(d ^ 2 / 2) * (2 * a / (1 - 2 * a)))‖ ≤ 1
      have : 0 ≤ 1-2*a := by linarith
      rw [norm_of_nonneg (exp_pos _).le, exp_le_one_iff, neg_mul, neg_nonpos]; /-> ⊢ 0 ≤ d ^ 2 / 2 * (2 * a / (1 - 2 * a)) -/ positivity)
  have h1 : |Vx d x - ∑ k ∈ range n, He d (2*k)/He 0 (2*k)*(JJ 0 1 k/V0 0*(√(2/π)*I k))| ≤ K*(n.factorial/x^n)*V0 0 := by
    have e := fun k => root_subst (g := fun s => s^k*exp (-(s*x))) (by fun_prop) fun w => by positivity
    --> e : ∀ (k : ℕ), ∫ (a : ℝ), √(1 - 2 * a) * ((2 * a) ^ k * rexp (-(2 * a * x))) ∂mu 0 = √(2 / π) * ∫ (w : ℝ) in 0..1, (w ^ 2) ^ k * rexp (-(w ^ 2 * x))
    simp only [I, ← e, ← integral_const_mul]
    --> ⊢ |Vx d x - ∑ x_1 ∈ range n, ∫ (a : ℝ), He d (2 * x_1) / He 0 (2 * x_1) * (JJ 0 1 x_1 / V0 0 * (√(1 - 2 * a) * ((2 * a) ^ x_1 * rexp (-(2 * a * x))))) ∂mu 0| ≤ K * (↑n.factorial / x ^ n) * V0 0
    rw [e0, ← integral_finsetSum _ fun k _ => by mint, ← integral_sub i0 (integrable_finsetSum _ fun k _ => by mint)]
    --> ⊢ |∫ (a : ℝ), rexp (-(d ^ 2 / 2) * (2 * a / (1 - 2 * a))) * rexp (-(2 * a * x)) - ∑ i ∈ range n, He d (2 * i) / He 0 (2 * i) * (JJ 0 1 i / V0 0 * (√(1 - 2 * a) * ((2 * a) ^ i * rexp (-(2 * a * x))))) ∂mu 0| ≤ K * (↑n.factorial / x ^ n) * V0 0
    refine mu_abs fun a h0 h1 => ?_
    --> a : ℝ;  h0 : 0 ≤ a;  h1 : a ≤ 1 / 2  ⊢ |…| ≤ K * (↑n.factorial / x ^ n)
    calc _ = |(exp (-(d^2/2)*(2*a/(1-2*a))) - √(1-2*a)/V0 0*∑ k ∈ range n, He d (2*k)/He 0 (2*k)*((2*a)^k*JJ 0 1 k))*exp (-(2*a*x))| := by
          rw [sub_mul, mul_sum, sum_mul]; congr 2; /-> ⊢ … = ∑ i ∈ range n, √(1 - 2 * a) / V0 0 * (He d (2 * i) / He 0 (2 * i) * ((2 * a) ^ i * JJ 0 1 i)) * rexp (-(2 * a * x)) -/ exact sum_congr rfl fun k _ => by ring
      _ ≤ K*(2*a)^n*exp (-(2*a*x)) := by rw [abs_mul, abs_exp]; gcongr ?_*_; /-> ⊢ |… - …| ≤ K * (2 * a) ^ n -/ exact damped_series hK (by linarith) (by linarith) n
      _ ≤ _ := by
        have := pow_div_factorial_le_exp (2*a*x) (by positivity) n
        --> this : (2 * a * x) ^ n / ↑n.factorial ≤ rexp (2 * a * x)
        rw [div_le_iff₀ (by positivity), mul_pow] at this
        --> this : (2 * a) ^ n * x ^ n ≤ rexp (2 * a * x) * ↑n.factorial
        rw [mul_assoc K]; refine mul_le_mul_of_nonneg_left ?_ K0
        --> ⊢ (2 * a) ^ n * rexp (-(2 * a * x)) ≤ ↑n.factorial / x ^ n
        rw [exp_neg, ← div_eq_mul_inv, div_le_div_iff₀ (by positivity) (by positivity)]; /-> ⊢ (2 * a) ^ n * x ^ n ≤ ↑n.factorial * rexp (2 * a * x) -/ linarith
  refine (abs_sub_le _ _ _).trans (add_le_add h1 ?_)
  --> ⊢ |∑ k ∈ range n, He d (2 * k) / He 0 (2 * k) * (JJ 0 1 k / V0 0 * (√(2 / π) * I k)) - …| ≤ ↑n * (K * rexp (-x))
  rw [sum_div, ← sum_sub_distrib]
  --> ⊢ |∑ x_1 ∈ range n, (He d (2 * x_1) / He 0 (2 * x_1) * (JJ 0 1 x_1 / V0 0 * (√(2 / π) * I x_1)) - He d (2 * x_1) / He 0 (2 * x_1) * (c x_1 * (1 / x) ^ x_1) / √(2 * x))| ≤ ↑n * (K * rexp (-x))
  refine (abs_sum_le_sum_abs _ _).trans ((sum_le_sum (g := fun _ => K*exp (-x)) fun k hk => ?_).trans (by simp))
  --> k : ℕ;  hk : k ∈ range n
  --> ⊢ |He d (2 * k) / He 0 (2 * k) * (JJ 0 1 k / V0 0 * (√(2 / π) * I k)) - He d (2 * k) / He 0 (2 * k) * (c k * (1 / x) ^ k) / √(2 * x)| ≤ K * rexp (-x)
  rw [mul_div_assoc (He d _/_), ← mul_sub, abs_mul]
  --> ⊢ |He d (2 * k) / He 0 (2 * k)| * |JJ 0 1 k / V0 0 * (√(2 / π) * I k) - c k * (1 / x) ^ k / √(2 * x)| ≤ K * rexp (-x)
  exact mul_le_mul (hρ k hk) (asymptotic_term (I := I) c0 c1 hx (fun _ => rfl) k (le_trans (by gcongr; exact (mem_range.1 hk).le) hn)) (abs_nonneg _) K0

def hh (d σ : ℝ) : ℝ := ∫ a, 1/(σ+2*a)^2 ∂mu d

lemma hh_approx {d σ ε : ℝ} (hσ : 0 < σ) {M : ℕ} {W x V e : ℕ → ℝ} (h : ∀ z, σ ≤ z → z ≤ σ+1 → |1/z^2 - ∑ j ∈ range M, W j*exp (-(z*x j))| ≤ ε)
    (hV : ∀ j ∈ range M, |Vx d (x j) - V j| ≤ e j) : |hh d σ - ∑ j ∈ range M, W j*V j*exp (-(σ*x j))| ≤ ε*V0 d + ∑ j ∈ range M, |W j| * e j*exp (-(σ*x j)) := by
  refine (abs_sub_le _ (∑ j ∈ range M, W j*Vx d (x j)*exp (-(σ*x j))) _).trans (add_le_add ?_ ?_)
  --> ⊢ |hh d σ - ∑ j ∈ range M, W j * Vx d (x j) * rexp (-(σ * x j))| ≤ ε * V0 d
  · simp only [Vx, hh, ← integral_const_mul, ← integral_mul_const]
    --> ⊢ |∫ (a : ℝ), 1 / (σ + 2 * a) ^ 2 ∂mu d - ∑ x_1 ∈ range M, ∫ (a : ℝ), W x_1 * rexp (-(2 * a * x x_1)) * rexp (-(σ * x x_1)) ∂mu d| ≤ ε * V0 d
    rw [← integral_finsetSum _ fun k _ => by mint, ← integral_sub (by mint) (integrable_finsetSum _ fun k _ => by mint)]
    --> ⊢ |∫ (a : ℝ), 1 / (σ + 2 * a) ^ 2 - ∑ i ∈ range M, W i * rexp (-(2 * a * x i)) * rexp (-(σ * x i)) ∂mu d| ≤ ε * V0 d
    refine mu_abs fun a h0 h1 => le_trans (le_of_eq ?_) (h (σ+2*a) (by linarith) (by linarith))
    --> a : ℝ;  h0 : 0 ≤ a;  h1 : a ≤ 1 / 2
    --> ⊢ |…| = |1 / (σ + 2 * a) ^ 2 - ∑ j ∈ range M, W j * rexp (-((σ + 2 * a) * x j))|
    congr 2; /-> ⊢ ∑ i ∈ range M, W i * rexp (-(2 * a * x i)) * rexp (-(σ * x i)) = ∑ j ∈ range M, W j * rexp (-((σ + 2 * a) * x j)) -/ exact sum_congr rfl fun j _ => by rw [mul_assoc, ← exp_add]; congr 2; /-> j : ℕ;  x✝ : j ∈ range M  ⊢ -(2 * a * x j) + -(σ * x j) = -((σ + 2 * a) * x j) -/ ring
  --> ⊢ |∑ j ∈ range M, W j * Vx d (x j) * rexp (-(σ * x j)) - …| ≤ …
  · rw [← sum_sub_distrib]
    --> ⊢ |∑ x_1 ∈ range M, (W x_1 * Vx d (x x_1) * rexp (-(σ * x x_1)) - W x_1 * V x_1 * rexp (-(σ * x x_1)))| ≤ …
    refine (abs_sum_le_sum_abs _ _).trans (sum_le_sum fun j hj => ?_)
    --> j : ℕ;  hj : j ∈ range M
    --> ⊢ |W j * Vx d (x j) * rexp (-(σ * x j)) - W j * V j * rexp (-(σ * x j))| ≤ |W j| * e j * rexp (-(σ * x j))
    rw [← sub_mul, ← mul_sub, abs_mul, abs_mul, abs_exp]; gcongr; /-> ⊢ |Vx d (x j) - V j| ≤ e j -/ exact hV j hj

end Trion
end

/-! From the numerical facts to the bounds, for widths in a geometric series. -/
noncomputable section
namespace Numerics
open MeasureTheory Finset Real
open Trion (JJ mu Vee Qf SC Hk FG hh)
attribute [local irreducible] sep alpha isBound lower upper trialE floorE

lemma ch_pos (x : ℝ) : 0 < ch x := by unfold ch; /-> ⊢ 0 < (rexp (x / 2) + 1 / rexp (x / 2)) / 2 -/ positivity
lemma ch_neg (x : ℝ) : ch (-x) = ch x := by simp [ch, neg_div, exp_neg, add_comm]
lemma th_neg (x : ℝ) : th (-x) = -th x := by unfold th; rw [exp_neg]; field_simp; /-> ⊢ (1 - rexp x) * (rexp x + 1) = -((1 + rexp x) * (rexp x - 1)) -/ ring
lemma th_zero : th 0 = 0 := by simp [th]
lemma th_lt (x : ℝ) : th x < 1 := (div_lt_one (by positivity)).2 (by linarith)
lemma th_mono : StrictMono th := fun x y h => by
  --> ⊢ th x < th y
  unfold th; rw [div_lt_div_iff₀ (by positivity) (by positivity)]; /-> ⊢ (rexp x - 1) * (rexp y + 1) < (rexp y - 1) * (rexp x + 1) -/ linarith [exp_lt_exp.2 h]
lemma th_pos {x : ℝ} (h : 0 < x) : 0 < th x := th_zero ▸ th_mono h
lemma th_abs {x y : ℝ} (h1 : -y ≤ x) (h2 : x ≤ y) : |th x| ≤ th y := abs_le.2 ⟨th_neg y ▸ th_mono.monotone h1, th_mono.monotone h2⟩
lemma th_mem (x : ℝ) : th x^2 ∈ Set.Ico (0:ℝ) 1 := ⟨sq_nonneg _, by nlinarith [th_lt x, th_neg x ▸ th_lt (-x)]⟩
lemma th_mul (u v : ℝ) : 1+th u*th v = ch (u+v)/(ch u*ch v) := by
  have e : ∀ x, exp x = exp (x/2)^2 := fun x => by rw [sq, ← exp_add, add_halves]
  unfold th ch; rw [e u, e v, add_div u, exp_add]; field_simp; /-> ⊢ (rexp (u / 2) ^ 2 + 1) * (rexp (v / 2) ^ 2 + 1) + (rexp (u / 2) ^ 2 - 1) * (rexp (v / 2) ^ 2 - 1) = 2 * (rexp (u / 2) ^ 2 * rexp (v / 2) ^ 2 + 1) -/ ring
lemma th_add (u v : ℝ) : th (u+v) = (th u+th v)/(1+th u*th v) := by
  rw [eq_div_iff (by rw [th_mul]; unfold ch; positivity)]; unfold th; rw [exp_add]; field_simp; /-> ⊢ (rexp u * rexp v - 1) * ((rexp u + 1) * (rexp v + 1) + (rexp u - 1) * (rexp v - 1)) = (rexp u * rexp v + 1) * ((rexp u - 1) * (rexp v + 1) + (rexp u + 1) * (rexp v - 1)) -/ ring
lemma th_factor (u v : ℝ) : (th u^2-th v^2)/(1-th v^2*th u^2) = th (u-v)*th (u+v) := by
  rw [sub_eq_add_neg u, th_add, th_add, th_neg, div_mul_div_comm]; /-> ⊢ … = (th u + -th v) * (th u + th v) / ((1 + th u * -th v) * (1 + th u * th v)) -/ congr 1 <;> ring
lemma th_cauchy (u v : ℝ) : 1/(1-th v^2*th u^2) = ch u/2*(1/ch (u+v)+1/ch (u+ -v))*ch v := by
  have a := th_mul u v; have b := th_mul u (-v)
  --> a : 1 + th u * th v = ch (u + v) / (ch u * ch v)
  --> b : 1 + th u * th (-v) = ch (u + -v) / (ch u * ch (-v))
  have := ch_pos u; have := ch_pos v; have := ch_pos (u+v); have := ch_pos (u+ -v)
  --> this✝² : 0 < ch u;  this✝¹ : 0 < ch v;  this✝ : 0 < ch (u + v);  this : 0 < ch (u + -v)
  rw [th_neg, ch_neg] at b
  --> b : 1 + th u * -th v = ch (u + -v) / (ch u * ch v)
  rw [show 1/(1-th v^2*th u^2) = ((1+th u*th v)+(1+th u* -th v))/2/((1+th u*th v)*(1+th u* -th v)) by congr 1 <;> ring, a, b]
  --> ⊢ (ch (u + v) / (ch u * ch v) + ch (u + -v) / (ch u * ch v)) / 2 / (ch (u + v) / (ch u * ch v) * (ch (u + -v) / (ch u * ch v))) = …
  field_simp; /-> ⊢ ch (u + v) + ch (u + -v) = ch (u + -v) + ch (u + v) -/ ring

def eh (u v : ℝ) : ℝ := (1+exp u)^2*(hh sep (exp u+exp v)*(1+exp v)^2)

lemma Hk_geo (E u v : ℝ) : Hk sep 1 E (th u) (th (-v)) = √π/8*(ch u*√(ch u))*(1/ch (u+v)*√(1/ch (u+v))*(ch v*√(ch v)))
    - E/2*ch u^2*((1/ch (u+v))^2*ch v^2) - (eh u (-v) + eh (-u) v)/8 := by
  have k : ∀ u v, Trion.att sep 1 (1-th u*th v) (1-th u*th v+(1-th u)*(1-th v)/2) = eh u v/4 := fun u v => by
    --> ⊢ Trion.att sep 1 (1 - th u * th v) (1 - th u * th v + (1 - th u) * (1 - th v) / 2) = eh u v / 4
    have e : 1-th u*th v = 2*(exp u+exp v)/((1+exp u)*(1+exp v)) := by unfold th; field_simp; /-> ⊢ ((rexp u + 1) * (rexp v + 1) - (rexp u - 1) * (rexp v - 1)) * (1 + rexp u) * (1 + rexp v) = (rexp u + 1) * (rexp v + 1) * 2 * (rexp u + rexp v) -/ ring
    have e' : (1-th u)*(1-th v)/2 = 2/((1+exp u)*(1+exp v)) := by unfold th; field_simp; /-> ⊢ (rexp u + 1 - (rexp u - 1)) * (rexp v + 1 - (rexp v - 1)) * (1 + rexp u) * (1 + rexp v) = (rexp u + 1) * (rexp v + 1) * 2 ^ 2 -/ ring
    rw [e, e', Trion.att, ← Trion.attraction_eq sep (by positivity) (by positivity), eh, hh, ← integral_mul_const, ← integral_const_mul, ← integral_div]
    --> ⊢ ∫ (a : ℝ), (1 / (2 * (rexp u + rexp v) / ((1 + rexp u) * (1 + rexp v)) + 2 * (2 * (rexp u + rexp v) / ((1 + rexp u) * (1 + rexp v)) + 2 / ((1 + rexp u) * (1 + rexp v)) - 2 * (rexp u + rexp v) / ((1 + rexp u) * (1 + rexp v))) * a)) ^ (1 + 1) ∂mu sep = ∫ (a : ℝ), (1 + rexp u) ^ 2 * (1 / (rexp u + rexp v + 2 * a) ^ 2 * (1 + rexp v) ^ 2) / 4 ∂mu sep
    refine Trion.mu_congr fun a h0 _ => ?_
    --> a : ℝ;  h0 : 0 ≤ a;  x✝ : a ≤ 1 / 2
    --> ⊢ (1 / (2 * (rexp u + rexp v) / ((1 + rexp u) * (1 + rexp v)) + 2 * (2 * (rexp u + rexp v) / ((1 + rexp u) * (1 + rexp v)) + 2 / ((1 + rexp u) * (1 + rexp v)) - 2 * (rexp u + rexp v) / ((1 + rexp u) * (1 + rexp v))) * a)) ^ (1 + 1) = (1 + rexp u) ^ 2 * (1 / (rexp u + rexp v + 2 * a) ^ 2 * (1 + rexp v) ^ 2) / 4
    simp only [add_sub_cancel_left, Nat.reduceAdd]; field_simp; /-> ⊢ 4 = 2 ^ 2 -/ ring
  have k2 := k (-u) v
  --> k2 : Trion.att sep 1 (1 - th (-u) * th v) (1 - th (-u) * th v + (1 - th (-u)) * (1 - th v) / 2) = eh (-u) v / 4
  rw [Hk, k, show Trion.att sep 1 (1-th u*th (-v)) (1-th u*th (-v)+(1+th u)*(1+th (-v))/2) = eh (-u) v/4 by rw [← k2, th_neg, th_neg]; /-> ⊢ Trion.att sep 1 (1 - th u * -th v) (1 - th u * -th v + (1 + th u) * (1 + -th v) / 2) = Trion.att sep 1 (1 - -th u * th v) (1 - -th u * th v + (1 - -th u) * (1 - th v) / 2) -/ congr 1 <;> ring,
    th_neg, mul_neg, sub_neg_eq_add, th_mul]
  --> ⊢ (JJ 0 (ch (u + v) / (ch u * ch v) / 2) 1 / 2 ^ (1 + 1) - E / (ch (u + v) / (ch u * ch v)) ^ (1 + 1) - eh u (-v) / 4 - eh (-u) v / 4) / 2 = …
  have a0 := ch_pos u; have b0 := ch_pos v; have c0 := ch_pos (u+v)
  --> a0 : 0 < ch u;  b0 : 0 < ch v;  c0 : 0 < ch (u + v)
  generalize ch u = a, ch v = b, ch (u+v) = c at *
  --> a b c : ℝ;  a0 : 0 < a;  b0 : 0 < b;  c0 : 0 < c
  --> ⊢ (JJ 0 (c / (a * b) / 2) 1 / 2 ^ (1 + 1) - E / (c / (a * b)) ^ (1 + 1) - eh u (-v) / 4 - eh (-u) v / 4) / 2 = √π / 8 * (a * √a) * (1 / c * √(1 / c) * (b * √b)) - E / 2 * a ^ 2 * ((1 / c) ^ 2 * b ^ 2) - (eh u (-v) + eh (-u) v) / 8
  rw [Trion.JJ_succ le_rfl (by positivity) 0, Trion.JJ_flat (by positivity), sqrt_div' _ two_pos.le, sqrt_div' _ two_pos.le, sqrt_div c0.le, sqrt_mul a0.le]
  --> ⊢ (((2 * (↑0 + 1) - 1 - 0 ^ 2 * (c / (a * b) / 2)) * (√π / √2 / (√c / (√a * √b) / √2)) + if 0 = 0 then 0 else 0 ^ 2 * (√π / √2 / (√c / (√a * √b) / √2))) / (2 * (↑0 + 1) * (c / (a * b) / 2)) / 2 ^ (1 + 1) - E / (c / (a * b)) ^ (1 + 1) - eh u (-v) / 4 - eh (-u) v / 4) / 2 = …
  simp; field_simp; /-> ⊢ (a * b * ((2 - 1) * √π * √a * √b * c - 2 ^ 2 * √c * a * b * E) * 4 - 2 ^ 2 * √c * c ^ 2 * eh u (-v) - 2 ^ 2 * √c * c ^ 2 * eh (-u) v) * 8 = 2 ^ 2 * 4 * (a * b * (2 * √π * √a * √b * c - √c * a * b * E * 8) - 2 * √c * c ^ 2 * (eh u (-v) + eh (-u) v)) -/ ring

def uu (k : ℕ) : ℝ := (k+1/2)*hs
lemma N2_eq : N2 = N+N := by unfold N N2; /-> ⊢ rad * (rad * (2 * nb)) = rad * (rad * nb) + rad * (rad * nb) -/ ring
lemma pos_up (l : ℕ) : pos (N+l) = uu l ∧ fold (N+l) = l := ⟨by simp [pos, uu], by simp [fold]⟩
lemma pos_down {l : ℕ} (h : l ∈ range N) : pos (N-1-l) = -uu l ∧ fold (N-1-l) = l := by
  rw [mem_range] at h
  --> h : l < N
  refine ⟨?_, by unfold fold; /-> ⊢ (if N ≤ N - 1 - l then N - 1 - l - N else N - 1 - (N - 1 - l)) = l -/ split_ifs <;> omega⟩
  --> ⊢ pos (N - 1 - l) = -uu l
  rw [pos, uu, Nat.cast_sub (by omega), Nat.cast_sub (by omega)]; push_cast; /-> ⊢ (↑N - 1 - ↑l - ↑N + 1 / 2) * hs = -((↑l + 1 / 2) * hs) -/ ring

lemma sum_fold (f : ℕ → ℝ) : ∑ L ∈ range N2, f L = ∑ l ∈ range N, (f (N+l) + f (N-1-l)) := by
  rw [N2_eq, sum_range_add, sum_add_distrib, sum_range_reflect, add_comm]

lemma sech_eq (k L : ℕ) : sech (k+L) = 1/ch (uu k+pos L) := by unfold sech uu pos; congr 2; push_cast; /-> ⊢ (↑k + ↑L - ↑N + 1) * hs = (↑k + 1 / 2) * hs + (↑L - ↑N + 1 / 2) * hs -/ ring

lemma pair_prod (f : ℕ → ℝ) {n k : ℕ} (h : k < n) :
    ∏ l ∈ range n, f ((k-l)+(l-k))*f (k+l+1) = (∏ m ∈ range (n+k+1), f m)*∏ m ∈ range (n-1-k), f (m+1) := by
  obtain ⟨j, rfl⟩ := Nat.exists_eq_add_of_le (show k+1 ≤ n from h)
  --> j : ℕ;  h : k < k + 1 + j
  --> ⊢ ∏ l ∈ range (k + 1 + j), f (k - l + (l - k)) * f (k + l + 1) = (∏ m ∈ range (k + 1 + j + k + 1), f m) * ∏ m ∈ range (k + 1 + j - 1 - k), f (m + 1)
  rw [prod_mul_distrib, prod_range_add, show k+1+j+k+1 = (k+1)+(k+1+j) by omega, prod_range_add f, show k+1+j-1-k = j by omega, mul_right_comm, ← prod_range_reflect f (k+1)]
  --> ⊢ ((∏ x ∈ range (k + 1), f (k - x + (x - k))) * ∏ x ∈ range (k + 1 + j), f (k + x + 1)) * ∏ x ∈ range j, f (k - (k + 1 + x) + (k + 1 + x - k)) = ((∏ j ∈ range (k + 1), f (k + 1 - 1 - j)) * ∏ x ∈ range (k + 1 + j), f (k + 1 + x)) * ∏ m ∈ range j, f (m + 1)
  refine congrArg₂ _ (congrArg₂ _ ?_ ?_) ?_ <;> refine prod_congr rfl fun l hl => congrArg f ?_ <;> rw [mem_range] at hl <;> omega

lemma running_eq (kind n : ℕ) : running kind n = ∏ m ∈ range n, th ((m+1-kind/2)*hs) := by
  induction n with
  --> ⊢ running kind 0 = ∏ m ∈ range 0, th ((↑m + 1 - ↑kind / 2) * hs)
  | zero => rw [running]; /-> ⊢ (if 0 = 0 then 1 else running kind (0 - 1) * th ((↑0 - ↑kind / 2) * hs)) = … -/ simp
  --> ih : running kind n = ∏ m ∈ range n, th ((↑m + 1 - ↑kind / 2) * hs)
  --> ⊢ running kind (n + 1) = ∏ m ∈ range (n + 1), th ((↑m + 1 - ↑kind / 2) * hs)
  | succ n ih => rw [running, prod_range_succ]; /-> ⊢ (if n + 1 = 0 then 1 else running kind (n + 1 - 1) * th ((↑(n + 1) - ↑kind / 2) * hs)) = (∏ x ∈ range n, th ((↑x + 1 - ↑kind / 2) * hs)) * th ((↑n + 1 - ↑kind / 2) * hs) -/ simp [ih]

lemma envelope_eq (n : ℕ) : envelope n = ∑ i ∈ range n, blaschke i := by
  induction n with
  --> ⊢ envelope 0 = ∑ i ∈ range 0, blaschke i
  | zero => rw [envelope]; /-> ⊢ (if 0 = 0 then 0 else envelope (0 - 1) + blaschke (0 - 1)) = ∑ i ∈ range 0, blaschke i -/ simp
  --> ih : envelope n = ∑ i ∈ range n, blaschke i  ⊢ envelope (n + 1) = ∑ i ∈ range (n + 1), blaschke i
  | succ n ih => rw [envelope, sum_range_succ]; /-> ⊢ (if n + 1 = 0 then 0 else envelope (n + 1 - 1) + blaschke (n + 1 - 1)) = ∑ x ∈ range n, blaschke x + blaschke n -/ simp [ih]

lemma beta_eq (h0 : 0 < hs) {k : ℕ} (hk : k ∈ range N) : beta k = Trion.bet N (node ·^2) k := by
  have p := pair_prod (fun m => if m = 0 then 1 else th (m*hs)) (mem_range.1 hk)
  --> p : (∏ l ∈ range N, (if k - l + (l - k) = 0 then 1 else th (↑(k - l + (l - k)) * hs)) * if k + l + 1 = 0 then 1 else th (↑(k + l + 1) * hs)) = (∏ m ∈ range (N + k + 1), if m = 0 then 1 else th (↑m * hs)) * ∏ m ∈ range (N - 1 - k), if m + 1 = 0 then 1 else th (↑(m + 1) * hs)
  have s : ∏ l ∈ range N, (if k < l then -1 else 1 : ℝ) = (-1)^(N-1-k) := by
    rw [← prod_filter, prod_const, show {l ∈ range N | k < l} = Ioo k N by ext; simp; omega, Nat.card_Ioo]; congr 1; /-> ⊢ N - k - 1 = N - 1 - k -/ omega
  replace p := p.trans (show _ = running 0 (N+k)*running 0 (N-1-k) by rw [prod_range_succ']; /-> ⊢ (((∏ k ∈ range (N + k), if k + 1 = 0 then 1 else th (↑(k + 1) * hs)) * if 0 = 0 then 1 else th (↑0 * hs)) * …) = … -/ simp [running_eq])
  --> p : … = running 0 (N + k) * running 0 (N - 1 - k)
  have t0 : 0 < th ((2*k+1)*hs) := th_pos (by positivity)
  rw [beta, ← p, ← s, ← prod_mul_distrib, ← mul_prod_erase _ _ hk, Trion.bet, ← mul_prod_erase _ _ hk,
    prod_congr rfl (g := fun l => (node k^2-node l^2)/(1-node l^2*node k^2)), prod_div_distrib]
  · simp only [lt_irrefl, if_false, Nat.sub_self, add_zero, if_true, Nat.add_one_ne_zero, one_mul]
    --> ⊢ (1 - (node k ^ 2) ^ 2) * th ((2 * ↑k + 1) * hs) / (th (↑(k + k + 1) * hs) * ((∏ x ∈ (range N).erase k, (node k ^ 2 - node x ^ 2)) / ∏ x ∈ (range N).erase k, (1 - node x ^ 2 * node k ^ 2))) = ((1 - node k ^ 2 * node k ^ 2) * ∏ x ∈ (range N).erase k, (1 - node x ^ 2 * node k ^ 2)) / ∏ x ∈ (range N).erase k, (node k ^ 2 - node x ^ 2)
    rw [show ((k+k+1 : ℕ) : ℝ) = 2*k+1 by push_cast; ring, mul_comm (th _), mul_div_mul_right _ _ t0.ne', div_div_eq_mul_div, sq (node k^2)]
  --> ⊢ ∀ x ∈ (range N).erase k, (if k < x then -1 else 1) * ((if k - x + (x - k) = 0 then 1 else th (↑(k - x + (x - k)) * hs)) * if k + x + 1 = 0 then 1 else th (↑(k + x + 1) * hs)) = (node k ^ 2 - node x ^ 2) / (1 - node x ^ 2 * node k ^ 2)
  · intro l hl
    --> l : ℕ;  hl : l ∈ (range N).erase k
    --> ⊢ (if k < l then -1 else 1) * ((if k - l + (l - k) = 0 then 1 else th (↑(k - l + (l - k)) * hs)) * if k + l + 1 = 0 then 1 else th (↑(k + l + 1) * hs)) = (node k ^ 2 - node l ^ 2) / (1 - node l ^ 2 * node k ^ 2)
    have := (mem_erase.1 hl).1
    --> this : l ≠ k
    rw [node, node, th_factor, if_neg (show ¬(k-l+(l-k) = 0) by omega), if_neg (Nat.add_one_ne_zero _), ← mul_assoc]
    --> ⊢ (if k < l then -1 else 1) * th (↑(k - l + (l - k)) * hs) * th (↑(k + l + 1) * hs) = th ((↑k + 1 / 2) * hs - (↑l + 1 / 2) * hs) * th ((↑k + 1 / 2) * hs + (↑l + 1 / 2) * hs)
    congr 1
    --> ⊢ (if k < l then -1 else 1) * th (↑(k - l + (l - k)) * hs) = th ((↑k + 1 / 2) * hs - (↑l + 1 / 2) * hs)
    · split_ifs with h
      --> h : k < l  ⊢ -1 * th (↑(k - l + (l - k)) * hs) = th ((↑k + 1 / 2) * hs - (↑l + 1 / 2) * hs)
      · rw [show k-l+(l-k) = l-k by omega, Nat.cast_sub h.le, neg_one_mul, ← th_neg]; congr 1; /-> ⊢ -((↑l - ↑k) * hs) = (↑k + 1 / 2) * hs - (↑l + 1 / 2) * hs -/ ring
      --> h : ¬k < l  ⊢ 1 * th (↑(k - l + (l - k)) * hs) = th ((↑k + 1 / 2) * hs - (↑l + 1 / 2) * hs)
      · rw [show k-l+(l-k) = k-l by omega, Nat.cast_sub (by omega), one_mul]; congr 1; /-> ⊢ (↑k - ↑l) * hs = (↑k + 1 / 2) * hs - (↑l + 1 / 2) * hs -/ ring
    --> ⊢ th (↑(k + l + 1) * hs) = th ((↑k + 1 / 2) * hs + (↑l + 1 / 2) * hs)
    · congr 1; push_cast; /-> ⊢ (↑k + ↑l + 1) * hs = (↑k + 1 / 2) * hs + (↑l + 1 / 2) * hs -/ ring

lemma blaschke_ge (h0 : 0 < hs) {i : ℕ} (hi : i < N) {u : ℝ} (u0 : i*hs ≤ u) (u1 : u ≤ (i+1)*hs) :
    ∏ k ∈ range N, |th u^2-node k^2|/(1-node k^2*th u^2) ≤ blaschke i := by
  let f : ℕ → ℝ := fun m => th ((m+1/2)*hs)
  have r : ∀ n, running 1 n = ∏ m ∈ range n, f m := fun n => by
    --> n : ℕ  ⊢ running 1 n = ∏ m ∈ range n, f m
    rw [running_eq]; /-> ⊢ ∏ m ∈ range n, th ((↑m + 1 - ↑1 / 2) * hs) = ∏ m ∈ range n, f m -/ exact prod_congr rfl fun m _ => congrArg th (by push_cast; /-> m : ℕ;  x✝ : m ∈ range n  ⊢ (↑m + 1 - 1 / 2) * hs = (↑m + 1 / 2) * hs -/ ring)
  refine le_trans ?_ (le_abs_self _)
  --> ⊢ … ≤ running 1 (N + i + 1) * running 1 (N - i) / running 1 1
  rw [r, r, r, show N-i = N-1-i+1 by omega, prod_range_succ' f (N-1-i), prod_range_one, ← mul_assoc, mul_div_cancel_right₀ _ (th_pos (by positivity)).ne', ← pair_prod f hi]
  --> ⊢ … ≤ ∏ l ∈ range N, f (i - l + (l - i)) * f (i + l + 1)
  have d : ∀ k, 0 < 1-node k^2*th u^2 := fun k => Trion.den_pos (th_mem _) (th_mem _)
  refine prod_le_prod (fun k _ => div_nonneg (abs_nonneg _) (d k).le) fun k _ => ?_
  --> k : ℕ;  x✝ : k ∈ range N
  --> ⊢ |th u ^ 2 - node k ^ 2| / (1 - node k ^ 2 * th u ^ 2) ≤ f (i - k + (k - i)) * f (i + k + 1)
  rw [← abs_of_pos (d k), ← abs_div, node, th_factor, abs_mul]
  --> ⊢ |th (u - (↑k + 1 / 2) * hs)| * |th (u + (↑k + 1 / 2) * hs)| ≤ f (i - k + (k - i)) * f (i + k + 1)
  have a : (i:ℝ) ≤ (i-k+(k-i) : ℕ)+k := by exact_mod_cast (by omega : i ≤ i-k+(k-i)+k)
  have b : (k:ℝ) ≤ (i-k+(k-i) : ℕ)+i := by exact_mod_cast (by omega : k ≤ i-k+(k-i)+i)
  have i0 : 0 ≤ i*hs := by positivity
  have k0 : 0 ≤ k*hs := by positivity
  exact mul_le_mul (th_abs (by linarith [mul_le_mul_of_nonneg_right b h0.le]) (by linarith [mul_le_mul_of_nonneg_right a h0.le]))
    (th_abs (by push_cast; linarith) (by push_cast; linarith)) (abs_nonneg _) (th_pos (by positivity)).le

def ac (kind n : ℕ) : ℝ := ∏ t ∈ range n, up kind t/down kind t

lemma series_eq (kind : ℕ) (y : ℝ) (n : ℕ) : series kind y n = ∑ k ∈ range (24*(16*n)), ratio kind k*(ac kind k*y^k) := by
  have d0 : ∀ t, down kind t ≠ 0 := fun t => by unfold down; /-> t : ℕ  ⊢ (if kind = 0 then 2 * (↑t + 1) ^ 2 else 4 * (↑t + 1)) ≠ 0 -/ split_ifs <;> positivity
  have o : ∀ m, outerFactor kind m = ac kind (24*m)/∏ t ∈ range 24, down kind (24*m+t) := fun m => by
    --> m : ℕ  ⊢ outerFactor kind m = ac kind (24 * m) / ∏ t ∈ range 24, down kind (24 * m + t)
    induction m with
    --> ⊢ outerFactor kind 0 = ac kind (24 * 0) / ∏ t ∈ range 24, down kind (24 * 0 + t)
    | zero => rw [outerFactor, if_pos rfl]; /-> ⊢ 1 / ∏ t ∈ range 24, down kind (24 * 0 + t) = ac kind (24 * 0) / ∏ t ∈ range 24, down kind (24 * 0 + t) -/ rfl
    | succ m ih =>
      --> ih : outerFactor kind m = ac kind (24 * m) / ∏ t ∈ range 24, down kind (24 * m + t)
      --> ⊢ outerFactor kind (m + 1) = ac kind (24 * (m + 1)) / ∏ t ∈ range 24, down kind (24 * (m + 1) + t)
      rw [outerFactor, if_neg (Nat.add_one_ne_zero _), Nat.add_sub_cancel, ih]; congr 1
      --> ⊢ (ac kind (24 * m) / ∏ t ∈ range 24, down kind (24 * m + t)) * ∏ t ∈ range 24, up kind (24 * m + t) = ac kind (24 * (m + 1))
      rw [ac, ac, Nat.mul_succ, prod_range_add, prod_div_distrib (s := range 24)]; /-> ⊢ ((∏ t ∈ range (24 * m), up kind t / down kind t) / …) * … = (∏ x ∈ range (24 * m), up kind x / down kind x) * ((∏ x ∈ range 24, up kind (24 * m + x)) / ∏ x ∈ range 24, down kind (24 * m + x)) -/ ring
  have p : ∀ m, ∀ i ∈ range 24, ac kind (24*m+i) = outerFactor kind m*∏ t ∈ range 24, if t < i then up kind (24*m+t) else down kind (24*m+t) := fun m i hi => by
    --> m i : ℕ;  hi : i ∈ range 24
    --> ⊢ ac kind (24 * m + i) = outerFactor kind m * ∏ t ∈ range 24, if t < i then up kind (24 * m + t) else down kind (24 * m + t)
    rw [o, div_mul_eq_mul_div, mul_div_assoc, ← prod_div_distrib, ac, prod_range_add, ac]; congr 1
    --> ⊢ ∏ x ∈ range i, up kind (24 * m + x) / down kind (24 * m + x) = ∏ x ∈ range 24, (if x < i then up kind (24 * m + x) else down kind (24 * m + x)) / down kind (24 * m + x)
    rw [show range i = {t ∈ range 24 | t < i} by ext; simp at hi ⊢; omega, prod_filter]
    --> ⊢ (∏ a ∈ range 24, if a < i then up kind (24 * m + a) / down kind (24 * m + a) else 1) = …
    exact prod_congr rfl fun t _ => by split_ifs; /-> t : ℕ;  x✝ : t ∈ range 24;  h✝ : t < i  ⊢ up kind (24 * m + t) / down kind (24 * m + t) = up kind (24 * m + t) / down kind (24 * m + t) -/ exacts [rfl, (div_self (d0 _)).symm]
  rw [Trion.sum_blocks, Trion.sum_blocks]
  --> ⊢ series kind y n = ∑ l ∈ range n, ∑ j ∈ range 16, ∑ j_1 ∈ range 24, ratio kind (24 * (16 * l + j) + j_1) * (ac kind (24 * (16 * l + j) + j_1) * y ^ (24 * (16 * l + j) + j_1))
  simp only [series, mul_sum]
  --> ⊢ ∑ x ∈ range n, ∑ x_1 ∈ range 16, ∑ i ∈ range 24, ((y ^ 24) ^ 16) ^ x * ((y ^ 24) ^ x_1 * outerFactor kind (16 * x + x_1) * (innerFactor kind (16 * x + x_1) i * y ^ i)) = …
  exact sum_congr rfl fun a _ => sum_congr rfl fun m _ => sum_congr rfl fun i hi => by rw [p _ i hi, innerFactor]; /-> a : ℕ;  x✝¹ : a ∈ range n;  m : ℕ;  x✝ : m ∈ range 16;  i : ℕ;  hi : i ∈ range 24  ⊢ (long) -/ ring

lemma ratio_eq (hd : 0 ≤ sep) (k : ℕ) : ratio 0 k = JJ sep 1 k/JJ 0 1 k ∧ ratio 1 k = Trion.He sep (2*k)/Trion.He 0 (2*k) := by
  have a := fun w => J_rec (d := layer w) (by unfold layer; positivity) one_pos (Jone w) fun n => by rw [Jone]
  --> a : ∀ (w n : ℕ), Jone w n = JJ (layer w) 1 n
  have b : ∀ w n, hermite w n = Trion.He (layer w) n := fun w n => by
    --> w n : ℕ  ⊢ hermite w n = Trion.He (layer w) n
    induction n using Nat.strong_induction_on with
    | _ n ih =>
      --> ih : ∀ m < n, hermite w m = Trion.He (layer w) m
      rcases n with _ | n <;> rw [hermite, Trion.He]
      --> ih : ∀ m < 0, hermite w m = Trion.He (layer w) m
      --> ⊢ (if 0 = 0 then 1 else layer w * hermite w (0 - 1) - (↑0 - 1) * hermite w (0 - 2)) = 1
      · simp
      --> ih : ∀ m < n + 1, hermite w m = Trion.He (layer w) m
      --> ⊢ (if n + 1 = 0 then 1 else layer w * hermite w (n + 1 - 1) - (↑(n + 1) - 1) * hermite w (n + 1 - 2)) = layer w * Trion.He (layer w) n - ↑n * Trion.He (layer w) (n - 1)
      · rw [ih _ (by omega), ih _ (by omega)]; /-> ⊢ (if n + 1 = 0 then 1 else layer w * Trion.He (layer w) (n + 1 - 1) - (↑(n + 1) - 1) * Trion.He (layer w) (n + 1 - 2)) = … -/ simp
  have p := Trion.JJ_one_pos k
  --> p : 0 < JJ 0 1 k
  have q : Trion.He 0 (2*k) ≠ 0 := by rw [Trion.He_flat, Trion.V0_flat]; /-> ⊢ (-2) ^ k * ↑k.factorial * (JJ 0 1 k / √(π / 2)) ≠ 0 -/ positivity
  by_cases h : sep = 0 <;> simp [ratio, h, a, b, layer, p.ne', q]

lemma products (h : Facts) : (∀ k, wave k = ∑ l ∈ range N2, laplace (k+l)*waveIn l) ∧ (∀ k, attract k = ∑ l ∈ range M, laplace (k+l)*attractIn l) ∧
    (∀ k, repel k = ∑ l ∈ range N2, sechRoot (k+l)*repelIn l) ∧ (∀ k, overlap k = ∑ l ∈ range N2, sechSquare (k+l)*overlapIn l) ∧
    (∀ k, cauchy k = ∑ l ∈ range N2, sech (k+l)*cauchyIn l) := by
  obtain ⟨-, -, -, -, -, -, ⟨r0, D0, id⟩, -⟩ := h
  --> r0 : 0 < rad;  D0 : 0 < toomD
  --> id : ∀ i < rad, ∀ j < rad, ∀ m < nR, ∑ p ∈ range nR, toomU p i * toomU p j * toomW p m = if m = i + j then toomD else 0
  have t := Trion.toom (R := nR) r0 rfl D0 id
  --> t : ∀ (A X : ℕ → ℝ) (n k : ℕ), (∑ p ∈ range nR, toomU p (k % rad) * ∑ l ∈ range n, (∑ m ∈ range nR, toomW p m * A (rad * (k / rad + l) + m)) * ∑ j ∈ range rad, toomU p j * X (rad * l + j)) / toomD = ∑ l ∈ range (rad * n), A (k + l) * X l
  have two : ∀ (A X : ℕ → ℝ) (Y : ℕ → ℕ → ℝ) (n : ℕ), (∀ p k, Y p k = ∑ l ∈ range n, (∑ m ∈ range nR, toomW p m * A (rad*(k+l)+m)) * ∑ j ∈ range rad, toomU p j * X (rad*l+j)) →
      ∀ k, (∑ p ∈ range nR, toomU p (k%rad) * Y p (k/rad))/toomD = ∑ l ∈ range (rad*n), A (k+l)*X l := fun A X Y n h k => by simp only [h]; /-> A X : ℕ → ℝ;  Y : ℕ → ℕ → ℝ;  n : ℕ;  h : ∀ (p k : ℕ), Y p k = ∑ l ∈ range n, (∑ m ∈ range nR, toomW p m * A (rad * (k + l) + m)) * ∑ j ∈ range rad, toomU p j * X (rad * l + j);  k : ℕ  ⊢ (∑ x ∈ range nR, toomU x (k % rad) * ∑ l ∈ range n, (∑ m ∈ range nR, toomW x m * A (rad * (k / rad + l) + m)) * ∑ j ∈ range rad, toomU x j * X (rad * l + j)) / toomD = ∑ l ∈ range (rad * n), A (k + l) * X l -/ exact t A X n k
  exact ⟨two laplace waveIn wave1 _ fun p => t (laplace1 p) (waveIn1 p) _, two laplace attractIn attract1 _ fun p => t (laplace1 p) (attractIn1 p) _,
    two sechRoot repelIn repel1 _ fun p => t (sechRoot1 p) (repelIn1 p) _, two sechSquare overlapIn overlap1 _ fun p => t (sechSquare1 p) (overlapIn1 p) _,
    two sech cauchyIn cauchy1 _ fun p => t (sech1 p) (cauchyIn1 p) _⟩

lemma attract_error (h : Facts) {K : ℕ} (hK : K ∈ range N2) : |∑ L ∈ range N2, hh sep (exp (pos K)+exp (pos L))*waveIn L - attract K| ≤ slop K := by
  obtain ⟨p1, p2, -⟩ := products h
  --> p1 : ∀ (k : ℕ), wave k = ∑ l ∈ range N2, laplace (k + l) * waveIn l
  --> p2 : ∀ (k : ℕ), attract k = ∑ l ∈ range M, laplace (k + l) * attractIn l
  obtain ⟨-, -, -, -, -, ⟨hd, -, -, h0, h1⟩, -, ⟨q1, q2, q3, q4⟩, ser, ⟨len, rat⟩, -⟩ := h
  --> hd : 0 ≤ sep;  h0 : 0 < hs;  h1 : hs ≤ 1;  q1 : tail ≤ M;  q2 : aliasing < 1
  --> q3 : 2 * (zMax * point tail) ≤ ↑order + 1;  q4 : 1 ≤ (zMin * point M - 2) * hs
  --> ser : ∀ j < M, if seriesKind j = 0 then 2 * point j ≤ ↑(24 * (16 * seriesLength j)) + 1 else ↑(24 * (16 * seriesLength j)) + 1 ≤ point j
  --> len : ∀ j < M, seriesLength j ≤ longestSeries
  --> rat : ∀ n < 24 * (16 * longestSeries), |ratio 1 n| ≤ ratioBound
  have v0 := V0_eq hd
  --> v0 : V0 = Trion.V0 sep
  have xp : ∀ j, 0 < point j := fun j => exp_pos _
  have hV : ∀ j ∈ range M, |Trion.Vx sep (point j) - exciton j| ≤ excitonError j := fun j hj => by
    --> j : ℕ;  hj : j ∈ range M  ⊢ |Trion.Vx sep (point j) - exciton j| ≤ excitonError j
    have := ser j (mem_range.1 hj)
    --> this : if seriesKind j = 0 then 2 * point j ≤ ↑(24 * (16 * seriesLength j)) + 1 else ↑(24 * (16 * seriesLength j)) + 1 ≤ point j
    simp only [exciton, excitonError, series_eq, lengthFactorial, v0, flatV0, ← Trion.V0_flat, ratio_eq hd]
    split_ifs at this ⊢
    --> h✝ : seriesKind j = 0;  this : 2 * point j ≤ ↑(24 * (16 * seriesLength j)) + 1
    --> ⊢ |Trion.Vx sep (point j) - Trion.V0 0 * rexp (-point j) * ∑ x ∈ range (24 * (16 * seriesLength j)), JJ sep 1 x / JJ 0 1 x * (ac 0 x * point j ^ x)| ≤ rexp (-point j) * (point j ^ (24 * (16 * seriesLength j)) / ↑(24 * (16 * seriesLength j)).factorial * 2) * Trion.V0 sep
    · exact Trion.Vx_small sep (c := ac 0) (prod_range_zero _) (fun n => by rw [ac, prod_range_succ]; rfl) (xp j) this
    --> h✝ : ¬seriesKind j = 0;  this : ↑(24 * (16 * seriesLength j)) + 1 ≤ point j
    --> ⊢ |Trion.Vx sep (point j) - (∑ x ∈ range (24 * (16 * seriesLength j)), Trion.He sep (2 * x) / Trion.He 0 (2 * x) * (ac 1 x * (1 / point j) ^ x)) / √(2 * point j)| ≤ ratioBound * (↑(24 * (16 * seriesLength j)).factorial / point j ^ (24 * (16 * seriesLength j))) * Trion.V0 0 + ↑(24 * (16 * seriesLength j)) * (ratioBound * rexp (-point j))
    · exact Trion.Vx_large (K := ratioBound) (le_add_of_nonneg_right zero_le_one) (c := ac 1) (prod_range_zero _) (fun n => by rw [ac, prod_range_succ]; rfl) (xp j) this
        fun k hk => (ratio_eq hd k).2 ▸ rat k ((mem_range.1 hk).trans_le (by gcongr; /-> k : ℕ;  hk : k ∈ range (24 * (16 * seriesLength j))  ⊢ seriesLength j ≤ longestSeries -/ exact len j (mem_range.1 hj)))
  have rng : ∀ L ∈ range N2, exp (-(N*hs)) ≤ exp (pos L) ∧ exp (pos L) ≤ exp (N*hs) := fun L hL => by
    --> L : ℕ;  hL : L ∈ range N2  ⊢ rexp (-(↑N * hs)) ≤ rexp (pos L) ∧ rexp (pos L) ≤ rexp (↑N * hs)
    have a : (L:ℝ)+1 ≤ N+N := by rw [mem_range, N2_eq] at hL; /-> hL : L < N + N -/ exact_mod_cast hL
    have b : (0:ℝ) ≤ L := Nat.cast_nonneg L
    simp only [exp_le_exp, pos]; /-> ⊢ -(↑N * hs) ≤ (↑L - ↑N + 1 / 2) * hs ∧ (↑L - ↑N + 1 / 2) * hs ≤ ↑N * hs -/ constructor <;> nlinarith only [a, b, h0]
  have e : attract K = ∑ L ∈ range N2, (∑ j ∈ range M, weight j*exciton j*exp (-((exp (pos K)+exp (pos L))*point j)))*waveIn L := by
    have l : ∀ L j, laplace (L+j) = exp (-(exp (pos L)*point j)) := fun L j => by rw [laplace, pos, point, ← exp_add]; congr 3; push_cast; /-> L j : ℕ  ⊢ (↑L + ↑j - ↑origin - ↑N + 1 / 2) * hs = (↑L - ↑N + 1 / 2) * hs + (↑j - ↑origin) * hs -/ ring
    simp only [p2, attractIn, p1, mul_sum, sum_mul]; rw [sum_comm]
    --> ⊢ ∑ y ∈ range N2, ∑ x ∈ range M, laplace (K + x) * (weight x * exciton x * (laplace (x + y) * waveIn y)) = ∑ x ∈ range N2, ∑ i ∈ range M, weight i * exciton i * rexp (-((rexp (pos K) + rexp (pos x)) * point i)) * waveIn x
    exact sum_congr rfl fun L _ => sum_congr rfl fun j _ => by rw [add_comm j, l, l, add_mul, neg_add, exp_add]; /-> L : ℕ;  x✝¹ : L ∈ range N2;  j : ℕ;  x✝ : j ∈ range M  ⊢ rexp (-(rexp (pos K) * point j)) * (weight j * exciton j * (rexp (-(rexp (pos L) * point j)) * waveIn L)) = weight j * exciton j * (rexp (-(rexp (pos K) * point j)) * rexp (-(rexp (pos L) * point j))) * waveIn L -/ ring
  rw [e, ← sum_sub_distrib, slop, mass, mul_sum]
  --> ⊢ |∑ x ∈ range N2, (hh sep (rexp (pos K) + rexp (pos x)) * waveIn x - (∑ j ∈ range M, weight j * exciton j * rexp (-((rexp (pos K) + rexp (pos x)) * point j))) * waveIn x)| ≤ ∑ i ∈ range N2, ((aliasing / rexp (pos K) ^ 2 + truncation) * V0 + seriesError) * |waveIn i|
  refine (abs_sum_le_sum_abs _ _).trans (sum_le_sum fun L hL => ?_)
  --> L : ℕ;  hL : L ∈ range N2
  --> ⊢ |hh sep (rexp (pos K) + rexp (pos L)) * waveIn L - (∑ j ∈ range M, weight j * exciton j * rexp (-((rexp (pos K) + rexp (pos L)) * point j))) * waveIn L| ≤ … * |waveIn L|
  rw [← sub_mul, abs_mul, v0]
  --> ⊢ |… - ∑ j ∈ range M, …| * |waveIn L| ≤ (… * Trion.V0 sep + seriesError) * |waveIn L|
  refine mul_le_mul_of_nonneg_right ((Trion.hh_approx (by positivity) (fun z z0 z1 => ?_) hV).trans (add_le_add le_rfl (sum_le_sum fun j hj => ?_))) (abs_nonneg _)
  --> z : ℝ;  z0 : rexp (pos K) + rexp (pos L) ≤ z;  z1 : z ≤ rexp (pos K) + rexp (pos L) + 1
  --> ⊢ |1 / z ^ 2 - ∑ j ∈ range M, weight j * rexp (-(z * point j))| ≤ aliasing / rexp (pos K) ^ 2 + truncation
  · refine (Trion.quad (η := aliasing) (o := origin) (x := point) (W := weight) (m := tailMoment) (Z := zMax) (z := z) h0 h1 rfl q2 (fun _ => rfl) (fun j hj => if_neg hj.not_gt) (fun _ => rfl) q1 q3 q4
      (by unfold zMin; positivity) (by unfold zMin; linarith only [z0, (rng K hK).1, (rng L hL).1]) (by unfold zMax; linarith only [z1, (rng K hK).2, (rng L hL).2])).trans (add_le_add ?_ (le_of_eq ?_))
    --> ⊢ aliasing / z ^ 2 ≤ aliasing / rexp (pos K) ^ 2
    · exact div_le_div_of_nonneg_left (by unfold aliasing; positivity) (by positivity) (pow_le_pow_left₀ (exp_pos _).le (by linarith only [z0, exp_pos (pos L)]) _)
    --> ⊢ ∑ n ∈ range order, |∑ j ∈ range tail, weight j * (zMax * point j) ^ n - tailMoment n| / ↑n.factorial + (zMax * point tail) ^ order / ↑order.factorial * 2 * (∑ j ∈ range tail, |weight j| + tailMoment 0) + 2 * (hs * point M ^ 2 * rexp (-(zMin * point M))) = truncation
    · have : ∀ j n, highPower j (n/32)*lowPower j (n%32) = weight j*(zMax*point j)^n := fun j n => by
        --> j n : ℕ  ⊢ highPower j (n / 32) * lowPower j (n % 32) = weight j * (zMax * point j) ^ n
        unfold highPower lowPower; split_ifs with h
        --> h : weight j = 0  ⊢ 0 * 0 = weight j * (zMax * point j) ^ n
        · simp [h]
        --> h : ¬weight j = 0
        --> ⊢ weight j * (zMax * point j) ^ (32 * (n / 32)) * (zMax * point j) ^ (n % 32) = weight j * (zMax * point j) ^ n
        · rw [mul_assoc, ← pow_add, Nat.div_add_mod]
      simp only [truncation, this]
  --> j : ℕ;  hj : j ∈ range M
  --> ⊢ |weight j| * excitonError j * rexp (-((rexp (pos K) + rexp (pos L)) * point j)) ≤ |weight j| * excitonError j
  · have := xp j
    --> this : 0 < point j
    exact mul_le_of_le_one_right (mul_nonneg (abs_nonneg _) ((abs_nonneg _).trans (hV j hj))) (exp_le_one_iff.2 (neg_nonpos.2 (by positivity)))

lemma F_error (h : Facts) {k : ℕ} (hk : k ∈ range N) : |FG sep 1 trialE N coef node (node k) - F k| ≤ errorF k := by
  obtain ⟨-, -, p3, p4, -⟩ := products h
  --> p3 : ∀ (k : ℕ), repel k = ∑ l ∈ range N2, sechRoot (k + l) * repelIn l
  --> p4 : ∀ (k : ℕ), overlap k = ∑ l ∈ range N2, sechSquare (k + l) * overlapIn l
  let G : ℕ → ℝ := fun K => ∑ L ∈ range N2, hh sep (exp (pos K)+exp (pos L))*waveIn L
  have e : FG sep 1 trialE N coef node (node k) = √π/8*(Numerics.cosh k*√(Numerics.cosh k))*repel k - trialE/2*Numerics.cosh k^2*overlap k
      - (lift (N+k)*G (N+k) + lift (N-1-k)*G (N-1-k))/8 := by
    simp only [p3, p4, G, sum_fold, mul_sum, ← sum_add_distrib, sum_div, ← sum_sub_distrib]
    refine sum_congr rfl fun l hl => ?_
    --> l : ℕ;  hl : l ∈ range N  ⊢ (long)
    have n : ∀ k, node k = th (uu k) := fun _ => rfl
    have c : ∀ k, Numerics.cosh k = ch (uu k) := fun _ => rfl
    have := Hk_geo trialE (uu k) (-uu l)
    --> this : Hk sep 1 trialE (th (uu k)) (th (- -uu l)) = √π / 8 * (ch (uu k) * √(ch (uu k))) * (1 / ch (uu k + -uu l) * √(1 / ch (uu k + -uu l)) * (ch (-uu l) * √(ch (-uu l)))) - trialE / 2 * ch (uu k) ^ 2 * ((1 / ch (uu k + -uu l)) ^ 2 * ch (-uu l) ^ 2) - (eh (uu k) (- -uu l) + eh (-uu k) (-uu l)) / 8
    --> ⊢ (long)
    rw [neg_neg] at this
    --> this : Hk sep 1 trialE (th (uu k)) (th (uu l)) = … - (eh (uu k) (uu l) + eh (-uu k) (-uu l)) / 8
    --> ⊢ (long)
    rw [n, n, this, ← th_neg, Hk_geo]
    simp only [sechRoot, sechSquare, repelIn, overlapIn, waveIn, lift, sech_eq, pos_up, pos_down hl, pos_down hk, c, eh, ch_neg]; ring
  have b : ∀ K ∈ range N2, |lift K*(G K - attract K)| ≤ lift K*slop K := fun K hK => by
    --> K : ℕ;  hK : K ∈ range N2  ⊢ |lift K * (G K - attract K)| ≤ lift K * slop K
    have : 0 ≤ lift K := sq_nonneg _
    rw [abs_mul, abs_of_nonneg this]; /-> ⊢ lift K * |G K - attract K| ≤ lift K * slop K -/ exact mul_le_mul_of_nonneg_left (attract_error h hK) this
  rw [mem_range] at hk
  --> hk : k < N
  have b1 := abs_le.1 (b (N+k) (by rw [mem_range, N2_eq]; /-> ⊢ N + k < N + N -/ omega))
  --> b1 : -(lift (N + k) * slop (N + k)) ≤ lift (N + k) * (G (N + k) - attract (N + k)) ∧ lift (N + k) * (G (N + k) - attract (N + k)) ≤ lift (N + k) * slop (N + k)
  have b2 := abs_le.1 (b (N-1-k) (by rw [mem_range, N2_eq]; /-> ⊢ N - 1 - k < N + N -/ omega))
  --> b2 : -(lift (N - 1 - k) * slop (N - 1 - k)) ≤ lift (N - 1 - k) * (G (N - 1 - k) - attract (N - 1 - k)) ∧ lift (N - 1 - k) * (G (N - 1 - k) - attract (N - 1 - k)) ≤ lift (N - 1 - k) * slop (N - 1 - k)
  rw [e, F, errorF, abs_le]; constructor <;> linarith only [b1.1, b1.2, b2.1, b2.2]

lemma inside_ge (h : Facts) (h0 : 0 < hs) (hy : ∀ k ∈ range N, 0 < node k^2 ∧ node k^2 < 1) (hinj : Set.InjOn (node ·^2) (range N)) :
    Trion.inside N (node ·^2) (fun k => beta k*(Numerics.cosh k/2*cauchy k)) (fun k => FG sep 1 trialE N coef node (node k)) ≤ inside := by
  have e1 : ∀ l, Numerics.cosh l/2*cauchy l = ∑ k ∈ range N, rounded k*beta k*(1/(1-node k^2*node l^2)) := fun l => by
    --> l : ℕ
    --> ⊢ cosh l / 2 * cauchy l = ∑ k ∈ range N, rounded k * beta k * (1 / (1 - node k ^ 2 * node l ^ 2))
    rw [(products h).2.2.2.2, sum_fold, mul_sum]
    --> ⊢ ∑ i ∈ range N, cosh l / 2 * (sech (l + (N + i)) * cauchyIn (N + i) + sech (l + (N - 1 - i)) * cauchyIn (N - 1 - i)) = …
    refine sum_congr rfl fun k hk => ?_
    --> k : ℕ;  hk : k ∈ range N
    --> ⊢ cosh l / 2 * (sech (l + (N + k)) * cauchyIn (N + k) + sech (l + (N - 1 - k)) * cauchyIn (N - 1 - k)) = …
    have n : ∀ k, node k = th (uu k) := fun _ => rfl
    have c : ∀ k, Numerics.cosh k = ch (uu k) := fun _ => rfl
    simp only [cauchyIn, sech_eq, pos_up, pos_down hk, c, n, th_cauchy]; /-> ⊢ ch (uu l) / 2 * (1 / ch (uu l + uu k) * (rounded k * beta k * ch (uu k)) + 1 / ch (uu l + -uu k) * (rounded k * beta k * ch (uu k))) = rounded k * beta k * (ch (uu l) / 2 * (1 / ch (uu l + uu k) + 1 / ch (uu l + -uu k)) * ch (uu k)) -/ ring
  have e2 : ∀ m ∈ range N, Trion.fit N (node ·^2) (fun k => beta k*(Numerics.cosh k/2*cauchy k)) m = rounded m := fun m hm => by
    --> m : ℕ;  hm : m ∈ range N
    --> ⊢ Trion.fit N (fun x => node x ^ 2) (fun k => beta k * (cosh k / 2 * cauchy k)) m = rounded m
    simp only [Trion.fit, e1, mul_sum, sum_mul]
    --> ⊢ ∑ x ∈ range N, ∑ i ∈ range N, beta x * (rounded i * beta i * (1 / (1 - node i ^ 2 * node x ^ 2))) * (1 / (1 - node x ^ 2 * node m ^ 2)) = rounded m
    rw [sum_comm, sum_congr rfl (g := fun k => rounded k*if k = m then 1 else 0)]
    --> ⊢ (∑ k ∈ range N, rounded k * if k = m then 1 else 0) = rounded m
    · simp only [mul_ite, mul_zero, sum_ite_eq', if_pos hm, mul_one]
    --> ⊢ ∀ x ∈ range N, ∑ x_1 ∈ range N, beta x_1 * (rounded x * beta x * (1 / (1 - node x ^ 2 * node x_1 ^ 2))) * (1 / (1 - node x_1 ^ 2 * node m ^ 2)) = rounded x * if x = m then 1 else 0
    intro k hk
    --> k : ℕ;  hk : k ∈ range N
    --> ⊢ ∑ x ∈ range N, beta x * (rounded k * beta k * (1 / (1 - node k ^ 2 * node x ^ 2))) * (1 / (1 - node x ^ 2 * node m ^ 2)) = rounded k * if k = m then 1 else 0
    rw [← Trion.cauchy_inv hy hinj hk hm, mul_sum, mul_sum]
    --> ⊢ … = ∑ i ∈ range N, rounded k * (Trion.bet N (fun k => node k ^ 2) k * (Trion.bet N (fun k => node k ^ 2) i / (1 - node k ^ 2 * node i ^ 2) * (1 / (1 - node i ^ 2 * node m ^ 2))))
    exact sum_congr rfl fun l hl => by rw [beta_eq h0 hk, beta_eq h0 hl]; /-> l : ℕ;  hl : l ∈ range N  ⊢ Trion.bet N (fun x => node x ^ 2) l * (rounded k * Trion.bet N (fun x => node x ^ 2) k * (1 / (1 - node k ^ 2 * node l ^ 2))) * (1 / (1 - node l ^ 2 * node m ^ 2)) = rounded k * (Trion.bet N (fun k => node k ^ 2) k * (Trion.bet N (fun k => node k ^ 2) l / (1 - node k ^ 2 * node l ^ 2) * (1 / (1 - node l ^ 2 * node m ^ 2)))) -/ ring
  refine add_le_add (sqrt_le_sqrt (sum_le_sum fun k hk => by rw [e2 k hk])) (sum_le_sum fun k hk => ?_)
  --> k : ℕ;  hk : k ∈ range N
  --> ⊢ |(fun k => …) k - Trion.fit N (fun x => node x ^ 2) (fun k => beta k * (cosh k / 2 * cauchy k)) k| * (|Trion.bet N (fun x => node x ^ 2) k| / √(1 - (fun x => node x ^ 2) k ^ 2)) ≤ (|F k - rounded k| + errorF k) * (|beta k| / √(1 - (node k ^ 2) ^ 2))
  rw [e2 k hk, beta_eq h0 hk]
  --> ⊢ |… - rounded k| * … ≤ (|F k - rounded k| + errorF k) * (|Trion.bet N (fun x => node x ^ 2) k| / √(1 - (node k ^ 2) ^ 2))
  refine mul_le_mul_of_nonneg_right ((abs_sub_le _ (F k) _).trans ?_) (by positivity)
  --> ⊢ |(fun k => FG sep 1 trialE N coef node (node k)) k - F k| + |F k - rounded k| ≤ |F k - rounded k| + errorF k
  linarith only [F_error h hk]

theorem sectors_ok (h : Facts) : SC sep lower ∧ ¬SC sep upper := by
  have G := @gap h
  --> G : ∀ {a : ℕ}, a ≠ 0 → ∀ (n : ℕ) (x : ℕ → ℝ), (∀ (j : ℕ), (j + a) % 2 = 0 → x j = 0) → (isBound = 1 → a = alpha → x 0 = 0) → 0 ≤ Qf sep a a floorE n x x
  have hF := @F_error h
  --> hF : ∀ {k : ℕ}, k ∈ range N → |FG sep 1 trialE N coef node (node k) - F k| ≤ errorF k
  have hI := inside_ge h
  --> hI : 0 < hs → (∀ k ∈ range N, 0 < node k ^ 2 ∧ node k ^ 2 < 1) → Set.InjOn (fun x => node x ^ 2) ↑(range N) → (Trion.inside N (fun x => node x ^ 2) (fun k => beta k * (cosh k / 2 * cauchy k)) fun k => FG sep 1 trialE N coef node (node k)) ≤ inside
  obtain ⟨⟨hE, -⟩, -, -, -, -, ⟨hd, hα, -, h0, -⟩, -, -, -, -, ⟨u1, u2⟩, ⟨θ0, θ1, hr, hJ, l1, l2, l3, l4⟩, -⟩ := h
  --> hE : floorE ≤ -V0;  hd : 0 ≤ sep;  hα : alpha = 1;  h0 : 0 < hs;  u1 : trialE ≤ upper
  --> u2 : excess + excessError < (upper - trialE) * head ^ 2;  θ0 : 0 < theta;  θ1 : theta < 1
  --> hr : ∀ l < N, reach l ≤ N ∧ ((1 + node l) / (3 - node l)) ^ 2 < min (th (↑(reach l) * hs) ^ 2) (theta ^ 4)
  --> hJ : ((strength * ∑ l ∈ range N, |coef l|) / (1 - theta) ^ 2) ^ 2 * (theta ^ 2) ^ cutoff / (1 - theta ^ 2) ≤ residual ^ 2
  --> l1 : trialE < floorE;  l2 : lower ≤ trialE;  l3 : 0 < head
  --> l4 : (↑((2 * cutoff + 1).choose 1) + 1) * residual ^ 2 / (floorE - trialE) - excess + excessError ≤ (trialE - lower) * head ^ 2
  have hK : strength = Vee 0 + 2*Trion.V0 sep + |trialE| := by rw [strength, vee_eq, V0_eq hd]
  rw [V0_eq hd] at hE
  --> hE : floorE ≤ -Trion.V0 sep
  rw [hα] at G
  --> G : ∀ {a : ℕ}, a ≠ 0 → ∀ (n : ℕ) (x : ℕ → ℝ), … → (isBound = 1 → a = 1 → x 0 = 0) → 0 ≤ Qf sep a a floorE n x x
  have ht : ∀ k ∈ range N, 0 < node k ∧ node k < 1 := fun k _ => ⟨th_pos (by positivity), th_lt _⟩
  have tr := Trion.trial (d := sep) (α := 1) (E := trialE) (c := coef) ht
  --> tr : Trion.Trial sep 1 trialE (Trion.psi N coef node) (Trion.res sep 1 trialE N coef node)
  have hq := Trion.excess_sum (d := sep) (α := 1) (E := trialE) (c := coef) ht
  --> hq : HasSum (fun j => Trion.ww 1 j * Trion.psi N coef node j * Trion.res sep 1 trialE N coef node j) (∑ l ∈ range N, coef l * FG sep 1 trialE N coef node (node l))
  have eq : |∑ l ∈ range N, coef l*FG sep 1 trialE N coef node (node l) - excess| ≤ excessError := by
    rw [excess, ← sum_sub_distrib]
    --> ⊢ |∑ x ∈ range N, (coef x * FG sep 1 trialE N coef node (node x) - coef x * F x)| ≤ excessError
    refine (abs_sum_le_sum_abs _ _).trans (sum_le_sum fun l hl => ?_)
    --> l : ℕ;  hl : l ∈ range N
    --> ⊢ |coef l * FG sep 1 trialE N coef node (node l) - coef l * F l| ≤ |coef l| * errorF l
    rw [← mul_sub, abs_mul]; /-> ⊢ |coef l| * |FG sep 1 trialE N coef node (node l) - F l| ≤ |coef l| * errorF l -/ exact mul_le_mul_of_nonneg_left (hF hl) (abs_nonneg _)
  obtain ⟨q1, q2⟩ := abs_le.1 eq
  --> q1 : -excessError ≤ ∑ l ∈ range N, coef l * FG sep 1 trialE N coef node (node l) - excess
  --> q2 : ∑ l ∈ range N, coef l * FG sep 1 trialE N coef node (node l) - excess ≤ excessError
  have hh : head = Trion.psi N coef node 0 := by simp [head, Trion.psi]
  rw [hh] at u2 l3 l4
  --> u2 : excess + excessError < (upper - trialE) * Trion.psi N coef node 0 ^ 2
  --> l3 : 0 < Trion.psi N coef node 0;  l4 : … ≤ (trialE - lower) * Trion.psi N coef node 0 ^ 2
  refine ⟨fun a b n x hb hx => ?_, tr.upper rfl hq u1 (by linarith only [u2, q2])⟩
  --> a b n : ℕ;  x : ℕ → ℝ;  hb : b = 0 ∨ b = a;  hx : ∀ (j : ℕ), (j + b) % 2 = 0 → x j = 0
  --> ⊢ 0 ≤ Qf sep a b lower n x x
  have hL := l2.trans l1.le
  --> hL : lower ≤ floorE
  by_cases b0 : b = 0
  --> b0 : b = 0
  · subst b0; /-> hb : 0 = 0 ∨ 0 = a;  hx : ∀ (j : ℕ), (j + 0) % 2 = 0 → x j = 0  ⊢ 0 ≤ Qf sep a 0 lower n x x -/ exact Trion.easy_sectors (hL.trans hE) a n hx
  --> b0 : ¬b = 0
  obtain rfl := hb.resolve_left b0
  --> hb : b = 0 ∨ b = b  ⊢ 0 ≤ Qf sep b b lower n x x
  by_cases main : b = 1
  swap; /-> main : ¬b = 1 -/ · exact Trion.Qf_mono hL (G b0 n x hx fun _ b => (main b).elim)
  --> main : b = 1
  subst main
  --> hx : ∀ (j : ℕ), (j + 1) % 2 = 0 → x j = 0;  b0 : ¬1 = 0;  hb : 1 = 0 ∨ 1 = 1
  --> ⊢ 0 ≤ Qf sep 1 1 lower n x x
  have hinj : Set.InjOn (node ·^2) (range N) := fun k hk l hl e => by
    --> k : ℕ;  hk : k ∈ ↑(range N);  l : ℕ;  hl : l ∈ ↑(range N)
    --> e : (fun x => node x ^ 2) k = (fun x => node x ^ 2) l  ⊢ k = l
    have := th_mono.injective ((pow_left_inj₀ (ht k hk).1.le (ht l hl).1.le two_ne_zero).1 e)
    --> this : (↑k + 1 / 2) * hs = (↑l + 1 / 2) * hs
    exact Nat.cast_injective (add_right_cancel (mul_right_cancel₀ h0.ne' this))
  refine tr.lower hq (Trion.res_bound (δ := residual) le_rfl ht (fun _ => rfl) hinj _ _ (fun l => envelope (reach l)) (fun _ _ => rfl) θ0 θ1 cutoff hK
    (fun l hl => (lt_min_iff.1 (hr l (mem_range.1 hl)).2).2.le) (fun l => envelope_eq _ ▸ sum_nonneg fun i _ => abs_nonneg _) (fun l hl z z0 z1 => ?_)
    (add_le_add (hI h0 (fun k hk => ⟨pow_pos (ht k hk).1 2, (th_mem _).2⟩) hinj) le_rfl) hJ) l1 l2 l3
    (fun n x hx x0 => G b0 n x (fun j hj => hx j (by omega)) fun _ _ => x0) (by unfold Trion.ww; linarith only [l4, q1]) n x fun j hj => hx j (by omega)
  --> l : ℕ;  hl : l ∈ range N;  z : ℝ;  z0 : 0 ≤ z;  z1 : z ≤ Trion.tm (node l) ^ 2
  --> ⊢ ∏ k ∈ range N, |z - node k ^ 2| / (1 - node k ^ 2 * z) ≤ envelope (reach l)
  obtain ⟨r1, r2⟩ := hr l (mem_range.1 hl)
  --> r1 : reach l ≤ N;  r2 : ((1 + node l) / (3 - node l)) ^ 2 < min (th (↑(reach l) * hs) ^ 2) (theta ^ 4)
  obtain ⟨i, hi, c⟩ := cell (fun i => th (i*hs)^2) (x := z) (by simpa [th_zero] using z0) _ (z1.trans_lt (lt_min_iff.1 r2).1)
  --> i : ℕ;  hi : i < reach l;  c : th (↑i * hs) ^ 2 ≤ z ∧ z ≤ th (↑(i + 1) * hs) ^ 2
  obtain ⟨u, hu, rfl⟩ := intermediate_value_Icc (f := fun u => th u^2) (a := i*hs) (b := (i+1 : ℕ)*hs) (by push_cast; /-> ⊢ ↑i * hs ≤ (↑i + 1) * hs -/ linarith only [h0])
    (Continuous.continuousOn (by unfold th; fun_prop (disch := intros; positivity))) c
  --> u : ℝ;  hu : u ∈ Set.Icc (↑i * hs) (↑(i + 1) * hs);  z0 : 0 ≤ (fun u => th u ^ 2) u
  --> z1 : (fun u => th u ^ 2) u ≤ Trion.tm (node l) ^ 2
  --> c : th (↑i * hs) ^ 2 ≤ (fun u => th u ^ 2) u ∧ (fun u => th u ^ 2) u ≤ th (↑(i + 1) * hs) ^ 2
  --> ⊢ ∏ k ∈ range N, |(fun u => th u ^ 2) u - node k ^ 2| / (1 - node k ^ 2 * (fun u => th u ^ 2) u) ≤ envelope (reach l)
  rw [envelope_eq]
  --> ⊢ … ≤ ∑ i ∈ range (reach l), blaschke i
  exact (blaschke_ge h0 (hi.trans_le r1) hu.1 (by simpa using hu.2)).trans (single_le_sum (f := blaschke) (fun i _ => abs_nonneg _) (mem_range.2 hi))

theorem bounds (hs : sep = separation) (h : Facts) : Claim lower ∧ ¬Claim upper := by
  have : ∀ E, Claim E ↔ SC sep E := fun E => hs ▸ Trion.reduction separation E density potential (fun _ _ => rfl) fun _ => rfl
  rw [this, this]; /-> ⊢ SC sep lower ∧ ¬SC sep upper -/ exact sectors_ok h

end Numerics
end

theorem main : Facts → Claim (-1.30777355326028145779348786326788730508850903496266487981339942858369057487177457078614561174215426210111361311610705429121817409397002177902434149672090952886199818624381960549826693498694848971243389564750600497469883477560416260786494709863259479055793221206335804815945074208814407968599687116783189695836702662406630867816723355897990177742076116188854254644424309870671238744672799136253874294024509623672793263833922951929229850054754300747010823210213250719340087558558652953465975885286885924490039624831368724221366511133936591710992120637428792326816726484345484802240650559314992528064111744122731198706675316742399677972773761052413979447186944492572984527893013674952171792774044750471125598546826695976029419897149769931938909955970128137488840628940389439994071877033414638959498382065628644728824178549949352448998740572308694000336365430539693516972815403650046241436978648422568061696882866539585381739599334670211632225722242273969508843340890121574636426641255007303188375810384458772044872538014248979540437181258328930743420890585888386380776007849923029695355507318897993820709101643152568238614825153395182269770691425681414744200883828936750266880866990022740039333194742529522309710550596986828097306457516524142240507295341680061264445310718723348341829997540758856082691305507882444130677777611335988964636452287287800390457780977297836605645393509248429601682934527043336800782431182755097099961626422313946075852656412845262476877872826841581222994098871175901712914441557695373313285312555498665094859745742011009750505063439209062188313979543768720050261435496122331425449201642588717058149588707184416892032972244402671393412142407515985286445265853782082396439512926973217737792296792726814410800743054621449878762547483259319203413294775524897783947516312941257753130500658475464108336734115354852581821937649847294022721070112169418792528511585588233832194420676542933758627005250311684130545667565197286848927339820583570691404688782601318920491718250704942376324508715398050424289074477307176661620588763837590812656848343547469519287224039057716656807847265672617298278491777460386267795835658458202507865523789974132274196432404566387785735513649560050962288843765197858587035844552209357794809575174267211426382585087644236645817390668311833898393458919475168892678172336972817497093371215205155073367036665280557998281181372626444611068959925116694307702447064500889075992985493384263124332479813753945327699561345390326699378789572350374117377551810749301462609454847888639808790531871292763502761556830082121060890518858996319891160505532606354309915859036866802510682390159416321743693899035908502325049400121805303075712851077175201622725379129607185312074349960940940298300602077148056423275157519017163993000266696552198694908456838114455362329242444415602254387801354147543561137671744150186273689628247793366115032670468368723619733640145179197852187970950287860772689567285678470244587201693699546024872888947704364198782511382144653923733454323067844850302166234488391513177468849313620086277529467780944758383903106153436207084019544415211414154347321867887671814436434226408316825981361980518470730962683926775204909454866809846462022945659823664225725761833442365284044103797132536238029227926690038564444922213250559230492917899872685114703110049566866812551769935505518649576997416941601897820911096249371802931031062075650099409368332769298270553381719590846383721455664063589023616111520302033510989681270932481234649281991625659007571852698898009201472647828902595205449556529564506692826342059918241006605673545834680470869239202633182325344012895018598176557107829011594941728944435951948163449138598914109438775786579479898358891684365002822609609282291787627934284538266313988307830911668267758870033587174826303030028373103959797034853604097026572623524814517530404634096210873257780125791877356256756876972225380498092875041928831237137585080010686417296255449594240589113671047164380806616101708894768781850968476501132911070488647717038180568550825644628079538665045761333202514702970283000167192095231928944192434177545618998868669977636374161282680014145645457126653950384401730230046833040981693902872159641476444823373914453249655283388712774013527896813468665136533732631293649684049324197766667745583987253972604447311762033734732704213950174089085209297592265854805111633166575924341824822342389491029839953692516161317400492944718092949108522050793112615562962496956737019673504347080500961460274814217269053039040088748033821953878411452011298477379301444258153689666565916239961362677429390308217785564554428750902757619918149594530181861266216068785598730991527031097425551638350013591531499780768210100837679772742289150857799390441643740473970579422627809614066528788332671249945347107673539841933739665019388302468749432464986444500747922304558382805835272979267462476082764932199222478571906350465099252211203817999256481820212421724786850105931479950030089) ∧ ¬Claim (-1.30777355326028145779348786326788730508850903496266487981339942858369057487177457078614561174215426210111361311610705429121817409397002177902434149672090952886199818624381960549826693498694848971243389564750600497469883477560416260786494709863259479055793221206335804815945074208814407968599687116783189695836702662406630867816723355897990177742076116188854254644424309870671238744672799136253874294024509623672793263833922951929229850054754300747010823210213250719340087558558652953465975885286885924490039624831368724221366511133936591710992120637428792326816726484345484802240650559314992528064111744122731198706675316742399677972773761052413979447186944492572984527893013674952171792774044750471125598546826695976029419897149769931938909955970128137488840628940389439994071877033414638959498382065628644728824178549949352448998740572308694000336365430539693516972815403650046241436978648422568061696882866539585381739599334670211632225722242273969508843340890121574636426641255007303188375810384458772044872538014248979540437181258328930743420890585888386380776007849923029695355507318897993820709101643152568238614825153395182269770691425681414744200883828936750266880866990022740039333194742529522309710550596986828097306457516524142240507295341680061264445310718723348341829997540758856082691305507882444130677777611335988964636452287287800390457780977297836605645393509248429601682934527043336800782431182755097099961626422313946075852656412845262476877872826841581222994098871175901712914441557695373313285312555498665094859745742011009750505063439209062188313979543768720050261435496122331425449201642588717058149588707184416892032972244402671393412142407515985286445265853782082396439512926973217737792296792726814410800743054621449878762547483259319203413294775524897783947516312941257753130500658475464108336734115354852581821937649847294022721070112169418792528511585588233832194420676542933758627005250311684130545667565197286848927339820583570691404688782601318920491718250704942376324508715398050424289074477307176661620588763837590812656848343547469519287224039057716656807847265672617298278491777460386267795835658458202507865523789974132274196432404566387785735513649560050962288843765197858587035844552209357794809575174267211426382585087644236645817390668311833898393458919475168892678172336972817497093371215205155073367036665280557998281181372626444611068959925116694307702447064500889075992985493384263124332479813753945327699561345390326699378789572350374117377551810749301462609454847888639808790531871292763502761556830082121060890518858996319891160505532606354309915859036866802510682390159416321743693899035908502325049400121805303075712851077175201622725379129607185312074349960940940298300602077148056423275157519017163993000266696552198694908456838114455362329242444415602254387801354147543561137671744150186273689628247793366115032670468368723619733640145179197852187970950287860772689567285678470244587201693699546024872888947704364198782511382144653923733454323067844850302166234488391513177468849313620086277529467780944758383903106153436207084019544415211414154347321867887671814436434226408316825981361980518470730962683926775204909454866809846462022945659823664225725761833442365284044103797132536238029227926690038564444922213250559230492917899872685114703110049566866812551769935505518649576997416941601897820911096249371802931031062075650099409368332769298270553381719590846383721455664063589023616111520302033510989681270932481234649281991625659007571852698898009201472647828902595205449556529564506692826342059918241006605673545834680470869239202633182325344012895018598176557107829011594941728944435951948163449138598914109438775786579479898358891684365002822609609282291787627934284538266313988307830911668267758870033587174826303030028373103959797034853604097026572623524814517530404634096210873257780125791877356256756876972225380498092875041928831237137585080010686417296255449594240589113671047164380806616101708894768781850968476501132911070488647717038180568550825644628079538665045761333202514702970283000167192095231928944192434177545618998868669977636374161282680014145645457126653950384401730230046833040981693902872159641476444823373914453249655283388712774013527896813468665136533732631293649684049324197766667745583987253972604447311762033734732704213950174089085209297592265854805111633166575924341824822342389491029839953692516161317400492944718092949108522050793112615562962496956737019673504347080500961460274814217269053039040088748033821953878411452011298477379301444258153689666565916239961362677429390308217785564554428750902757619918149594530181861266216068785598730991527031097425551638350013591531499780768210100837679772742289150857799390441643740473970579422627809614066528788332671249945347107673539841933739665019388302468749432464986444500747922304558382805835272979267462476082764932199222478571906350465099252211076874951889570009407340718728916828776846578997105) :=
  Numerics.bounds (by unfold Numerics.sep separation <;> norm_num)
```
